# Fe²⁰⁺: transition moment: bounds proved in Lean

## Problem

I want rigorous lower and upper bounds on the strength of a dipole transition in the iron ion Fe²⁰⁺. I mean |⟨φ|P|ψ⟩|² in atomic units, summed over the three components of the electrons' total momentum P. Here ψ is the lowest state with the symmetry ⁵S° (total spin 2, total orbital angular momentum 0 and odd parity), and φ is the lowest with the symmetry ⁵P (total spin 2, total orbital angular momentum 1 and even parity), at the same spin projection. The value is the same for every member of the degenerate level, and isn't summed over them. The Hamiltonian is the nonrelativistic Coulomb one, with a fixed point nucleus.

## Result

The exact value is between 1.488502 and 3.210390. The bounds differ by 54% of the upper one.

## The claim in Lean 4

```lean
import Mathlib

open MeasureTheory

abbrev Space := EuclideanSpace ℝ (Fin 3)

/-- `N` quantum particles: their masses, their potential energy, and a condition on their wave function. -/
structure Particles (N : ℕ) where
  mass : Fin N → ℝ
  potential : (Fin N → Space) → ℝ
  Allowed : ((Fin N → Space) → ℝ) → Prop

def Particles.IsState {N : ℕ} (S : Particles N) (ψ : (Fin N → Space) → ℝ) : Prop :=
  ContDiff ℝ (⊤ : ℕ∞) ψ ∧ HasCompactSupport ψ ∧ S.Allowed ψ ∧ ∫ x, ψ x ^ 2 = 1

noncomputable def kinetic {N : ℕ} (mass : Fin N → ℝ) (ψ : (Fin N → Space) → ℝ)
    (x : Fin N → Space) : ℝ :=
  ∑ i, ∑ k, fderiv ℝ ψ x (Pi.single i (EuclideanSpace.single k 1)) ^ 2 / (2 * mass i)

noncomputable def Particles.energy {N : ℕ} (S : Particles N) (ψ : (Fin N → Space) → ℝ) : ℝ :=
  ∫ x, (kinetic S.mass ψ x + S.potential x * ψ x ^ 2)

noncomputable def Particles.groundEnergy {N : ℕ} (S : Particles N) : ℝ :=
  sInf (S.energy '' {ψ | S.IsState ψ})

/-- The Pauli principle for electrons, of which the first `up` have spin up and the rest spin down. -/
def Pauli {N : ℕ} (up : ℕ) (ψ : (Fin N → Space) → ℝ) : Prop :=
  ∀ i j : Fin N, i ≠ j → (i.val < up ↔ j.val < up) → ∀ x, ψ (x ∘ Equiv.swap i j) = -ψ x

/-- The Coulomb energy of electrons at `x`, among nuclei given as (charge, position). -/
noncomputable def coulomb {N : ℕ} (nuclei : List (ℝ × Space)) (x : Fin N → Space) : ℝ :=
  ∑ i, ((∑ j ∈ Finset.Iio i, 1 / ‖x i - x j‖) - (nuclei.map fun n => n.1 / ‖x i - n.2‖).sum)

/-- The Coulomb repulsion of the nuclei, with each pair counted once. -/
noncomputable def nuclearRepulsion : List (ℝ × Space) → ℝ
  | [] => 0
  | n :: rest => (rest.map fun m => n.1 * m.1 / ‖n.2 - m.2‖).sum + nuclearRepulsion rest

/-- `N` electrons, `up` of them with spin up, among fixed nuclei. -/
noncomputable def molecule (N up : ℕ) (nuclei : List (ℝ × Space)) : Particles N where
  mass _ := 1
  potential x := coulomb nuclei x + nuclearRepulsion nuclei
  Allowed := Pauli up

/-- The same particles, with a further condition on their wave function. -/
def Particles.restrict {N : ℕ} (S : Particles N) (P : ((Fin N → Space) → ℝ) → Prop) : Particles N :=
  { S with Allowed := fun ψ => S.Allowed ψ ∧ P ψ }

/-- The same particles, with `V` added to their potential energy. -/
def Particles.perturb {N : ℕ} (S : Particles N) (V : (Fin N → Space) → ℝ) : Particles N :=
  { S with potential := fun x => S.potential x + V x }

/-- The energy levels, by the min-max principle. They are counted from 0, with multiplicity. -/
noncomputable def Particles.level {N : ℕ} (S : Particles N) (k : ℕ) : ℝ :=
  sInf {E | ∃ ψ : Fin (k + 1) → (Fin N → Space) → ℝ, ∀ c : Fin (k + 1) → ℝ, ∑ a, c a ^ 2 = 1 →
    S.IsState (∑ a, c a • ψ a) ∧ S.energy (∑ a, c a • ψ a) ≤ E}

noncomputable def mean {N : ℕ} (f ψ : (Fin N → Space) → ℝ) : ℝ :=
  ∫ x, f x * ψ x ^ 2

/-- The value of `A` in the ground state, or its least value if there are several: the lower limit of
`A ψ` as the energy of `ψ` tends to the lowest. -/
noncomputable def Particles.groundValue {N : ℕ} (S : Particles N) (A : ((Fin N → Space) → ℝ) → ℝ) : ℝ :=
  sSup {a | ∃ ε > 0, ∀ ψ, S.IsState ψ → S.energy ψ ≤ S.groundEnergy + ε → a ≤ A ψ}

/-- Fock's condition that the spin can't be raised. With `Pauli up`, it makes the total spin exactly `up - N / 2`. -/
def PureSpin {N : ℕ} (up : ℕ) (ψ : (Fin N → Space) → ℝ) : Prop :=
  ∀ j : Fin N, up ≤ j.val → ∀ x, ψ x = ∑ i : Fin N with i.val < up, ψ (x ∘ Equiv.swap i j)

/-- Applying `g` to all the positions at once multiplies `ψ` by `s`. -/
def HasSign {N : ℕ} (g : Space → Space) (s : ℝ) (ψ : (Fin N → Space) → ℝ) : Prop :=
  ∀ x, ψ (g ∘ x) = s * ψ x

/-- The rate of change of `ψ` as all the positions turn from axis `a` towards axis `b`. -/
noncomputable def turn {N : ℕ} (a b : Fin 3) (ψ : (Fin N → Space) → ℝ) (x : Fin N → Space) : ℝ :=
  fderiv ℝ ψ x fun i => EuclideanSpace.single b (x i a) - EuclideanSpace.single a (x i b)

/-- `ψ` has the total orbital angular momentum `L`. -/
def HasOrbitalMomentum {N : ℕ} (L : ℕ) (ψ : (Fin N → Space) → ℝ) : Prop :=
  ∀ x, turn 0 1 (turn 0 1 ψ) x + turn 1 2 (turn 1 2 ψ) x + turn 2 0 (turn 2 0 ψ) x =
    -((L : ℝ) * (L + 1)) * ψ x

/-- The value of `A` between the lowest states of `S` and `T`: the lower limit of `A ψ φ` as the
energies of `ψ` and `φ` tend to the lowest. -/
noncomputable def transitionValue {N M : ℕ} (S : Particles N) (T : Particles M)
    (A : ((Fin N → Space) → ℝ) → ((Fin M → Space) → ℝ) → ℝ) : ℝ :=
  sSup {a | ∃ ε > 0, ∀ ψ φ, S.IsState ψ → T.IsState φ →
    S.energy ψ ≤ S.groundEnergy + ε → T.energy φ ≤ T.groundEnergy + ε → a ≤ A ψ φ}

noncomputable def nuclei : List (ℝ × Space) :=
  [(26, !₂[0, 0, 0])]

noncomputable def before : Particles 6 :=
  (molecule 6 5 nuclei).restrict fun ψ =>
    PureSpin 5 ψ ∧
    HasOrbitalMomentum 0 ψ ∧
    HasSign (fun r => -r) (-1) ψ

noncomputable def after : Particles 6 :=
  (molecule 6 5 nuclei).restrict fun ψ =>
    PureSpin 5 ψ ∧
    HasOrbitalMomentum 1 ψ ∧
    HasSign (fun r => -r) 1 ψ

noncomputable def quantity : ℝ :=
  transitionValue before after fun ψ φ =>
    ∑ k, (∫ x, φ x * fderiv ℝ ψ x fun _ => EuclideanSpace.single k 1) ^ 2

def Claim (bound : ℝ) : Prop :=
  bound ≤ quantity
```

## Numerical facts

These assertions were checked in ball arithmetic. The proof assumes them, as the proposition `Facts` about exact real numbers, with their definitions in the namespace `Numerics`. A body of `...` stands for an array in the certificate.

```python
bits = 448
def yc0(i: Nat, j: Nat) -> Real: ...
def ye0(i: Nat, j: Nat, k: Nat) -> Nat: ...
def yl(i: Nat) -> Nat: ...
def al(i: Nat) -> Nat: ...
def ro(i: Nat) -> Nat: ...
def rl(i: Nat) -> Nat: ...
def lgc(i: Nat, j: Nat, k: Nat) -> Real: ...
def hL(i: Nat, j: Nat) -> Real: ...
def KL(i: Nat, j: Nat) -> Real: ...
def blk(i: Nat) -> Nat: ...
def bsz(i: Nat) -> Nat: ...
def bmem(i: Nat, j: Nat) -> Nat: ...
def bpos(i: Nat) -> Nat: ...
def zc(i: Nat) -> Nat: ...
def zl(i: Nat, j: Nat) -> Nat: ...
def zp(i: Nat) -> Nat: ...
def Gd(i: Nat, j: Nat, k: Nat) -> Real: ...
def T3(i: Nat, j: Nat) -> Real: ...
def ku() -> Real: ...
def kd() -> Real: ...
def yu(i: Nat, j: Nat) -> Real: ...
def hS(i: Nat, j: Nat) -> Real: ...
def hs() -> Real: ...
def WS(i: Nat, j: Nat, k: Nat, l: Nat) -> Real: ...
def wS(i: Nat, j: Nat) -> Real: ...
def dun(i: Nat) -> Nat: ...
def ddn(i: Nat) -> Nat: ...
def Gs(i: Nat, j: Nat, k: Nat) -> Real: ...
def flg(i: Nat) -> Nat: ...
def el(i: Nat, j: Nat, k: Nat) -> Nat: ...
def KK(i: Nat) -> Nat: ...
def det(i: Nat, j: Nat, k: Nat) -> Nat: ...
def cf(i: Nat, j: Nat) -> Real: ...
def id3(i: Nat, j: Nat) -> Nat: ...
def lst(i: Nat, j: Nat) -> Nat: ...
def tpos(i: Nat, j: Nat) -> Nat: ...
def cnt(i: Nat) -> Nat: ...
def bst(i: Nat) -> Nat: ...
def lam(i: Nat, j: Nat, k: Nat) -> Real: ...
def Kc(i: Nat, j: Nat) -> Real: ...
def hh(i: Nat, j: Nat) -> Real: ...
def kx(a: Nat, b: Nat) -> Real:
    return real(1) if a == b else real(0)
# Angular factors. Kind u: 0 orbital, 1-3 x_k times it, 4-8 factors of the r12 term, 9-10 its z derivative,
# 11-12 dual functions, 13-15 the one-electron operator applied to kinds 0, 11, 12.
@table(60)
def dfn(n: Nat) -> Real:
    return real(1) if n == 0 else real(2) if n == 1 else (real(n) + 1) * dfn(n - 2)
@table(60)
def ddf(n: Nat) -> Real:
    return real(1) if n == 0 else real(0) if n == 1 else (real(n) - 1) * ddf(n - 2)
def d3(a: Nat, b: Nat, c: Nat) -> Real:
    return ddf(a) * ddf(b) * ddf(c)
@table(20, 20, 20)
def smo(a: Nat, b: Nat, c: Nat) -> Real:
    return 4 * pi / dfn(a + b + c) * d3(a, b, c)
def yi(a: Nat, b: Nat) -> Real:
    return sum(yc0(a, s) * yc0(b, t) * d3(ye0(a, s, 0) + ye0(b, t, 0), ye0(a, s, 1) + ye0(b, t, 1), ye0(a, s, 2) + ye0(b, t, 2)) for s in range(6) for t in range(6))
@table(25)
def yn(a: Nat) -> Real:
    return 1 / sqrt(4 * pi / dfn(yl(a) + yl(a)) * yi(a, a))
assert all(yl(a) <= 4 and 0 < yi(a, a) and all(a == b or yi(a, b) == 0 for b in range(25)) and all(ye0(a, t, 0) + ye0(a, t, 1) + ye0(a, t, 2) == yl(a) and all(ye0(a, t, k) % 2 == ye0(a, 0, k) % 2 for k in range(3)) for t in range(6)) for a in range(25))
def lap(a: Nat, t: Nat, i: Nat, j: Nat, k: Nat) -> Real:
    x = ye0(a, t, 0)
    y = ye0(a, t, 1)
    z = ye0(a, t, 2)
    return real(x) * real(x - 1) * (kx(i, x - 2) * kx(j, y) * kx(k, z)) + real(y) * real(y - 1) * (kx(i, x) * kx(j, y - 2) * kx(k, z)) + real(z) * real(z - 1) * (kx(i, x) * kx(j, y) * kx(k, z - 2))
assert all(sum(yc0(a, t) * lap(a, t, i, j, k) for t in range(6)) == 0 for a in range(25) for i in range(5) for j in range(5) for k in range(5))
@table(16, 25, 6)
def yc(u: Nat, a: Nat, t: Nat) -> Real:
    return kx(t, 0) if 4 <= u and u <= 8 else yn(a) * yc0(a, t) * (ye0(a, t, 2) if u == 9 else 1)
@table(16, 25, 6, 3)
def ye(u: Nat, a: Nat, t: Nat, k: Nat) -> Nat:
    return (0 if 4 <= u and u <= 8 else ye0(a, t, k)) + (1 if u == k + 1 or u == k + 5 or (u == 10 and k == 2) else 0) - (1 if u == 9 and k == 2 else 0)
def mom2(u: Nat, a: Nat, v: Nat, b: Nat, i: Nat, j: Nat, k: Nat) -> Real:
    return sum(yc(u, a, s) * sum(yc(v, b, t) * smo(ye(u, a, s, 0) + ye(v, b, t, 0) + i, ye(u, a, s, 1) + ye(v, b, t, 1) + j, ye(u, a, s, 2) + ye(v, b, t, 2) + k) for t in range(6)) for s in range(6))
# Radial factors: polynomials times exp(-26 r).
@table(200)
def gm(n: Nat) -> Real:
    return factorial(n) / real(52) ** (n + 1)
@table(3, 31, 97)
def raw(q: Nat, r: Nat, n: Nat) -> Real:
    l = rl(r)
    return real(0) if n < l else (-real(1)) ** (n - l) * real(52) ** n / factorial(n - l) * sum(real(0) if i + l < n else lgc(q, r, i) * choose(i + 2 * l + 2, i + l - n) * sqrt(factorial(i) * 140608 / factorial(i + 2 * l + 2)) for i in range(96))
@table(31, 31)
def So(r: Nat, s: Nat) -> Real:
    return sum(raw(0, r, i) * gm(i + j + 2) * raw(0, s, j) for i in range(97) for j in range(97)) if rl(r) == rl(s) else real(0)
@table(31, 31)
def Tg(i: Nat, j: Nat) -> Real:
    return kx(j, i) - sum(sum(So(i, b) * Tg(k, b) for b in range(31)) / sum(Tg(k, a) * So(a, b) * Tg(k, b) for a in range(31) for b in range(31)) * Tg(k, j) for k in range(i))
@table(31)
def Ng(k: Nat) -> Real:
    return sum(Tg(k, a) * So(a, b) * Tg(k, b) for a in range(31) for b in range(31))
assert all(0 < Ng(r) and all(rl(r) == rl(s) or Tg(r, s) == 0 for s in range(31)) for r in range(31))
@table(3, 31, 98)
def rb(q: Nat, r: Nat, n: Nat) -> Real:
    return real(0) if 96 < n else sum(1 / sqrt(Ng(r)) * Tg(r, s) * raw(0, s, n) for s in range(31)) if q == 0 else raw(q, r, n)
def rs(q: Nat, r: Nat, n: Nat) -> Real:
    return real(0) if n == 0 else rb(q, r, n - 1)
def eps(q: Nat) -> Real:
    return real(0) if q == 0 else -21.3 if q == 1 else -real(338)
def rg(q: Nat, r: Nat, n: Nat) -> Real:
    return (real(rl(r)) * (real(rl(r)) + 1) - (real(n) + 1) * (real(n) + 2)) / 2 * rb(q, r, n + 1) + 26 * real(n) * rb(q, r, n) - (338 + eps(q)) * rs(q, r, n)
@table(16, 31, 97)
def rc(u: Nat, r: Nat, n: Nat) -> Real:
    return rb(0, r, n) if u == 0 or u == 9 else rs(0, r, n) if u < 4 else 26 * kx(n, 1) - kx(n, 0) if u == 4 else -26 * kx(n, 0) if u < 8 else kx(n, 0) if u == 8 else (real(n) - rl(r)) * rb(0, r, n) - 26 * rs(0, r, n) if u == 10 else rb(u - 10, r, n) if u < 13 else rg(u - 13, r, n)
assert all(rb(q, r, 96) == 0 and all(rb(q, r, n) == 0 for n in range(rl(r))) for q in range(3) for r in range(31))
assert all(n < 46 or rc(u, r, n) == 0 for u in range(9) for r in range(31) for n in range(97))
assert all(al(a) < 25 and ro(a) < 31 and rl(ro(a)) == yl(al(a)) and (9 <= a or yl(al(a)) <= 1) and all(a == b or al(a) != al(b) or ro(a) != ro(b) for b in range(125)) for a in range(125))
assert al(0) == 0 and al(1) == 0 and al(5) == 0 and yl(0) == 0 and all(al(k + 2) == k + 1 and ro(k + 2) == 2 and yl(k + 1) == 1 and all(yc0(k + 1, t) == kx(t, 0) and all(ye0(k + 1, t, j) == (1 if j == k else 0) for j in range(3)) for t in range(6)) for k in range(3))
@table(5, 16, 31, 97)
def rh(w: Nat, v: Nat, s: Nat, i: Nat) -> Real:
    return sum(gm(i + j + w) * rc(v, s, j) for j in range(97))
def Ov(w: Nat, u: Nat, a: Nat, v: Nat, b: Nat) -> Real:
    return mom2(u, al(a), v, al(b), 0, 0, 0) * sum(rc(u, ro(a), i) * rh(w, v, ro(b), i) for i in range(97))
@table(125, 125)
def h0(a: Nat, b: Nat) -> Real:
    return Ov(1, 0, a, 13, b)
@table(125, 125)
def Dz(a: Nat, b: Nat) -> Real:
    return Ov(1, 0, a, 9, b) + Ov(1, 0, a, 10, b)
@table(125, 125)
def GQ(a: Nat, b: Nat) -> Real:
    return Ov(0, 9, a, 9, b) + Ov(0, 9, a, 10, b) + (Ov(0, 10, a, 9, b) + Ov(0, 10, a, 10, b)) - sum(Dz(c, a) * Dz(c, b) for c in range(125))
@table(2, 125, 125)
def Bm(q: Nat, a: Nat, b: Nat) -> Real:
    return Ov(1, 11 + q, b, 14 + q, a)
assert all(show(sum(Ov(0, 14 + q, i, 14 + q, i) - 2 * sum(Bm(q, i, j) * Ov(1, 0, j, 14 + q, i) for j in range(125)) + sum(Bm(q, i, j) * Bm(q, i, j) for j in range(125)) for i in range(125))) <= 1e-13 and psd(125, lambda i, j: Bm(q, j, i) - (hL(i, j) if q == 0 else KL(i, j)) + 3e-7 * kx(i, j)) for q in range(2))
assert psd(14, lambda i, j: -1 * Bm(0, j, i) - kx(i, j)) and psd(125, lambda i, j: KL(i, j)) and all(hL(i, j) == hL(j, i) and KL(i, j) == KL(j, i) for i in range(125) for j in range(125))
# Two-electron integrals of r12^(2e-1).
@table(106, 192)
def Jt(p: Nat, n: Nat) -> Real:
    return 1 / (real(p) + 1) if n == 0 else (1 / real(2) ** (n - 1) + (real(n - 1) - p - 1) * Jt(p, n - 1)) / real(n - 1) if p + 1 < n else log(2) if p == 0 else Jt(p - 1, n - 1) - Jt(p - 1, n)
def Q0(e: Nat, l: Nat, a: Nat, b: Nat) -> Real:
    return gm(a + b + 4 + e) * (Jt(b + 2 + l, a + b + 4 + e + 1) + Jt(a + 2 + l, a + b + 4 + e + 1))
@table(2, 9, 92, 92)
def Q1(e: Nat, l: Nat, a: Nat, b: Nat) -> Real:
    return Q0(0, l, a, b) if e == 0 else 1 / (1 - 2 * real(l)) * Q0(2, l, a, b) + 1 / (2 * real(l) + 3) * Q0(2, l + 2, a, b)
@table(9, 9)
def Pt(l: Nat, m: Nat) -> Real:
    return (-real(1)) ** ((l - m) // 2) * choose(l, (l - m) // 2) * choose(l + m, l) / real(2) ** l if (l + m) % 2 == 0 and m <= l else real(0)
@table(9, 9, 9)
def mu(m: Nat, i: Nat, j: Nat) -> Real:
    return choose(m, i) * choose(i, j)
def cv(u: Nat, r: Nat, v: Nat, s: Nat, n: Nat) -> Real:
    return sum(rc(u, r, i) * rc(v, s, j) if i + j == n else real(0) for i in range(46) for j in range(46))
def Gen(e: Nat, u1: Nat, a1: Nat, u2: Nat, a2: Nat, u3: Nat, a3: Nat, u4: Nat, a4: Nat) -> Real:
    @table(9)
    def an(m: Nat) -> Real:
        return sum(mu(m, i, j) * mom2(u1, al(a1), u3, al(a3), j, i - j, m - i) * mom2(u2, al(a2), u4, al(a4), j, i - j, m - i) for i in range(m + 1) for j in range(i + 1))
    @table(92)
    def x(n: Nat) -> Real:
        return cv(u1, ro(a1), u3, ro(a3), n)
    @table(92)
    def y(n: Nat) -> Real:
        return cv(u2, ro(a2), u4, ro(a4), n)
    return sum(sum(Pt(l, m) * an(m) for m in range(9)) * sum(x(i) * sum(Q1(e, l, i, j) * y(j) for j in range(92)) for i in range(92)) for l in range(9))
@table(2, 25, 25, 9, 9, 9)
def momT(v: Nat, a: Nat, b: Nat, i: Nat, j: Nat, k: Nat) -> Real:
    return mom2(0, a, 8 * v, b, i, j, k)
def anF(v: Nat, a: Nat, b: Nat, c: Nat, d: Nat, m: Nat) -> Real:
    return sum(mu(m, i, j) * momT(0, a, c, j, i - j, m - i) * momT(v, b, d, j, i - j, m - i) for i in range(m + 1) for j in range(i + 1))
@table(2, 25, 25, 25, 25, 9)
def anT(v: Nat, a: Nat, b: Nat, c: Nat, d: Nat, m: Nat) -> Real:
    return anF(v, a, b, c, d, m)
@table(2, 25, 25, 25, 25, 9)
def AnT(v: Nat, a: Nat, b: Nat, c: Nat, d: Nat, l: Nat) -> Real:
    return sum(Pt(l, m) * anT(v, a, b, c, d, m) for m in range(9))
@table(2, 31, 31, 92)
def cvT(v: Nat, r: Nat, s: Nat, n: Nat) -> Real:
    return cv(0, r, 8 * v, s, n)
@table(2, 2, 31, 31, 9, 92)
def hT(e: Nat, v: Nat, r: Nat, s: Nat, l: Nat, i: Nat) -> Real:
    return sum(Q1(e, l, i, j) * cvT(v, r, s, j) for j in range(92))
def RaF(e: Nat, v: Nat, a: Nat, b: Nat, c: Nat, d: Nat, l: Nat) -> Real:
    return sum(cvT(0, a, c, i) * hT(e, v, b, d, l, i) for i in range(92))
@table(2, 31, 31, 31, 31, 9)
def RaT(e: Nat, a: Nat, b: Nat, c: Nat, d: Nat, l: Nat) -> Real:
    return RaF(e, 0, a, b, c, d, l)
def Rv(e: Nat, a: Nat, b: Nat, c: Nat, d: Nat) -> Real:
    return sum(AnT(0, al(a), al(b), al(c), al(d), l) * RaT(e, ro(a), ro(b), ro(c), ro(d), l) for l in range(9))
@table(9, 15625)
def Cw(i: Nat, k: Nat) -> Real:
    return sum(AnT(1, al(k // 125), al(k % 125), al(i), al(0), l) * RaF(1, 1, ro(k // 125), ro(k % 125), ro(i), ro(0), l) for l in range(9))
@table(9, 15625)
def Xw(i: Nat, k: Nat) -> Real:
    return sum(Ov(2, 0, k // 125, u, i) * Ov(2, 0, k % 125, u + 4, 0) for u in range(4))
@table(9, 15625)
def KC(i: Nat, k: Nat) -> Real:
    return sum(KL(k % 125, d) * Cw(i, k // 125 * 125 + d) for d in range(125))
@table(9, 9)
def Yw(i: Nat, j: Nat) -> Real:
    return 0.021025 * sum(Gen(0, u, i, u + 4, 0, v, j, v + 4, 0) for u in range(4) for v in range(4)) + (0.0725 * Ov(2, 8, 0, 8, 0) + 6e-7 * Ov(4, 8, 0, 8, 0)) * kx(i, j) + 6e-7 * Ov(2, 8, 0, 8, 0) * Ov(4, 0, i, 0, j) - 0.145 * sum(Cw(i, k) * KC(j, k) for k in range(15625))
# Finite-rank lower bounds for the repulsion: t = 0 parallel spins, t = 1 opposite spins.
assert all(blk(k) < 8 and bpos(k) < bsz(blk(k)) and bmem(blk(k), bpos(k)) == k for k in range(15625)) and all(bmem(b, j) < 15625 and blk(bmem(b, j)) == b and bpos(bmem(b, j)) == j for b in range(8) for j in range(bsz(b)))
def Rk(k: Nat, n: Nat) -> Real:
    return Rv(1, k // 125, k % 125, n // 125, n % 125)
assert all(blk(k) == blk(n) or Rk(k, n) == 0 for k in range(15625) for n in range(15625))
def mr(t: Nat) -> Nat:
    return 48 if t == 0 else 28
def Gf(t: Nat, m: Nat, k: Nat) -> Real:
    return Gd(t, m % mr(t), k) if blk(k) == m // mr(t) else real(0)
def gF(t: Nat, m: Nat, k: Nat) -> Real:
    return Gf(t, m, k) + (real(0) if t == 0 else 0.145 * sum(T3(m, i) * KC(i, k) for i in range(9)))
assert all(blk(k) == m // mr(t) or gF(t, m, k) == 0 for t in range(2) for m in range(8 * mr(t)) for k in range(15625))
@table(2, 384, 2329)
def gT(t: Nat, m: Nat, j: Nat) -> Real:
    return gF(t, m, bmem(m // mr(t), j)) if m < 8 * mr(t) else real(0)
@table(15625, 2329)
def Rb(k: Nat, j: Nat) -> Real:
    return Rk(k, bmem(blk(k), j))
@table(2, 15625, 48)
def RG(t: Nat, k: Nat, m: Nat) -> Real:
    return sum(Rb(k, j) * gT(t, blk(k) * mr(t) + m, j) for j in range(bsz(blk(k)))) if m < mr(t) else real(0)
def gRg(t: Nat, m: Nat, n: Nat) -> Real:
    return sum(gT(t, m, j) * RG(t, bmem(m // mr(t), j), n % mr(t)) for j in range(bsz(m // mr(t)))) if m // mr(t) == n // mr(t) else real(0)
@table(224, 9)
def gX(m: Nat, i: Nat) -> Real:
    return sum(gF(1, m, k) * Xw(i, k) for k in range(15625))
assert psd(384, lambda m, n: kx(m, n) - gRg(0, m, n))
assert psd(224, lambda m, n: kx(m, n) - gRg(1, m, n) + 0.29 * sum(gX(m, i) * T3(n, i) for i in range(9)) - sum(T3(m, i) * Yw(i, j) * T3(n, j) for i in range(9) for j in range(9)))
@table(2, 15625, 2329)
def Wt(t: Nat, k: Nat, j: Nat) -> Real:
    return sum(Gd(t, m, k) * Gd(t, m, bmem(blk(k), j)) for m in range(mr(t)))
def Wk(t: Nat, k: Nat, n: Nat) -> Real:
    return Wt(t, k, bpos(n)) if blk(k) == blk(n) else real(0)
def Wu(a: Nat, b: Nat, c: Nat, d: Nat) -> Real:
    return Wk(0, a * 125 + b, c * 125 + d)
def Wd(a: Nat, b: Nat, c: Nat, d: Nat) -> Real:
    return Wk(1, a * 125 + b, c * 125 + d) + 0.145 * (KL(b, d) * kx(a, c))
@table(125, 125)
def hU(a: Nat, b: Nat) -> Real:
    return hL(a, b) + 1 * kx(a, b)
@table(125, 125)
def hD(a: Nat, b: Nat) -> Real:
    return 0.275 * hL(a, b) + 1 * kx(a, b)
# The coarse bound, which reduces to 14 orbitals.
@table(125, 125)
def y1(a: Nat, b: Nat) -> Real:
    return hU(a, b) - (real(dun(a)) - 60) * kx(a, b) - 4 * yu(a, b) - ((hS(a, b) if b < 14 else real(0)) if a < 14 else real(0))
@table(125, 125)
def y2(a: Nat, b: Nat) -> Real:
    return 1 / 5 * (hD(a, b) - (real(ddn(a)) - 14) * kx(a, b) - hs() * (kx(a, 0) * kx(b, 0)))
def Yp(t: Nat, a: Nat, b: Nat, c: Nat, d: Nat) -> Real:
    return (ku() + 100) * kx(a, c) * kx(b, d) + 100 * (kx(c, b) * kx(d, a)) + yu(a, c) * kx(b, d) + yu(b, d) * kx(a, c) + (Wu(a, b, c, d) - ((((WS(a, b, c, d) if d < 14 else real(0)) if c < 14 else real(0)) if b < 14 else real(0)) if a < 14 else real(0))) if t == 0 else kd() * kx(a, c) * kx(b, d) + y1(a, c) * kx(b, d) + y2(b, d) * kx(a, c) + (Wd(a, b, c, d) - ((wS(a, c) if c < 14 else real(0)) if a < 14 else real(0)) * (kx(b, 0) * kx(d, 0)))
def Yk(t: Nat, k: Nat, n: Nat) -> Real:
    return Yp(t, k // 125, k % 125, n // 125, n % 125)
assert 0 <= ku() and 0 <= kd() and psd(125, lambda a, b: ku() * kx(a, b) + yu(a, b)) and psd(125, lambda a, b: kd() * kx(a, b) + y1(a, b)) and psd(125, lambda a, b: kd() * kx(a, b) + y2(a, b))
assert all(blk(k) == blk(n) or Yk(t, k, n) == 0 for t in range(2) for k in range(15625) for n in range(15625))
def Gz(t: Nat, m: Nat, k: Nat) -> Real:
    return Gd(t, m, k) if flg(k) == 0 else Gs(t, m, k)
def Wz(t: Nat, k: Nat, n: Nat) -> Real:
    return Wk(t, k, n) if flg(k) == 0 and flg(n) == 0 else sum(Gz(t, m, k) * Gz(t, m, n) for m in range(mr(t)))
assert all(psd(bsz(b), lambda i, j: Yk(t, bmem(b, i), bmem(b, j)) - Wz(t, bmem(b, i), bmem(b, j))) for t in range(2) for b in range(8))
@table(6, 15)
def nk(k: Nat, m: Nat) -> Nat:
    return 1 if k == 0 else 0 if m == 0 else nk(k, m - 1) + nk(k - 1, m - 1)
assert all(el(k + 1, nk(k + 1, a) + i, 0) == a and all(el(k + 1, nk(k + 1, a) + i, j + 1) == el(k, i, j) for j in range(k)) for k in range(5) for a in range(14) for i in range(nk(k, a)))
def sk(s: Nat, u: Nat) -> Nat:
    return u if u < s else u + 1
def pen(a: Nat, b: Nat, f: Nat) -> Nat:
    return (60 if a < 5 else 6) if f == 0 and b < 5 and a < 14 else 0
def M1(z: Nat, k: Nat, i: Nat, j: Nat) -> Real:
    return sum((-real(1)) ** (s + t) * (hS(el(k, i, s), el(k, j, t)) + kx(z, 0) * wS(el(k, i, s), el(k, j, t))) if sum(0 if el(k, j, sk(t, u)) == el(k, i, sk(s, u)) else 1 for u in range(k - 1)) == 0 else real(0) for s in range(k) for t in range(k))
def Mw(k: Nat, i: Nat, j: Nat) -> Real:
    return sum((-real(1)) ** (s + p + t + q) * WS(el(k, i, s), el(k, i, sk(s, p)), el(k, j, t), el(k, j, sk(t, q))) if sum(0 if el(k, j, sk(t, sk(q, u))) == el(k, i, sk(s, sk(p, u))) else 1 for u in range(k - 1 - 1)) == 0 else real(0) for s in range(k) for p in range(k - 1) for t in range(k) for q in range(k - 1))
def cS() -> Real:
    return 414.2224 - 10 * ku() - 5 * kd()
assert all(psd(nk(k, 14), lambda j, i: (cS() + kx(z, 0) * hs() + (kx(z, 0) * pen(el(k, j, 0), el(k, j, 1), el(k, j, 4)) if k == 5 else real(0))) * kx(j, i) + M1(z, k, i, j) + 1 / 2 * Mw(k, i, j)) for z in range(2) for k in range(6))
assert all((a < 1 or (46 <= dun(a) and 14 <= ddn(a))) and (a < 5 or 60 <= dun(a)) for a in range(125))
# Trial functions, 16 for each symmetry class c. Operators: 0 H, 1 d/dz, 2 its remainder, 3 overlap, 4 + c the lower bound.
def Es(c: Nat) -> Real:
    return -931.23 if c == 1 else -896.35
def Lc(c: Nat) -> Nat:
    return 3 if c == 0 else 7 if c == 1 else 0
def mc(c: Nat) -> Nat:
    return 6 if c == 0 else 1 if c == 1 else 3
def src(c: Nat) -> Nat:
    return 23 if c == 0 else 7 if c == 1 else 32
def pm(c: Nat) -> Nat:
    return 6 if c == 1 else 0
def d0(c: Nat) -> Real:
    return 1.5 if c == 1 else 0.75
def par(a: Nat, k: Nat) -> Nat:
    return ye0(al(a), 0, k) % 2
def lb(a: Nat) -> Nat:
    return par(a, 0) + 2 * par(a, 1) + 4 * par(a, 2)
def want(L: Nat, a: Nat, b: Nat, c: Nat, d: Nat, f: Nat) -> Nat:
    return sum(2 ** k * ((par(a, k) + par(b, k) + par(c, k) + par(d, k) + par(f, k) + L // 2 ** k) % 2) for k in range(3))
assert all(lb(k) < 8 and zp(k) < zc(lb(k)) and zl(lb(k), zp(k)) == k for k in range(125)) and all(zl(b, j) < 125 and lb(zl(b, j)) == b and zp(zl(b, j)) == j for b in range(8) for j in range(zc(b)))
assert all(all(det(v, i, t) < 125 for t in range(6)) and all(det(v, i, t + 1) < det(v, i, t) for t in range(4)) and lb(det(v, i, 5)) == want(Lc(v // 16), det(v, i, 0), det(v, i, 1), det(v, i, 2), det(v, i, 3), det(v, i, 4)) for v in range(48) for i in range(KK(v)))
assert all((KK(16 * c + 9 + k) == 1 and cf(16 * c + 9 + k, 0) > 0 if k < mc(c) else KK(16 * c + 9 + k) == 0) for c in range(3) for k in range(7))
def isd(v: Nat, a: Nat, b: Nat, c: Nat, d: Nat, f: Nat) -> Nat:
    return 1 if det(v, 0, 0) == a and det(v, 0, 1) == b and det(v, 0, 2) == c and det(v, 0, 3) == d and det(v, 0, 4) == f and det(v, 0, 5) == 0 else 0
assert isd(25, 4, 3, 2, 1, 0) != 0 and isd(9, 5, 3, 2, 1, 0) != 0 and all(pen(a, b, f) <= pm(s) or lb(0) != want(Lc(s), a, b, c, d, f) or sum(isd(16 * s + 9 + k, a, b, c, d, f) for k in range(mc(s))) != 0 for s in range(3) for a in range(14) for b in range(a) for c in range(b) for d in range(c) for f in range(d))
def oA(o: Nat, a: Nat, b: Nat) -> Real:
    return h0(a, b) if o == 0 else Dz(a, b) if o == 1 else GQ(a, b) if o == 2 else real(0) if o == 3 else hU(a, b)
def oB(o: Nat, a: Nat, b: Nat) -> Real:
    return oA(o, a, b) if o < 3 else kx(a, b) if o == 3 else hD(a, b) + (-363.4076 - Es(o - 4)) * kx(a, b)
def oU(o: Nat, a: Nat, b: Nat, c: Nat, d: Nat) -> Real:
    return Rv(0, a, b, c, d) if o == 0 else real(0) if o < 4 else Wu(a, b, c, d)
def oW(o: Nat, a: Nat, b: Nat, c: Nat, d: Nat) -> Real:
    return Rv(0, a, b, c, d) if o == 0 else real(0) if o < 4 else Wd(a, b, c, d)
def WG(o: Nat, t: Nat, a: Nat, b: Nat, c: Nat, d: Nat) -> Real:
    return oW(o, a, b, c, d) + oA(o, a, c) * kx(b, d) + 1 / 5 * (oB(o, b, d) * kx(a, c)) if t == 0 else (oU(o, a, b, c, d) - oU(o, a, b, d, c) - oU(o, b, a, c, d) + oU(o, b, a, d, c)) / 2
@table(15625, 2329)
def Wa(k: Nat, j: Nat) -> Real:
    return WG(4, 1, k // 125, k % 125, bmem(blk(k), j) // 125, bmem(blk(k), j) % 125)
def WO(o: Nat, t: Nat, a: Nat, b: Nat, c: Nat, d: Nat) -> Real:
    return (WG(o, t, a, b, c, d) if o == 0 or (t == 0 and (a == c or b == d)) else real(0) if o < 4 else Wk(1, a * 125 + b, c * 125 + d) if t == 0 else Wa(a * 125 + b, bpos(c * 125 + d)) if blk(a * 125 + b) == blk(c * 125 + d) else WG(o, t, a, b, c, d))
def pp(j: Nat, t: Nat) -> Nat:
    return (35490 if j == 0 else 35455 if j == 1 else 35240 if j == 2 else 33945 if j == 3 else 26170 if j == 4 else 44790 if j == 5 else 44760 if j == 6 else 44550 if j == 7 else 43260 if j == 8 else 44725 if j == 9 else 44515 if j == 10 else 43225 if j == 11 else 44300 if j == 12 else 43010 if j == 13 else 41715 if j == 14 else 0) // 6 ** t % 6
def cd(t: Nat, a: Nat, b: Nat, c: Nat) -> Nat:
    return ((t * 128 + a) * 128 + b) * 128 + c
@table(48, 180000, 6)
def tq(v: Nat, n: Nat, t: Nat) -> Nat:
    return det(v, n // 15, pp(n % 15, t))
@table(48, 180000)
def tk(v: Nat, n: Nat) -> Nat:
    return cd(0 if n % 15 < 5 else 1, tq(v, n, 2), tq(v, n, 3), tq(v, n, 4)) * 128 + tq(v, n, 5)
@table(48, 180000)
def tv(v: Nat, n: Nat) -> Real:
    return cf(v, n // 15) if 9546 // 2 ** (n % 15) % 2 == 0 else -cf(v, n // 15)
def key(v: Nat, x: Nat) -> Nat:
    return id3(v, x // 128) * 128 + x % 128
assert all(id3(v, tk(v, n) // 128) != 0 and tpos(v, n) < cnt(key(v, tk(v, n))) and lst(v, bst(key(v, tk(v, n))) + tpos(v, n)) == n for v in range(48) for n in range(KK(v) * 15))
def GT(o: Nat, v: Nat, t: Nat, a: Nat, b: Nat, x: Nat, j: Nat, n: Nat) -> Real:
    return tv(v, n) * WO(o, t, a, b, tq(v, n, 0), tq(v, n, 1)) if n < KK(v) * 15 and tk(v, n) == x and tpos(v, n) == j else real(0)
def GG(o: Nat, v: Nat, t: Nat, a: Nat, b: Nat, p: Nat, q: Nat, r: Nat, s: Nat) -> Real:
    x = cd(t, p, q, r) * 128 + s
    return sum(GT(o, v, t, a, b, x, j, lst(v, bst(key(v, x)) + j)) for j in range(cnt(key(v, x))))
def gat(o: Nat, v: Nat, a: Nat, b: Nat, c: Nat, d: Nat, f: Nat, z: Nat) -> Real:
    return GG(o, v, 0, a, z, b, c, d, f) - GG(o, v, 0, b, z, a, c, d, f) + GG(o, v, 0, c, z, a, b, d, f) - GG(o, v, 0, d, z, a, b, c, f) + GG(o, v, 0, f, z, a, b, c, d) + GG(o, v, 1, a, b, c, d, f, z) - GG(o, v, 1, a, c, b, d, f, z) + GG(o, v, 1, a, d, b, c, f, z) - GG(o, v, 1, a, f, b, c, d, z) + GG(o, v, 1, b, c, a, d, f, z) - GG(o, v, 1, b, d, a, c, f, z) + GG(o, v, 1, b, f, a, c, d, z) + GG(o, v, 1, c, d, a, b, f, z) - GG(o, v, 1, c, f, a, b, d, z) + GG(o, v, 1, d, f, a, b, c, z)
def acv(v: Nat, a: Nat, b: Nat, c: Nat, d: Nat, f: Nat) -> Nat:
    return id3(v, cd(0, b, c, d)) + id3(v, cd(0, a, c, d)) + id3(v, cd(0, a, b, d)) + id3(v, cd(0, a, b, c)) + id3(v, cd(1, c, d, f)) + id3(v, cd(1, b, d, f)) + id3(v, cd(1, b, c, f)) + id3(v, cd(1, b, c, d)) + id3(v, cd(1, a, d, f)) + id3(v, cd(1, a, c, f)) + id3(v, cd(1, a, c, d)) + id3(v, cd(1, a, b, f)) + id3(v, cd(1, a, b, d)) + id3(v, cd(1, a, b, c))
def Gm(o: Nat, v: Nat, w: Nat) -> Real:
    return sum(cf(v, i) * (120 * gat(o, w, det(v, i, 0), det(v, i, 1), det(v, i, 2), det(v, i, 3), det(v, i, 4), det(v, i, 5))) for i in range(KK(v)))
@table(3, 16, 16)
def GI(c: Nat, i: Nat, j: Nat) -> Real:
    return Gm(3, 16 * c + i, 16 * c + j)
@table(3, 7, 7)
def GL(c: Nat, i: Nat, j: Nat) -> Real:
    return Gm(4 + c, 16 * c + i, 16 * c + j)
@table(3, 16)
def GD(c: Nat, i: Nat) -> Real:
    return Gm(1, 16 * c + i, src(c))
@table(2, 3, 3)
def GH(c: Nat, i: Nat, j: Nat) -> Real:
    return Gm(0, 16 * c + (7 + i), 16 * c + (7 + j)) - Es(c) * GI(c, 7 + i, 7 + j)
def rsd(s: Nat, j: Nat, a: Nat, b: Nat, c: Nat, d: Nat, f: Nat, z: Nat) -> Real:
    return gat(4 + s, 16 * s + j, a, b, c, d, f, z) - (gat(1, src(s), a, b, c, d, f, z) if j == 0 else real(0))
def rsq(s: Nat, j: Nat, a: Nat, b: Nat, c: Nat, d: Nat, f: Nat, z: Nat) -> Real:
    r = rsd(s, j, a, b, c, d, f, z)
    return real(0) if z == 0 and pm(s) < pen(a, b, f) else r * r / (real(dun(a) + dun(b) + dun(c) + dun(d) + dun(f) + ddn(z) - 198) + d0(s))
def cg6(v: Nat, a: Nat, b: Nat, c: Nat, d: Nat, f: Nat, z: Nat) -> Nat:
    return cnt(key(v, cd(0, b, c, d) * 128 + f)) + cnt(key(v, cd(0, a, c, d) * 128 + f)) + cnt(key(v, cd(0, a, b, d) * 128 + f)) + cnt(key(v, cd(0, a, b, c) * 128 + f)) + cnt(key(v, cd(0, a, b, c) * 128 + d)) + cnt(key(v, cd(1, c, d, f) * 128 + z)) + cnt(key(v, cd(1, b, d, f) * 128 + z)) + cnt(key(v, cd(1, b, c, f) * 128 + z)) + cnt(key(v, cd(1, b, c, d) * 128 + z)) + cnt(key(v, cd(1, a, d, f) * 128 + z)) + cnt(key(v, cd(1, a, c, f) * 128 + z)) + cnt(key(v, cd(1, a, c, d) * 128 + z)) + cnt(key(v, cd(1, a, b, f) * 128 + z)) + cnt(key(v, cd(1, a, b, d) * 128 + z)) + cnt(key(v, cd(1, a, b, c) * 128 + z))
def rsg(s: Nat, j: Nat, a: Nat, b: Nat, c: Nat, d: Nat, f: Nat, z: Nat) -> Real:
    return real(0) if cg6(16 * s + j, a, b, c, d, f, z) + (cg6(src(s), a, b, c, d, f, z) if j == 0 else 0) == 0 else rsq(s, j, a, b, c, d, f, z)
def rst(s: Nat, j: Nat, a: Nat, b: Nat, c: Nat, d: Nat, f: Nat) -> Real:
    w = want(Lc(s), a, b, c, d, f)
    p0x = id3(16 * s + j, cd(1, c, d, f)) * 128
    p1x = id3(16 * s + j, cd(1, b, d, f)) * 128
    p2x = id3(16 * s + j, cd(1, b, c, f)) * 128
    p3x = id3(16 * s + j, cd(1, b, c, d)) * 128
    p4x = id3(16 * s + j, cd(1, a, d, f)) * 128
    p5x = id3(16 * s + j, cd(1, a, c, f)) * 128
    p6x = id3(16 * s + j, cd(1, a, c, d)) * 128
    p7x = id3(16 * s + j, cd(1, a, b, f)) * 128
    p8x = id3(16 * s + j, cd(1, a, b, d)) * 128
    p9x = id3(16 * s + j, cd(1, a, b, c)) * 128
    q0x = id3(src(s), cd(1, c, d, f)) * 128
    q1x = id3(src(s), cd(1, b, d, f)) * 128
    q2x = id3(src(s), cd(1, b, c, f)) * 128
    q3x = id3(src(s), cd(1, b, c, d)) * 128
    q4x = id3(src(s), cd(1, a, d, f)) * 128
    q5x = id3(src(s), cd(1, a, c, f)) * 128
    q6x = id3(src(s), cd(1, a, c, d)) * 128
    q7x = id3(src(s), cd(1, a, b, f)) * 128
    q8x = id3(src(s), cd(1, a, b, d)) * 128
    q9x = id3(src(s), cd(1, a, b, c)) * 128
    pu = cnt(key(16 * s + j, cd(0, b, c, d) * 128 + f)) + cnt(key(16 * s + j, cd(0, a, c, d) * 128 + f)) + cnt(key(16 * s + j, cd(0, a, b, d) * 128 + f)) + cnt(key(16 * s + j, cd(0, a, b, c) * 128 + f)) + cnt(key(16 * s + j, cd(0, a, b, c) * 128 + d))
    qu = cnt(key(src(s), cd(0, b, c, d) * 128 + f)) + cnt(key(src(s), cd(0, a, c, d) * 128 + f)) + cnt(key(src(s), cd(0, a, b, d) * 128 + f)) + cnt(key(src(s), cd(0, a, b, c) * 128 + f)) + cnt(key(src(s), cd(0, a, b, c) * 128 + d))
    return sum(real(0) if pu + cnt(p0x + zl(w, i)) + cnt(p1x + zl(w, i)) + cnt(p2x + zl(w, i)) + cnt(p3x + zl(w, i)) + cnt(p4x + zl(w, i)) + cnt(p5x + zl(w, i)) + cnt(p6x + zl(w, i)) + cnt(p7x + zl(w, i)) + cnt(p8x + zl(w, i)) + cnt(p9x + zl(w, i)) + (qu + cnt(q0x + zl(w, i)) + cnt(q1x + zl(w, i)) + cnt(q2x + zl(w, i)) + cnt(q3x + zl(w, i)) + cnt(q4x + zl(w, i)) + cnt(q5x + zl(w, i)) + cnt(q6x + zl(w, i)) + cnt(q7x + zl(w, i)) + cnt(q8x + zl(w, i)) + cnt(q9x + zl(w, i)) if j == 0 else 0) == 0 else rsq(s, j, a, b, c, d, f, zl(w, i)) for i in range(zc(w)))
def resF(s: Nat, j: Nat) -> Real:
    return 120 * sum(real(0) if acv(16 * s + j, a, b, c, d, f) + (acv(src(s), a, b, c, d, f) if j == 0 else 0) == 0 else rst(s, j, a, b, c, d, f) for a in range(125) for b in range(a) for c in range(b) for d in range(c) for f in range(d))
@table(7)
def res0(j: Nat) -> Real:
    return show(resF(0, j))
@table(2)
def res1(j: Nat) -> Real:
    return show(resF(1, j))
@table(4)
def res2(j: Nat) -> Real:
    return show(resF(2, j))
def res(c: Nat, j: Nat) -> Real:
    return res0(j) if c == 0 else res1(j) if c == 1 else res2(j)
assert all(psd(mc(c), lambda k, l: GI(c, l + 1, 9 + k) - 1 / 2 * kx(k, l)) for c in range(3))
# The final certificates: t = 0 bounds the energy, and t = 1, 2 the amplitude from either side.
def gg(c: Nat, t: Nat) -> Real:
    return (-0.0528 if c == 0 else -0.0604 if c == 1 else 1.1998) if t == 0 else 1.41077 if c == 0 else 25.67979
def gamm(c: Nat, t: Nat) -> Real:
    return real(0) if t == 0 else 2.33788 if c == 0 else 47.95827
def yy(c: Nat, t: Nat) -> Real:
    return (0.10092 if c == 0 else 0.56154) * (real(1) if t == 1 else -1)
def nu(c: Nat, t: Nat) -> Real:
    return (-0.077994 if t == 1 else 0.053091) if c == 0 else (0.017007 if t == 1 else -0.018853)
def la(c: Nat) -> Real:
    return 0.49595 if c == 0 else 0.3929
def Zc(c: Nat, t: Nat, j: Nat, i: Nat) -> Real:
    return kx(i, j) + kx(j, 0) * (real(0) if t == 0 else (la(c) - 1) / yy(c, t) * kx(i, 7) - kx(i, 8))
@table(3, 3, 8, 16)
def Oc(c: Nat, t: Nat, j: Nat, i: Nat) -> Real:
    return Zc(c, t, j, i) - (real(0) if i < 9 else sum(Zc(c, t, j, l) * GI(c, l, i) for l in range(16)))
def ZZ(c: Nat, t: Nat, j: Nat, k: Nat) -> Real:
    return sum(Zc(c, t, j, a) * GI(c, a, b) * Zc(c, t, k, b) for a in range(16) for b in range(16))
def OO(c: Nat, t: Nat, j: Nat, k: Nat) -> Real:
    return sum(Oc(c, t, j, a) * GI(c, a, b) * Oc(c, t, k, b) for a in range(16) for b in range(16))
@table(3)
def GS(c: Nat) -> Real:
    return Gm(2, src(c), src(c))
def MM(c: Nat, t: Nat, j: Nat, k: Nat) -> Real:
    return GL(c, j, k) - res(c, j) / lam(c, t, j) * kx(j, k) - gg(c, t) * ZZ(c, t, j, k) - gg(c, t) ** 2 / hh(c, t) * OO(c, t, j, k) + 0.98 * gamm(c, t) * ((ZZ(c, t, j, 7) - nu(c, t) / yy(c, t) * kx(j, 0)) * (ZZ(c, t, k, 7) - nu(c, t) / yy(c, t) * kx(k, 0))) - 2 * (kx(j, 0) * sum(Zc(c, t, k, i) * GD(c, i) for i in range(16))) - (GS(c) + Kc(c, t)) * (kx(j, 0) * kx(k, 0))
assert all(0 < hh(c, t) and all(0 < lam(c, t, j) for j in range(mc(c) + 1)) and sum(lam(c, t, j) for j in range(mc(c) + 1)) <= 1 and gg(c, t) + hh(c, t) + 49 * gamm(c, t) * OO(c, t, 7, 7) <= -893.63 - Es(c) - pm(c) - d0(c) and psd(mc(c) + 1, lambda j, k: MM(c, t, j, k)) for c in range(3) for t in range(1 if c == 2 else 3))
def CC(c: Nat, t: Nat) -> Real:
    return (-0.033269 if t == 1 else -0.037101) if c == 0 else (-0.03445 if t == 1 else -0.030451)
def xh(c: Nat) -> Real:
    return 0.04718 if c == 0 else 0.05586
def Zb(c: Nat) -> Real:
    return 0.438978 if c == 0 else 0.018757
assert all(abs(GI(c, 7, 7) - 1) <= 1e-9 and abs(GI(c, 7, 8)) <= 1e-9 and GH(c, 0, 0) <= xh(c) and GH(c, 2, 2) < 0.3 * GI(c, 9, 9) and all(t == 0 or (4 * yy(c, t) ** 2 * GI(c, 8, 8) <= Zb(c) and CC(c, t) <= Kc(c, t) * yy(c, t) ** 2 - (la(c) ** 2 * GH(c, 0, 0) - 2 * la(c) * yy(c, t) * GH(c, 0, 1) + yy(c, t) ** 2 * GH(c, 1, 1))) for t in range(3)) for c in range(2))
assert 1.499156134 <= GD(0, 7) and GD(0, 7) <= 1.499156154
```

The certificate's arrays, by value or by size: yc0: 25 × 6; ye0: 25 × 6 × 3; yl = [0, 1, 1, 1, 2, 2, 2, 2, 2, 3, 3, 3, 3, 3, 3, 3, 4, 4, 4, 4, 4, 4, 4, 4, 4]; al: 125; ro: 125; rl = [0, 0, 1, 0, 1, 2, 1, 0, 1, 2, 0, 1, 0, 3, 2, 3, 4, 2, 1, 0, 3, 4, 2, 3, 1, 0, 4, 2, 3, 0, 1]; lgc: 3 × 31 × 96; hL: 125 × 125; KL: 125 × 125; blk: 15625; bsz = [2329, 2064, 2064, 1836, 2064, 1836, 1836, 1596]; bmem: 8 × 2329; bpos: 15625; zc = [30, 18, 18, 12, 18, 12, 12, 5]; zl: 8 × 30; zp: 125; Gd: 2 × 48 × 15625; T3: 224 × 9; ku = 16.894868877800842; kd = 10.649211690178623; yu: 125 × 125; hS: 14 × 14; hs = -18.870296674343123; WS: 14 × 14 × 14 × 14; wS: 14 × 14; dun: 125; ddn: 125; Gs: 2 × 48 × 15625; flg: 15625; el: 6 × 2002 × 5; KK: 48; det: 48 × 12000 × 6; cf: 48 × 12000; id3: 48 × 4194304; lst: 48 × 180000; tpos: 48 × 180000; cnt: 20723072; bst: 20723072; lam: 3 × 3 × 7; Kc: 3 × 3; hh: 3 × 3.

The calls to `show` printed:

```text
[8.647922018591659769949054e-17 +/- 4.25e-42]
[1.289412889112739131766351e-22 +/- 4.13e-47]
[0.04225950289366650037151800 +/- 2.63e-27]
[0.0002299650049256284980918751 +/- 2.83e-29]
[0.01149996711393378023144935 +/- 3.93e-27]
[0.008563938896229063614616789 +/- 1.42e-28]
[0.008401421201058231678913695 +/- 2.03e-28]
[0.008401413573608207601816723 +/- 2.13e-28]
[0.008520156283000842652555535 +/- 5.21e-29]
[0.0009775079949227865777568298 +/- 2.23e-29]
[0.0001428202223699805567739407 +/- 1.49e-29]
0
[0.05796440613481277273633491 +/- 2.97e-27]
[0.05796460701926702574031871 +/- 9.41e-28]
[0.05799234504359595494850521 +/- 1.57e-27]
```

## Proof

Comments that start with `-->` or `/->` are Lean's own output: what is new in the first goal and its hypotheses before the next tactic, apart from very long entries. In them, … is a subterm that hasn't changed since that goal or hypothesis was last shown.

```lean
section FileA
open MeasureTheory Finset Filter Topology Real
noncomputable section
def qf (n : ℕ) (A : ℕ → ℕ → ℝ) (x y : ℕ → ℝ) : ℝ := ∑ i ∈ range n, ∑ j ∈ range n, x i * A i j * y j
def dl (a b : ℕ) : ℝ := if a = b then 1 else 0
lemma sc {ι} {s : Finset ι} {f g : ι → ℝ} (h : ∀ i, f i = g i) : ∑ i ∈ s, f i = ∑ i ∈ s, g i := sum_congr rfl fun i _ => h i
lemma sr {n} {f g : ℕ → ℝ} (h : ∀ i < n, f i = g i) : ∑ i ∈ range n, f i = ∑ i ∈ range n, g i := sum_congr rfl fun i hi => h i (mem_range.1 hi)
lemma ic {α} [MeasurableSpace α] {μ : Measure α} {f g : α → ℝ} (h : ∀ i, f i = g i) : ∫ i, f i ∂μ = ∫ i, g i ∂μ := by simp only [h]
lemma cg {α} {P : (α → ℝ) → Prop} {f g : α → ℝ} (h : P f) (e : ∀ x, f x = g x) : P g := funext e ▸ h
macro "sring" : tactic => `(tactic| ((repeat (with_reducible refine sc fun _ => ?_)); ring1))
lemma qf_congr {n A B x y x' y'} (h : ∀ i < n, ∀ j < n, A i j = B i j) (hx : ∀ i < n, x i = x' i) (hy : ∀ i < n, y i = y' i) : qf n A x y = qf n B x' y' :=
  sr fun i hi => sr fun j hj => by rw [h i hi j hj, hx i hi, hy j hj]
lemma qfA {n A B x y} (h : ∀ i < n, ∀ j < n, A i j = B i j) : qf n A x y = qf n B x y := qf_congr h (fun _ _ => rfl) fun _ _ => rfl
lemma qf_dl (n x y) : qf n dl x y = ∑ i ∈ range n, x i * y i := sr fun i hi => by simp [dl, hi]
lemma qf_add (n A B x y) : qf n (fun i j => (A:ℕ→ℕ→ℝ) i j + (B:ℕ→ℕ→ℝ) i j) x y = qf n A x y + qf n B x y := by simp only [qf, ← sum_add_distrib]; sring
lemma qf_sub (n A B x y) : qf n (fun i j => (A:ℕ→ℕ→ℝ) i j - (B:ℕ→ℕ→ℝ) i j) x y = qf n A x y - qf n B x y := by simp only [qf, ← sum_sub_distrib]; sring
lemma qf_mul (n c A x y) : qf n (fun i j => c * (A:ℕ→ℕ→ℝ) i j) x y = c * qf n A x y := by simp only [qf, mul_sum]; sring
lemma qf_rk (n) (a b x y : ℕ → ℝ) : qf n (fun i j => a i * b j) x y = (∑ i ∈ range n, x i * a i) * ∑ i ∈ range n, y i * b i := by rw [sum_mul_sum, qf]; sring
lemma qf_sum {ι} (s : Finset ι) (n) (A : ι → ℕ → ℕ → ℝ) (x y) : qf n (fun i j => ∑ k ∈ s, A k i j) x y = ∑ k ∈ s, qf n (A k) x y := by
  simp only [qf, mul_sum, sum_mul]; rw [sum_comm (s := s)]; exact sc fun _ => sum_comm
lemma ssq (n) (x : ℕ → ℝ) : 0 ≤ ∑ i ∈ range n, x i * x i := sum_nonneg fun _ _ => mul_self_nonneg _
lemma sum_cut {m n} (h : m ≤ n) {f : ℕ → ℝ} (z : ∀ i, m ≤ i → f i = 0) : ∑ i ∈ range n, f i = ∑ i ∈ range m, f i :=
  (sum_subset (range_mono h) fun i _ hi => z i (by simpa using hi)).symm
section
variable {V : Type} [AddCommGroup V] [Module ℝ V]
structure LF (S : Submodule ℝ V) (l : V → ℝ) : Prop where
  add : ∀ {f g}, f ∈ S → g ∈ S → l (f + g) = l f + l g
  smul : ∀ (c : ℝ) {f}, f ∈ S → l (c • f) = c * l f
structure BF (S : Submodule ℝ V) (B : V → V → ℝ) : Prop where
  l : ∀ {g}, g ∈ S → LF S (fun f => B f g)
  r : ∀ {g}, g ∈ S → LF S (B g)
structure SF (S : Submodule ℝ V) (B : V → V → ℝ) : Prop extends BF S B where
  symm : ∀ f g, B f g = B g f
variable {S T : Submodule ℝ V} {l l' : V → ℝ} {B B' : V → V → ℝ} {f g : V}
lemma LF.zero (h : LF S l) : l 0 = 0 := by simpa using h.smul 0 S.zero_mem
lemma LF.sub (h : LF S l) (a : f ∈ S) (b : g ∈ S) : l (f - g) = l f - l g := by
  have := h.add (S.sub_mem a b) b; simp at this; /-> this : l f = l (f - g) + l g -/ linarith
lemma LF.sum (h : LF S l) {ι} (s : Finset ι) {f : ι → V} (a : ∀ i ∈ s, f i ∈ S) : l (∑ i ∈ s, f i) = ∑ i ∈ s, l (f i) := by
  induction s using Finset.cons_induction with
  --> a : ∀ i ∈ ∅, f i ∈ S  ⊢ l (∑ i ∈ ∅, f i) = ∑ i ∈ ∅, l (f i)
  | empty => simpa using h.zero
  --> i : ι;  h✝ : i ∉ s;  ih : (∀ i ∈ s, f i ∈ S) → l (∑ i ∈ s, f i) = ∑ i ∈ s, l (f i)
  --> a : ∀ i_1 ∈ cons i s h✝, f i_1 ∈ S  ⊢ l (∑ i ∈ cons i s h✝, f i) = ∑ i ∈ cons i s h✝, l (f i)
  | cons i s _ ih => rw [forall_mem_cons] at a; /-> a : f i ∈ S ∧ ∀ x ∈ s, f x ∈ S -/ rw [sum_cons, sum_cons, h.add a.1 (S.sum_mem a.2), ih a.2]
def lc (n : ℕ) (c : ℕ → ℝ) (p : ℕ → V) : V := ∑ i ∈ range n, c i • p i
lemma lc_mem {n} (c) {p : ℕ → V} (a : ∀ i < n, p i ∈ S) : lc n c p ∈ S := S.sum_mem fun i hi => S.smul_mem _ (a i (mem_range.1 hi))
lemma LF.lc (h : LF S l) {n} (c) {p : ℕ → V} (a : ∀ i < n, p i ∈ S) : l (lc n c p) = ∑ i ∈ range n, c i * l (p i) := by
  rw [_root_.lc, h.sum _ fun i hi => S.smul_mem _ (a i (mem_range.1 hi))]; /-> ⊢ ∑ i ∈ range n, l (c i • p i) = ∑ i ∈ range n, c i * l (p i) -/ exact sr fun i hi => h.smul _ (a i hi)
lemma BF.lc2 (h : BF S B) {n m} (c d) {p q : ℕ → V} (a : ∀ i < n, p i ∈ S) (b : ∀ i < m, q i ∈ S) : B (lc n c p) (lc m d q) = ∑ i ∈ range n, ∑ j ∈ range m, c i * B (p i) (q j) * d j := by
  rw [(h.l (lc_mem d b)).lc c a]; refine sr fun i hi => ?_
  --> i : ℕ;  hi : i < n  ⊢ c i * B (p i) (lc m d q) = ∑ j ∈ range m, c i * B (p i) (q j) * d j
  rw [(h.r (a i hi)).lc d b, mul_sum]; /-> ⊢ ∑ i_1 ∈ range m, c i * (d i_1 * B (p i) (q i_1)) = ∑ j ∈ range m, c i * B (p i) (q j) * d j -/ sring
lemma BF.lc (h : BF S B) {n} (c d) {p q : ℕ → V} (a : ∀ i < n, p i ∈ S) (b : ∀ i < n, q i ∈ S) : B (lc n c p) (lc n d q) = qf n (fun i j => B (p i) (q j)) c d := h.lc2 c d a b
lemma LF.mono (h : LF S l) (e : T ≤ S) : LF T l := ⟨fun a b => h.add (e a) (e b), fun c _ a => h.smul c (e a)⟩
lemma BF.mono (h : BF S B) (e : T ≤ S) : BF T B := ⟨fun a => (h.l (e a)).mono e, fun a => (h.r (e a)).mono e⟩
lemma SF.mono (h : SF S B) (e : T ≤ S) : SF T B := ⟨h.toBF.mono e, h.symm⟩
lemma SF.of (s : ∀ f g, B f g = B g f) (h : ∀ {g}, g ∈ S → LF S (fun f => B f g)) : SF S B :=
  ⟨⟨h, fun a => cg (h a) fun _ => s _ _⟩, s⟩
lemma LF.plus (h : LF S l) (h' : LF S l') : LF S fun f => l f + l' f := ⟨fun a b => by rw [h.add a b, h'.add a b]; ring, fun c _ a => by rw [h.smul c a, h'.smul c a]; /-> ⊢ c * l x✝ + c * l' x✝ = c * (l x✝ + l' x✝) -/ ring⟩
lemma LF.times (h : LF S l) (t : ℝ) : LF S fun f => t * l f := ⟨fun a b => by rw [h.add a b]; ring, fun c _ a => by rw [h.smul c a]; /-> ⊢ t * (c * l x✝) = c * (t * l x✝) -/ ring⟩
lemma LF.sums {ι} (s : Finset ι) {l : ι → V → ℝ} (h : ∀ i ∈ s, LF S (l i)) : LF S fun f => ∑ i ∈ s, l i f :=
  ⟨fun a b => by rw [← sum_add_distrib]; exact sum_congr rfl fun i hi => (h i hi).add a b, fun c _ a => by rw [mul_sum]; /-> ⊢ ∑ i ∈ s, l i (c • x✝) = ∑ i ∈ s, c * l i x✝ -/ exact sum_congr rfl fun i hi => (h i hi).smul c a⟩
lemma BF.plus (h : BF S B) (h' : BF S B') : BF S fun f g => B f g + B' f g := ⟨fun a => (h.l a).plus (h'.l a), fun a => (h.r a).plus (h'.r a)⟩
lemma BF.times (h : BF S B) (t : ℝ) : BF S fun f g => t * B f g := ⟨fun a => (h.l a).times t, fun a => (h.r a).times t⟩
lemma BF.sums {ι} (s : Finset ι) {B : ι → V → V → ℝ} (h : ∀ i ∈ s, BF S (B i)) : BF S fun f g => ∑ i ∈ s, B i f g := ⟨fun a => .sums s fun i hi => (h i hi).l a, fun a => .sums s fun i hi => (h i hi).r a⟩
lemma SF.plus (h : SF S B) (h' : SF S B') : SF S fun f g => B f g + B' f g := ⟨h.toBF.plus h'.toBF, fun f g => by rw [h.symm, h'.symm]⟩
lemma SF.times (h : SF S B) (t : ℝ) : SF S fun f g => t * B f g := ⟨h.toBF.times t, fun f g => by rw [h.symm]⟩
lemma SF.minus (h : SF S B) (h' : SF S B') (t : ℝ) : SF S fun f g => B f g - t * B' f g := by simpa [sub_eq_add_neg] using h.plus (h'.times (-t))
lemma SF.sums {ι} (s : Finset ι) {B : ι → V → V → ℝ} (h : ∀ i ∈ s, SF S (B i)) : SF S fun f g => ∑ i ∈ s, B i f g := ⟨.sums s fun i hi => (h i hi).toBF, fun f g => sum_congr rfl fun i hi => (h i hi).symm f g⟩
lemma SF.add (h : SF S B) (a : f ∈ S) (b : g ∈ S) : B (f + g) (f + g) = B f f + 2 * B f g + B g g := by
  rw [(h.l (S.add_mem a b)).add a b, (h.r a).add a b, (h.r b).add a b, h.symm g f]; /-> ⊢ B f f + B f g + (B f g + B g g) = B f f + 2 * B f g + B g g -/ ring
lemma BF.subs (h : BF S B) {u v} (a : f ∈ S) (b : g ∈ S) (c : u ∈ S) (d : v ∈ S) : B (f - g) (u - v) = B f u - B f v - B g u + B g v := by
  rw [(h.l (S.sub_mem c d)).sub a b, (h.r a).sub c d, (h.r b).sub c d]; /-> ⊢ B f u - B f v - (B g u - B g v) = B f u - B f v - B g u + B g v -/ ring
lemma SF.sub (h : SF S B) (a : f ∈ S) (b : g ∈ S) : B (f - g) (f - g) = B f f - 2 * B f g + B g g := by
  rw [h.subs a b a b, h.symm g f]; /-> ⊢ B f f - B f g - B f g + B g g = B f f - 2 * B f g + B g g -/ ring
lemma BF.smul (h : BF S B) (a : f ∈ S) (b : g ∈ S) (s t : ℝ) : B (s • f) (t • g) = s * t * B f g := by
  rw [(h.l (S.smul_mem t b)).smul s a, (h.r a).smul t b]; /-> ⊢ s * (t * B f g) = s * t * B f g -/ ring
lemma SF.line (h : SF S B) (a : f ∈ S) (b : g ∈ S) (t : ℝ) : B (f + t • g) (f + t • g) = B f f + 2 * t * B f g + t ^ 2 * B g g := by
  rw [h.add a (S.smul_mem t b), h.smul b b, (h.r a).smul t b]; /-> ⊢ B f f + 2 * (t * B f g) + t * t * B g g = B f f + 2 * t * B f g + t ^ 2 * B g g -/ ring
lemma SF.cs (h : SF S B) (p : ∀ f ∈ S, 0 ≤ B f f) (a : f ∈ S) (b : g ∈ S) : B f g ^ 2 ≤ B f f * B g g := by
  have := discrim_le_zero (a := B g g) (b := 2 * B f g) (c := B f f) fun t => by
    --> t : ℝ  ⊢ 0 ≤ B g g * (t * t) + 2 * B f g * t + B f f
    have := p _ (S.add_mem a (S.smul_mem t b)); rw [h.line a b] at this; /-> this : 0 ≤ B f f + 2 * t * B f g + t ^ 2 * B g g -/ linarith
  --> this : discrim (B g g) (2 * B f g) (B f f) ≤ 0
  unfold discrim at this; /-> this : (2 * B f g) ^ 2 - 4 * B g g * B f f ≤ 0 -/ linarith
lemma SF.proj (h : SF S B) (p : ∀ f ∈ S, 0 ≤ B f f) (t : T.FG) (e : T ≤ S) : ∀ f ∈ S, ∃ w ∈ T, ∀ v ∈ T, B (f - w) v = 0 := by
  classical
  obtain ⟨s, rfl⟩ := t
  --> s : Finset V;  e : Submodule.span ℝ ↑s ≤ S
  --> ⊢ ∀ f ∈ S, ∃ w ∈ Submodule.span ℝ ↑s, ∀ v ∈ Submodule.span ℝ ↑s, B (f - w) v = 0
  induction s using Finset.induction with
  --> e : Submodule.span ℝ ↑∅ ≤ S
  --> ⊢ ∀ f ∈ S, ∃ w ∈ Submodule.span ℝ ↑∅, ∀ v ∈ Submodule.span ℝ ↑∅, B (f - w) v = 0
  | empty => intro f a; /-> f : V;  a : f ∈ S -/ exact ⟨0, zero_mem _, by simpa using (h.r a).zero⟩
  | insert u s _ ih =>
    --> u : V;  a✝ : u ∉ s
    --> ih : Submodule.span ℝ ↑s ≤ S → ∀ f ∈ S, ∃ w ∈ Submodule.span ℝ ↑s, ∀ v ∈ Submodule.span ℝ ↑s, B (f - w) v = 0
    --> e : Submodule.span ℝ ↑(insert u s) ≤ S
    --> ⊢ ∀ f ∈ S, ∃ w ∈ Submodule.span ℝ ↑(insert u s), ∀ v ∈ Submodule.span ℝ ↑(insert u s), B (f - w) v = 0
    rw [coe_insert] at e ⊢
    --> e : Submodule.span ℝ (insert u ↑s) ≤ S
    --> ⊢ ∀ f ∈ S, ∃ w ∈ Submodule.span ℝ (insert u ↑s), ∀ v ∈ Submodule.span ℝ (insert u ↑s), B (f - w) v = 0
    have m := Submodule.span_mono (R := ℝ) (Set.subset_insert u s)
    --> m : Submodule.span ℝ ↑s ≤ Submodule.span ℝ (insert u ↑s)
    have e' := m.trans e
    --> e' : Submodule.span ℝ ↑s ≤ S
    have u0 : u ∈ Submodule.span ℝ (insert u (s : Set V)) := Submodule.subset_span (by simp)
    intro f a
    --> f : V;  a : f ∈ S
    obtain ⟨w, w1, w2⟩ := ih e' f a
    --> w : V;  w1 : w ∈ Submodule.span ℝ ↑s;  w2 : ∀ v ∈ Submodule.span ℝ ↑s, B (f - w) v = 0
    obtain ⟨z, z1, z2⟩ := ih e' u (e u0)
    --> z : V;  z1 : z ∈ Submodule.span ℝ ↑s;  z2 : ∀ v ∈ Submodule.span ℝ ↑s, B (u - z) v = 0
    have F := S.sub_mem a (e' w1); have U := S.sub_mem (e u0) (e' z1)
    --> F : f - w ∈ S;  U : u - z ∈ S
    refine ⟨w + (B (f-w) (u-z) / B (u-z) (u-z)) • (u-z), add_mem (m w1) (Submodule.smul_mem _ _ (sub_mem u0 (m z1))), fun v hv => ?_⟩
    --> v : V;  hv : v ∈ Submodule.span ℝ (insert u ↑s)
    --> ⊢ B (f - (w + (B (f - w) (u - z) / B (u - z) (u - z)) • (u - z))) v = 0
    rw [← sub_sub, (h.l (e hv)).sub F (S.smul_mem _ U), (h.l (e hv)).smul _ U]
    --> ⊢ B (f - w) v - B (f - w) (u - z) / B (u - z) (u - z) * B (u - z) v = 0
    obtain ⟨c, y, y1, rfl⟩ := Submodule.mem_span_insert.1 hv
    --> c : ℝ;  y : V;  y1 : y ∈ Submodule.span ℝ ↑s;  hv : c • u + y ∈ Submodule.span ℝ (insert u ↑s)
    --> ⊢ B (f - w) (c • u + y) - B (f - w) (u - z) / B (u - z) (u - z) * B (u - z) (c • u + y) = 0
    have Y := add_mem (Submodule.smul_mem _ c z1) y1
    --> Y : c • z + y ∈ Submodule.span ℝ ↑s
    rw [show c • u + y = c • (u-z) + (c • z + y) by module, (h.r F).add (S.smul_mem _ U) (e' Y), (h.r U).add (S.smul_mem _ U) (e' Y), w2 _ Y, z2 _ Y, (h.r F).smul _ U, (h.r U).smul _ U]
    --> ⊢ c * B (f - w) (u - z) + 0 - B (f - w) (u - z) / B (u - z) (u - z) * (c * B (u - z) (u - z) + 0) = 0
    by_cases k : B (u-z) (u-z) = 0
    --> k : B (u - z) (u - z) = 0
    · have := h.cs p F U; simp [k] at this; /-> this : B (f - w) (u - z) = 0 -/ simp [this]
    --> k : ¬B (u - z) (u - z) = 0
    · field_simp; /-> ⊢ (c * B (f - w) (u - z) + 0) * B (u - z) (u - z) - B (f - w) (u - z) * (c * B (u - z) (u - z) + 0) = 0 * B (u - z) (u - z) -/ ring
lemma LF.span (h : LF S l) {s : Set V} (e : Submodule.span ℝ s ≤ S) (z : ∀ v ∈ s, l v = 0) : ∀ v ∈ Submodule.span ℝ s, l v = 0 := by
  intro v hv
  --> v : V;  hv : v ∈ Submodule.span ℝ s
  induction hv using Submodule.span_induction with
  --> x : V;  a : x ∈ s  ⊢ l x = 0
  | mem x a => exact z x a
  --> ⊢ l 0 = 0
  | zero => exact h.zero
  --> x y : V;  a : x ∈ Submodule.span ℝ s;  b : y ∈ Submodule.span ℝ s;  c : l x = 0;  d : l y = 0
  --> ⊢ l (x + y) = 0
  | add x y a b c d => rw [h.add (e a) (e b), c, d, add_zero]
  --> t : ℝ;  x : V;  a : x ∈ Submodule.span ℝ s;  b : l x = 0  ⊢ l (t • x) = 0
  | smul t x a b => rw [h.smul _ (e a), b, mul_zero]
def mkS (P : V → Prop) (z : P 0) (a : ∀ {f g}, P f → P g → P (f + g)) (s : ∀ (c : ℝ) {f}, P f → P (c • f)) : Submodule ℝ V := ⟨⟨⟨{f | P f}, a⟩, z⟩, s⟩
end
lemma lc_ap {α : Type} (n c) (p : ℕ → α → ℝ) (x) : lc n c p x = ∑ i ∈ range n, c i * p i x := by simp [lc]
lemma lc_fun {α : Type} (n c) (p : ℕ → α → ℝ) : lc n c p = fun x => ∑ i ∈ range n, c i * p i x := funext (lc_ap n c p)
section
variable {α : Type} [MeasureSpace α] {f g : α → ℝ}
abbrev Sq (f : α → ℝ) := MemLp f 2 volume
def SqS : Submodule ℝ (α → ℝ) := mkS Sq MemLp.zero MemLp.add fun c _ h => h.const_smul c
def ip (f g : α → ℝ) : ℝ := ∫ x, f x * g x
lemma imul (a : Sq f) (b : Sq g) : Integrable fun x => f x * g x := a.integrable_mul b
lemma ipc (f g : α → ℝ) : ip f g = ip g f := ic fun _ => mul_comm _ _
lemma ip0 (f : α → ℝ) : 0 ≤ ip f f := integral_nonneg fun _ => mul_self_nonneg _
def wp (w f g : α → ℝ) : ℝ := ∫ x, w x * (f x * g x)
lemma wpF {S : Submodule ℝ (α → ℝ)} {w : α → ℝ} (h : ∀ f ∈ S, ∀ g ∈ S, Integrable fun x => w x * (f x * g x)) : SF S (wp w) :=
  .of (fun f g => ic fun _ => by ring) fun c => ⟨fun a b => by rw [wp, wp, wp, ← integral_add (h _ a _ c) (h _ b _ c)]; /-> ⊢ ∫ (x : α), w x * ((f✝ + g✝) x * g✝¹ x) = ∫ (a : α), w a * (f✝ a * g✝¹ a) + w a * (g✝ a * g✝¹ a) -/ exact ic fun _ => by simp only [Pi.add_apply]; /-> x✝ : α  ⊢ w x✝ * ((f✝ x✝ + g✝ x✝) * g✝¹ x✝) = w x✝ * (f✝ x✝ * g✝¹ x✝) + w x✝ * (g✝ x✝ * g✝¹ x✝) -/ ring,
   fun t _ _ => by rw [wp, wp, ← integral_const_mul]; /-> ⊢ ∫ (x : α), w x * ((t • x✝¹) x * g✝ x) = ∫ (a : α), t * (w a * (x✝¹ a * g✝ a)) -/ exact ic fun _ => by simp only [Pi.smul_apply, smul_eq_mul]; /-> x✝¹ : x✝² ∈ S;  x✝ : α  ⊢ w x✝ * (t * x✝² x✝ * g✝ x✝) = t * (w x✝ * (x✝² x✝ * g✝ x✝)) -/ ring⟩
lemma ipF : SF (SqS (α := α)) ip := by
  have := wpF (S := SqS (α := α)) (w := fun _ => 1) fun f a g b => by simpa using imul a b
  --> this : SF SqS (wp fun x => 1)
  unfold wp at this; simp only [one_mul] at this; /-> this : SF SqS fun f g => ∫ (x : α), f x * g x -/ exact this
lemma ipcs (a : Sq f) (b : Sq g) : ip f g ^ 2 ≤ ip f f * ip g g := ipF.cs (fun f _ => ip0 f) a b
lemma ipae {f' g' : α → ℝ} (a : f =ᵐ[volume] f') (b : g =ᵐ[volume] g') : ip f g = ip f' g' := integral_congr_ae (a.mul b)
structure LM {V : Type} [AddCommGroup V] [Module ℝ V] (S : Submodule ℝ V) (D : V → α → ℝ) : Prop where
  sq : ∀ {f}, f ∈ S → Sq (D f)
  add : ∀ {f g}, f ∈ S → g ∈ S → D (f + g) =ᵐ[volume] D f + D g
  smul : ∀ (c : ℝ) f, D (c • f) = c • D f
section
variable {V : Type} [AddCommGroup V] [Module ℝ V] {S : Submodule ℝ V} {D D' : V → α → ℝ}
lemma LM.lf (h : LM S D) (b : Sq g) : LF S fun f => ip (D f) g :=
  ⟨fun x y => by rw [ipae (h.add x y) .rfl, (ipF.l b).add (h.sq x) (h.sq y)], fun c _ x => by rw [h.smul, (ipF.l b).smul _ (h.sq x)]⟩
lemma LM.bf (h : LM S D) (h' : LM S D') : BF S fun f g => ip (D f) (D' g) := ⟨fun a => h.lf (h'.sq a), fun a => cg (h'.lf (h.sq a)) fun _ => ipc _ _⟩
lemma LM.sf (h : LM S D) : SF S fun f g => ip (D f) (D g) := ⟨h.bf h, fun _ _ => ipc _ _⟩
end
lemma LM.id {S : Submodule ℝ (α → ℝ)} (h : S ≤ SqS) : LM S fun f => f := ⟨fun a => h a, fun _ _ => .rfl, fun _ _ => rfl⟩
structure ON (n : ℕ) (p : ℕ → α → ℝ) : Prop where
  sq : ∀ i < n, p i ∈ SqS
  on : ∀ i < n, ∀ j < n, ip (p i) (p j) = dl i j
lemma ON.co {n} {p : ℕ → α → ℝ} (h : ON n p) (c) {j} (hj : j < n) : ip (lc n c p) (p j) = c j := by
  rw [(ipF.l (h.sq j hj)).lc c h.sq, sr fun i hi => by rw [h.on i hi j hj]]; /-> ⊢ ∑ i ∈ range n, c i * dl i j = c j -/ simp [dl, hj]
lemma ON.lcs {n} {p : ℕ → α → ℝ} (h : ON n p) (c d) : ip (lc n c p) (lc n d p) = ∑ i ∈ range n, c i * d i := by
  rw [ipF.lc c d h.sq h.sq, qfA h.on, qf_dl]
def rem (n : ℕ) (p : ℕ → α → ℝ) (f : α → ℝ) := f - lc n (fun i => ip f (p i)) p
lemma ON.rsq {n} {p : ℕ → α → ℝ} (h : ON n p) (a : Sq f) : Sq (rem n p f) := SqS.sub_mem a (lc_mem _ h.sq)
lemma ON.rem {n} {p : ℕ → α → ℝ} (h : ON n p) (a : Sq f) (b : Sq g) : ip (rem n p f) (rem n p g) = ip f g - ∑ i ∈ range n, ip f (p i) * ip g (p i) := by
  unfold _root_.rem
  --> ⊢ ip (f - lc n (fun i => ip f (p i)) p) (g - lc n (fun i => ip g (p i)) p) = …
  rw [ipF.subs a (lc_mem _ h.sq) b (lc_mem _ h.sq), h.lcs, ipc (lc _ _ _) g, (ipF.r a).lc _ h.sq, (ipF.r b).lc _ h.sq]; /-> ⊢ ip f g - ∑ i ∈ range n, ip g (p i) * ip f (p i) - … + ∑ i ∈ range n, ip f (p i) * ip g (p i) = ip f g - ∑ i ∈ range n, ip f (p i) * ip g (p i) -/ simp [mul_comm]
lemma ON.bessel {n} {p : ℕ → α → ℝ} (h : ON n p) (a : Sq f) : ∑ i ∈ range n, ip f (p i) * ip f (p i) ≤ ip f f := by
  have := ip0 (_root_.rem n p f); rw [h.rem a a] at this; /-> this : 0 ≤ ip f f - ∑ i ∈ range n, ip f (p i) * ip f (p i) -/ linarith
/-- integrable, with the given integral -/
structure HI (f : α → ℝ) (v : ℝ) : Prop where
  i : Integrable f
  e : ∫ x, f x = v
variable {u v : ℝ}
lemma HI.of (h : Integrable f) : HI f (∫ x, f x) := ⟨h, rfl⟩
lemma HI.ip (a : Sq f) (b : Sq g) : HI (fun x => f x * g x) (ip f g) := ⟨imul a b, rfl⟩
lemma HI.add (a : HI f u) (b : HI g v) : HI (fun x => f x + g x) (u + v) := ⟨a.i.add b.i, by rw [integral_add a.i b.i, a.e, b.e]⟩
lemma HI.sub (a : HI f u) (b : HI g v) : HI (fun x => f x - g x) (u - v) := ⟨a.i.sub b.i, by rw [integral_sub a.i b.i, a.e, b.e]⟩
lemma HI.mul (a : HI f u) (c : ℝ) : HI (fun x => c * f x) (c * u) := ⟨a.i.const_mul c, by rw [integral_const_mul, a.e]⟩
lemma HI.sum {ι} (s : Finset ι) {f : ι → α → ℝ} {v : ι → ℝ} (h : ∀ i ∈ s, HI (f i) (v i)) : HI (fun x => ∑ i ∈ s, f i x) (∑ i ∈ s, v i) :=
  ⟨integrable_finsetSum _ fun i a => (h i a).i, by rw [integral_finsetSum _ fun i a => (h i a).i]; exact sum_congr rfl fun i a => (h i a).e⟩
lemma HI.sr {n} {f : ℕ → α → ℝ} {v : ℕ → ℝ} (h : ∀ i < n, HI (f i) (v i)) : HI (fun x => ∑ i ∈ range n, f i x) (∑ i ∈ range n, v i) := .sum _ fun i a => h i (mem_range.1 a)
lemma HI.le (a : HI f u) (b : HI g v) (h : ∀ᵐ x, f x ≤ g x) : u ≤ v := a.e ▸ b.e ▸ integral_mono_ae a.i b.i h
lemma HI.ae (a : HI f u) (h : ∀ᵐ x, f x = g x) : HI g u := ⟨a.i.congr h, (integral_congr_ae h).symm.trans a.e⟩
lemma HI.cg (a : HI f u) (h : ∀ x, f x = g x) : HI g u := a.ae (.of_forall h)
lemma HI.val (a : HI f u) (h : u = v) : HI f v := h ▸ a
lemma HI.eq (a : HI f u) (b : HI g v) (h : ∀ᵐ x, f x = g x) : u = v := (a.ae h).e.symm.trans b.e
def tr (n : ℕ) (A : ℕ → ℕ → ℝ) (F G : ℕ → α → ℝ) := ∑ i ∈ range n, ∑ j ∈ range n, A i j * ip (F i) (G j)
lemma HI.qf {n} (A) {F G : ℕ → α → ℝ} (a : ∀ i < n, Sq (F i)) (b : ∀ i < n, Sq (G i)) : HI (fun x => qf n A (fun i => F i x) (fun i => G i x)) (tr n A F G) :=
  HI.sr fun i hi => HI.sr fun j hj => ((HI.ip (a i hi) (b j hj)).mul (A i j)).cg fun _ => by ring
lemma ip_lp (a : Sq f) (b : Sq g) : inner ℝ (a.toLp f) (b.toLp g) = ip f g := by
  rw [← ipae a.coeFn_toLp b.coeFn_toLp, L2.inner_def]; exact ic fun _ => by simp [mul_comm]
lemma sq_of (m : AEStronglyMeasurable f) (h : Integrable fun x => f x * f x) : Sq f := (memLp_two_iff_integrable_sq m).2 (by simpa [sq] using h)
lemma sq_bd (a : Sq f) (m : Measurable g) (C : ℝ) (h : ∀ x, |g x| ≤ C) : Sq fun x => g x * f x :=
  a.of_le_mul (c := C) (m.aestronglyMeasurable.mul a.1) (.of_forall fun x => by simp only [norm_mul]; gcongr; exact h x)
end
section
variable {E : Type} [NormedAddCommGroup E] [MeasurableSpace E] {f g : E → ℝ}
structure Dec (f : E → ℝ) : Prop where
  m : Measurable f
  b : ∃ C c : ℝ, 0 ≤ C ∧ 0 < c ∧ ∀ x, |f x| ≤ C * exp (-c * ‖x‖)
structure Tame (f : E → ℝ) : Prop where
  m : Measurable f
  b : ∀ c : ℝ, 0 < c → ∃ C, 0 ≤ C ∧ ∀ x, |f x| ≤ C * exp (c * ‖x‖)
lemma Tame.bd (m : Measurable f) (C : ℝ) (h : ∀ x, |f x| ≤ C) : Tame f := ⟨m, fun c _ =>
  have : 0 ≤ C := (abs_nonneg _).trans (h 0); ⟨C, this, fun x => (h x).trans (le_mul_of_one_le_right this (one_le_exp (by positivity)))⟩⟩
lemma Tame.const (a : ℝ) : Tame fun _ : E => a := .bd measurable_const _ fun _ => le_rfl
lemma Tame.add (a : Tame f) (b : Tame g) : Tame fun x => f x + g x := ⟨a.m.add b.m, fun c h => by
  --> ⊢ ∃ C, 0 ≤ C ∧ ∀ (x : E), |f x + g x| ≤ C * rexp (c * ‖x‖)
  obtain ⟨A, _, a⟩ := a.b c h; obtain ⟨B, _, b⟩ := b.b c h
  --> A : ℝ;  left✝¹ : 0 ≤ A;  a : ∀ (x : E), |f x| ≤ A * rexp (c * ‖x‖);  B : ℝ;  left✝ : 0 ≤ B
  --> b : ∀ (x : E), |g x| ≤ B * rexp (c * ‖x‖)
  exact ⟨A + B, by positivity, fun x => by linarith [abs_add_le (f x) (g x), a x, b x]⟩⟩
lemma Tame.mul (a : Tame f) (b : Tame g) : Tame fun x => f x * g x := ⟨a.m.mul b.m, fun c h => by
  --> ⊢ ∃ C, 0 ≤ C ∧ ∀ (x : E), |f x * g x| ≤ C * rexp (c * ‖x‖)
  obtain ⟨A, _, a⟩ := a.b _ (half_pos h); obtain ⟨B, _, b⟩ := b.b _ (half_pos h)
  --> A : ℝ;  left✝¹ : 0 ≤ A;  a : ∀ (x : E), |f x| ≤ A * rexp (c / 2 * ‖x‖);  B : ℝ;  left✝ : 0 ≤ B
  --> b : ∀ (x : E), |g x| ≤ B * rexp (c / 2 * ‖x‖)
  exact ⟨A * B, by positivity, fun x => by rw [abs_mul]; grw [a x, b x]; rw [mul_mul_mul_comm, ← exp_add]; apply le_of_eq; congr 2; /-> x : E  ⊢ c / 2 * ‖x‖ + c / 2 * ‖x‖ = c * ‖x‖ -/ ring⟩⟩
lemma Tame.sub (a : Tame f) (b : Tame g) : Tame fun x => f x - g x := cg (a.add ((Tame.const (-1)).mul b)) fun _ => by ring
lemma Tame.pow (a : Tame f) (n : ℕ) : Tame fun x => f x ^ n := by
  induction n with
  --> ⊢ Tame fun x => f x ^ 0
  | zero => simpa using Tame.const 1
  --> h : Tame fun x => f x ^ n  ⊢ Tame fun x => f x ^ (n + 1)
  | succ n h => simpa only [pow_succ] using h.mul a
lemma Tame.sum {ι} (s : Finset ι) {f : ι → E → ℝ} (h : ∀ i, Tame (f i)) : Tame fun x => ∑ i ∈ s, f i x := …  -- left out, as it's much like another proof
lemma Tame.lin (m : Measurable f) (h : ∀ x, |f x| ≤ ‖x‖) : Tame f := ⟨m, fun c hc => ⟨c⁻¹, by positivity, fun x => (h x).trans (by rw [le_inv_mul_iff₀ hc]; /-> ⊢ c * ‖x‖ ≤ rexp (c * ‖x‖) -/ linarith [add_one_le_exp (c * ‖x‖)])⟩⟩
lemma Tame.le (a : Tame f) (m : Measurable g) (h : ∀ x, |g x| ≤ f x) : Tame g := ⟨m, fun c hc => by
  --> ⊢ ∃ C, 0 ≤ C ∧ ∀ (x : E), |g x| ≤ C * rexp (c * ‖x‖)
  obtain ⟨A, z, a⟩ := a.b c hc; /-> A : ℝ;  z : 0 ≤ A;  a : ∀ (x : E), |f x| ≤ A * rexp (c * ‖x‖) -/ exact ⟨A, z, fun x => (h x).trans ((le_abs_self _).trans (a x))⟩⟩
lemma Dec.le (a : Dec f) (m : Measurable g) (h : ∀ x, |g x| ≤ |f x|) : Dec g := ⟨m, by
  --> ⊢ ∃ C c, 0 ≤ C ∧ 0 < c ∧ ∀ (x : E), |g x| ≤ C * rexp (-c * ‖x‖)
  obtain ⟨A, c, z, y, a⟩ := a.b; /-> A c : ℝ;  z : 0 ≤ A;  y : 0 < c;  a : ∀ (x : E), |f x| ≤ A * rexp (-c * ‖x‖) -/ exact ⟨A, c, z, y, fun x => (h x).trans (a x)⟩⟩
lemma Tame.dec (a : Tame f) (b : Dec g) : Dec fun x => f x * g x := ⟨a.m.mul b.m, by
  --> ⊢ ∃ C c, 0 ≤ C ∧ 0 < c ∧ ∀ (x : E), |f x * g x| ≤ C * rexp (-c * ‖x‖)
  obtain ⟨B, c, _, h, b⟩ := b.b; obtain ⟨A, _, a⟩ := a.b _ (half_pos h)
  --> B c : ℝ;  left✝¹ : 0 ≤ B;  h : 0 < c;  b : ∀ (x : E), |g x| ≤ B * rexp (-c * ‖x‖);  A : ℝ
  --> left✝ : 0 ≤ A;  a : ∀ (x : E), |f x| ≤ A * rexp (c / 2 * ‖x‖)
  exact ⟨A * B, c / 2, by positivity, half_pos h, fun x => by rw [abs_mul]; grw [a x, b x]; rw [mul_mul_mul_comm, ← exp_add]; apply le_of_eq; congr 2; /-> x : E  ⊢ c / 2 * ‖x‖ + -c * ‖x‖ = -(c / 2) * ‖x‖ -/ ring⟩⟩
lemma Dec.bd (a : Dec f) : ∃ C, ∀ x, |f x| ≤ C := by
  obtain ⟨A, c, z, y, a⟩ := a.b
  --> A c : ℝ;  z : 0 ≤ A;  y : 0 < c;  a : ∀ (x : E), |f x| ≤ A * rexp (-c * ‖x‖)
  exact ⟨A, fun x => (a x).trans (mul_le_of_le_one_right z (exp_le_one_iff.2 (by nlinarith [norm_nonneg x])))⟩
lemma Dec.tame (a : Dec f) : Tame f := let ⟨C, h⟩ := a.bd; .bd a.m C h
lemma Dec.mul (a : Dec f) (b : Dec g) : Dec fun x => f x * g x := a.tame.dec b
lemma Dec.cm (a : Dec f) (c : ℝ) : Dec fun x => c * f x := (Tame.const c).dec a
lemma Dec.add (a : Dec f) (b : Dec g) : Dec fun x => f x + g x := ⟨a.m.add b.m, by
  --> ⊢ ∃ C c, 0 ≤ C ∧ 0 < c ∧ ∀ (x : E), |f x + g x| ≤ C * rexp (-c * ‖x‖)
  obtain ⟨B, d, _, _, b⟩ := b.b; obtain ⟨A, c, _, _, a⟩ := a.b
  --> B d : ℝ;  left✝³ : 0 ≤ B;  left✝² : 0 < d;  b : ∀ (x : E), |g x| ≤ B * rexp (-d * ‖x‖);  A c : ℝ
  --> left✝¹ : 0 ≤ A;  left✝ : 0 < c;  a : ∀ (x : E), |f x| ≤ A * rexp (-c * ‖x‖)
  refine ⟨A + B, min c d, by positivity, by positivity, fun x => ?_⟩
  --> x : E  ⊢ |f x + g x| ≤ (A + B) * rexp (-min c d * ‖x‖)
  grw [abs_add_le, a x, b x, add_mul]; /-> ⊢ A * rexp (-c * ‖x‖) + B * rexp (-d * ‖x‖) ≤ A * rexp (-min c d * ‖x‖) + B * rexp (-min c d * ‖x‖) -/ gcongr <;> simp⟩
lemma Dec.zero : Dec fun _ : E => (0:ℝ) := ⟨measurable_const, 0, 1, by simp⟩
def DecS : Submodule ℝ (E → ℝ) := mkS Dec Dec.zero Dec.add fun c _ h => h.cm c
lemma Dec.comp {F : Type} [NormedAddCommGroup F] [MeasurableSpace F] (a : Dec f) {u : F → E} (m : Measurable u) (h : ∀ x, ‖x‖ ≤ ‖u x‖) : Dec fun x => f (u x) := ⟨a.m.comp m, by
  --> ⊢ ∃ C c, 0 ≤ C ∧ 0 < c ∧ ∀ (x : F), |f (u x)| ≤ C * rexp (-c * ‖x‖)
  obtain ⟨A, c, z, y, a⟩ := a.b; exact ⟨A, c, z, y, fun x => (a _).trans (by simp only [neg_mul]; gcongr; /-> A c : ℝ;  z : 0 ≤ A;  y : 0 < c;  a : ∀ (x : E), |f x| ≤ A * rexp (-c * ‖x‖);  x : F  ⊢ ‖x‖ ≤ ‖u x‖ -/ exact h x)⟩⟩
lemma Dec.prod {F : Type} [NormedAddCommGroup F] [MeasurableSpace F] {g : F → ℝ} (a : Dec f) (b : Dec g) : Dec fun x : E × F => f x.1 * g x.2 := ⟨(a.m.comp measurable_fst).mul (b.m.comp measurable_snd), by
  --> ⊢ ∃ C c, 0 ≤ C ∧ 0 < c ∧ ∀ (x : E × F), |f x.1 * g x.2| ≤ C * rexp (-c * ‖x‖)
  obtain ⟨B, d, _, _, b⟩ := b.b; obtain ⟨A, c, _, _, a⟩ := a.b
  --> B d : ℝ;  left✝³ : 0 ≤ B;  left✝² : 0 < d;  b : ∀ (x : F), |g x| ≤ B * rexp (-d * ‖x‖);  A c : ℝ
  --> left✝¹ : 0 ≤ A;  left✝ : 0 < c;  a : ∀ (x : E), |f x| ≤ A * rexp (-c * ‖x‖)
  refine ⟨A * B, min c d, by positivity, by positivity, fun x => ?_⟩
  --> x : E × F  ⊢ |f x.1 * g x.2| ≤ A * B * rexp (-min c d * ‖x‖)
  rw [abs_mul]; grw [a, b]; rw [mul_mul_mul_comm, ← exp_add, Prod.norm_def]; gcongr _ * exp ?_
  --> ⊢ -c * ‖x.1‖ + -d * ‖x.2‖ ≤ -min c d * max ‖x.1‖ ‖x.2‖
  have := min_le_left c d; have := min_le_right c d; have := norm_nonneg x.1; have := norm_nonneg x.2
  --> this✝² : min c d ≤ c;  this✝¹ : min c d ≤ d;  this✝ : 0 ≤ ‖x.1‖;  this : 0 ≤ ‖x.2‖
  rcases max_choice ‖x.1‖ ‖x.2‖ with h | h <;> rw [h] <;> nlinarith⟩
variable [BorelSpace E]
lemma Tame.norm : Tame fun x : E => ‖x‖ := .lin measurable_norm (by simp)
lemma Dec.exp {c : ℝ} (h : 0 < c) : Dec fun x : E => exp (-c * ‖x‖) := ⟨by fun_prop, 1, c, by simp [h]⟩
lemma Dec.cpt (c : Continuous f) (h : HasCompactSupport f) : Dec f := by
  obtain ⟨C, b⟩ := (h.mul_right (f' := fun x => Real.exp ‖x‖)).exists_bound_of_continuous (by fun_prop)
  --> C : ℝ;  b : ∀ (x : E), ‖(f * fun x => rexp ‖x‖) x‖ ≤ C
  refine cg ((Tame.bd (f := fun x => f x * Real.exp ‖x‖) (by fun_prop) C b).dec (Dec.exp one_pos)) fun x => by simp [mul_assoc, ← exp_add]
lemma Dec.int [NormedSpace ℝ E] [FiniteDimensional ℝ E] {μ : Measure E} [μ.IsAddHaarMeasure] (a : Dec f) : Integrable f μ := by
  obtain ⟨C, h⟩ := ((((Tame.const 1).add Tame.norm).pow (Module.finrank ℝ E + 1)).dec a).bd
  --> C : ℝ;  h : ∀ (x : E), |(1 + ‖x‖) ^ (Module.finrank ℝ E + 1) * f x| ≤ C
  refine ((integrable_one_add_norm (μ := μ) (r := (Module.finrank ℝ E + 1 : ℕ)) (by simp)).const_mul C).mono' a.m.aestronglyMeasurable (.of_forall fun x => ?_)
  --> x : E  ⊢ ‖f x‖ ≤ C * (1 + ‖x‖) ^ (-↑(Module.finrank ℝ E + 1))
  have := h x
  --> this : |(1 + ‖x‖) ^ (Module.finrank ℝ E + 1) * f x| ≤ C
  rw [abs_mul, abs_of_pos (by positivity)] at this
  --> this : (1 + ‖x‖) ^ (Module.finrank ℝ E + 1) * |f x| ≤ C
  rwa [rpow_neg (by positivity), rpow_natCast, le_mul_inv_iff₀' (by positivity)]
end
lemma Dec.sq {E : Type} [NormedAddCommGroup E] [MeasureSpace E] [BorelSpace E] [NormedSpace ℝ E] [FiniteDimensional ℝ E] [(volume : Measure E).IsAddHaarMeasure] {f : E → ℝ} (a : Dec f) : Sq f := sq_of a.m.aestronglyMeasurable (a.mul a).int
notation "F1" => Space → ℝ
abbrev S2 := Space × Space
instance haarS2 : (volume : Measure S2).IsAddHaarMeasure := Measure.prod.instIsAddHaarMeasure _ _
lemma sq_ball {c : ℝ} (h : 0 < c) : Sq fun x : Space => ‖x‖⁻¹ * exp (-c * ‖x‖) := by
  refine sq_of (Measurable.aestronglyMeasurable (by fun_prop)) ?_
  --> ⊢ Integrable (fun x => ‖x‖⁻¹ * rexp (-c * ‖x‖) * (‖x‖⁻¹ * rexp (-c * ‖x‖))) volume
  rw [integrable_fun_norm_addHaar volume (f := fun r => r⁻¹ * exp (-c * r) * (r⁻¹ * exp (-c * r)))]
  --> ⊢ IntegrableOn (fun y => y ^ (Module.finrank ℝ Space - 1) • (y⁻¹ * rexp (-c * y) * (y⁻¹ * rexp (-c * y)))) (Set.Ioi 0) volume
  refine (exp_neg_integrableOn_Ioi 0 (add_pos h h)).congr_fun (fun r (hr : 0 < r) => ?_) measurableSet_Ioi
  --> r : ℝ;  hr : 0 < r
  --> ⊢ (fun x => rexp (-(c + c) * x)) r = r ^ (Module.finrank ℝ Space - 1) • (r⁻¹ * rexp (-c * r) * (r⁻¹ * rexp (-c * r)))
  simp [add_mul, exp_add]; /-> ⊢ rexp (-(c * r)) * rexp (-(c * r)) = r ^ 2 * (r⁻¹ * rexp (-(c * r)) * (r⁻¹ * rexp (-(c * r)))) -/ field_simp
lemma Dec.sing {f : F1} (h : Dec f) : Sq fun x => ‖x‖⁻¹ * f x := by
  obtain ⟨A, c, z, y, a⟩ := h.b
  --> A c : ℝ;  z : 0 ≤ A;  y : 0 < c;  a : ∀ (x : Space), |f x| ≤ A * rexp (-c * ‖x‖)
  refine (sq_ball y).of_le_mul (c := A) (measurable_norm.inv.mul h.m).aestronglyMeasurable (.of_forall fun x => ?_)
  --> x : Space  ⊢ ‖‖x‖⁻¹ * f x‖ ≤ A * ‖‖x‖⁻¹ * rexp (-c * ‖x‖)‖
  simp only [norm_mul, norm_eq_abs, abs_exp]; grw [a x]; /-> ⊢ |‖x‖⁻¹| * (A * rexp (-c * ‖x‖)) ≤ A * (|‖x‖⁻¹| * rexp (-c * ‖x‖)) -/ linarith
lemma Dec.shift {f : F1} (h : Dec f) (v : Space) : Dec fun x => f (x + v) := ⟨h.m.comp (by fun_prop), by
  --> ⊢ ∃ C c, 0 ≤ C ∧ 0 < c ∧ ∀ (x : Space), |f (x + v)| ≤ C * rexp (-c * ‖x‖)
  obtain ⟨A, c, z, y, a⟩ := h.b
  --> A c : ℝ;  z : 0 ≤ A;  y : 0 < c;  a : ∀ (x : Space), |f x| ≤ A * rexp (-c * ‖x‖)
  refine ⟨A * Real.exp (c * ‖v‖), c, by positivity, y, fun x => (a _).trans ?_⟩
  --> x : Space  ⊢ A * rexp (-c * ‖x + v‖) ≤ A * rexp (c * ‖v‖) * rexp (-c * ‖x‖)
  rw [mul_assoc, ← exp_add]; gcongr _ * Real.exp ?_; /-> ⊢ -c * ‖x + v‖ ≤ c * ‖v‖ + -c * ‖x‖ -/ nlinarith [norm_le_add_norm_add x v]⟩
lemma Dec.singA {f : F1} (h : Dec f) (v : Space) : Sq fun x => ‖x - v‖⁻¹ * f x := by
  simpa [Function.comp_def] using (h.shift v).sing.comp_measurePreserving (measurePreserving_sub_right volume v)
lemma Dec.coul {E : Type} [NormedAddCommGroup E] [MeasureSpace E] [BorelSpace E] [NormedSpace ℝ E] [FiniteDimensional ℝ E] [(volume : Measure E).IsAddHaarMeasure] {f : E × Space → ℝ} (h : Dec f) {u : E → Space} (m : Measurable u) (b : ∀ x, ‖u x‖ ≤ ‖x‖) : Integrable fun z : E × Space => ‖z.2 - u z.1‖⁻¹ * f z := by
  obtain ⟨A, c, z, y, a⟩ := h.b
  --> A c : ℝ;  z : 0 ≤ A;  y : 0 < c;  a : ∀ (x : E × Space), |f x| ≤ A * rexp (-c * ‖x‖)
  have c4 : 0 < c / 4 := by positivity
  have I : Integrable (fun z : E × Space => (A * Real.exp (-(c/4) * ‖z.1‖)) * (‖z.2‖⁻¹ * Real.exp (-(c/8) * ‖z.2‖) * Real.exp (-(c/8) * ‖z.2‖))) (volume.prod volume) :=
    ((Dec.exp c4).cm A).int.mul_prod (imul (sq_ball (by positivity)) (Dec.exp (by positivity)).sq)
  have M := (MeasurePreserving.id (volume : Measure E)).skew_product (g := fun x (y : Space) => y - u x) (by fun_prop) (.of_forall fun x => (measurePreserving_sub_right volume (u x)).map_eq)
  --> M : MeasurePreserving (fun p => (id p.1, p.2 - u p.1)) (volume.prod volume) (volume.prod volume)
  refine (M.integrable_comp_of_integrable I).mono' (Measurable.mul (by fun_prop) h.m).aestronglyMeasurable (.of_forall fun x => ?_)
  --> x : E × Space
  --> ⊢ ‖‖x.2 - u x.1‖⁻¹ * f x‖ ≤ ((fun z => A * rexp (-(c / 4) * ‖z.1‖) * (‖z.2‖⁻¹ * rexp (-(c / 8) * ‖z.2‖) * rexp (-(c / 8) * ‖z.2‖))) ∘ fun p => (id p.1, p.2 - u p.1)) x
  simp only [norm_mul, norm_inv, norm_norm, Function.comp, id]; rw [norm_eq_abs]; grw [a x]
  --> ⊢ ‖x.2 - u x.1‖⁻¹ * (A * rexp (-c * ‖x‖)) ≤ A * rexp (-(c / 4) * ‖x.1‖) * (‖x.2 - u x.1‖⁻¹ * rexp (-(c / 8) * ‖x.2 - u x.1‖) * rexp (-(c / 8) * ‖x.2 - u x.1‖))
  have : Real.exp (-c * ‖x‖) ≤ Real.exp (-(c/4) * ‖x.1‖) * Real.exp (-(c/8) * ‖x.2 - u x.1‖) * Real.exp (-(c/8) * ‖x.2 - u x.1‖) := by
    simp only [← exp_add, exp_le_exp]; /-> ⊢ -c * ‖x‖ ≤ -(c / 4) * ‖x.1‖ + -(c / 8) * ‖x.2 - u x.1‖ + -(c / 8) * ‖x.2 - u x.1‖ -/ nlinarith [norm_sub_le x.2 (u x.1), b x.1, norm_fst_le x, norm_snd_le x, norm_nonneg x]
  grw [this]; /-> ⊢ ‖x.2 - u x.1‖⁻¹ * (A * (rexp (-(c / 4) * ‖x.1‖) * rexp (-(c / 8) * ‖x.2 - u x.1‖) * rexp (-(c / 8) * ‖x.2 - u x.1‖))) ≤ … -/ linarith
def ee (k : Fin 3) : Space := EuclideanSpace.single k 1
lemma ee_ap (k j) : ee k j = if j = k then 1 else 0 := by simp [ee]
lemma nsq (x : Space) : ‖x‖ ^ 2 = x 0 ^ 2 + x 1 ^ 2 + x 2 ^ 2 := by simp [EuclideanSpace.norm_sq_eq, Fin.sum_univ_three]
lemma inn (x y : Space) : inner ℝ x y = x 0 * y 0 + x 1 * y 1 + x 2 * y 2 := by simp [PiLp.inner_apply, Fin.sum_univ_three, mul_comm]
lemma cle (x : Space) (k) : |x k| ≤ ‖x‖ := PiLp.norm_apply_le x k
lemma Tame.co (k) : Tame fun x : Space => x k := .lin (by fun_prop) fun x => cle x k
def D (k : Fin 3) (f : F1) : F1 := fun x => fderiv ℝ f x (ee k)
def Gr (f : F1) (G : Fin 3 → F1) (x : Space) := DifferentiableAt ℝ f x ∧ ∀ k, D k f x = G k x
lemma cof {P : Space → Prop} (h : ∀ᶠ x in cofinite, P x) : ∀ᵐ x, P x := (eventually_cofinite.1 h).measure_zero _
lemma ne0 (a : Space) : ∀ᶠ x in cofinite, x ≠ a := eventually_cofinite_ne a
section
variable {f g : F1} {F G : Fin 3 → F1} {x : Space}
lemma Gr.of {L : Space →L[ℝ] ℝ} (h : HasFDerivAt f L x) (e : ∀ k, L (ee k) = G k x) : Gr f G x := ⟨h.differentiableAt, fun k => by rw [D, h.fderiv, e]⟩
lemma Gr.cg (a : Gr f F x) (e : ∀ k, F k x = G k x) : Gr f G x := ⟨a.1, fun k => (a.2 k).trans (e k)⟩
lemma Gr.self (h : DifferentiableAt ℝ f x) : Gr f (fun k => D k f) x := ⟨h, fun _ => rfl⟩
lemma Gr.const (c : ℝ) : Gr (fun _ => c) (fun _ _ => 0) x := .of (hasFDerivAt_const _ _) (by simp)
lemma Gr.co (j) : Gr (fun x => x j) (fun k _ => if j = k then 1 else 0) x := .of (EuclideanSpace.proj j : Space →L[ℝ] ℝ).hasFDerivAt (by simp [ee])
lemma Gr.add (a : Gr f F x) (b : Gr g G x) : Gr (fun x => f x + g x) (fun k x => F k x + G k x) x := .of (a.1.hasFDerivAt.add b.1.hasFDerivAt) fun k => by simp [← a.2, ← b.2, D]
lemma Gr.sub (a : Gr f F x) (b : Gr g G x) : Gr (fun x => f x - g x) (fun k x => F k x - G k x) x := .of (a.1.hasFDerivAt.sub b.1.hasFDerivAt) fun k => by simp [← a.2, ← b.2, D]
lemma Gr.mul (a : Gr f F x) (b : Gr g G x) : Gr (fun x => f x * g x) (fun k x => F k x * g x + f x * G k x) x := .of (a.1.hasFDerivAt.mul b.1.hasFDerivAt) fun k => by simp [← a.2, ← b.2, D]; /-> ⊢ f x * (fderiv ℝ g x) (ee k) + g x * (fderiv ℝ f x) (ee k) = (fderiv ℝ f x) (ee k) * g x + f x * (fderiv ℝ g x) (ee k) -/ ring
lemma Gr.cm (a : Gr f F x) (c : ℝ) : Gr (fun x => c * f x) (fun k x => c * F k x) x := ((Gr.const c).mul a).cg (by simp)
lemma Gr.comp (a : Gr f F x) {u : ℝ → ℝ} (u' : ℝ → ℝ) (h : HasDerivAt u (u' (f x)) (f x)) : Gr (fun x => u (f x)) (fun k x => u' (f x) * F k x) x := .of (h.comp_hasFDerivAt x a.1.hasFDerivAt) fun k => by simp [← a.2, D]
lemma Gr.pow (a : Gr f F x) (n : ℕ) : Gr (fun x => f x ^ n) (fun k x => n * f x ^ (n-1) * F k x) x := a.comp (fun t => n * t ^ (n-1)) (hasDerivAt_pow _ _)
lemma Gr.sum {ι} (s : Finset ι) {f : ι → F1} {F : ι → Fin 3 → F1} (h : ∀ i ∈ s, Gr (f i) (F i) x) : Gr (fun x => ∑ i ∈ s, f i x) (fun k x => ∑ i ∈ s, F i k x) x :=
  .of (HasFDerivAt.fun_sum fun i hi => (h i hi).1.hasFDerivAt) fun k => by simpa using! sum_congr rfl fun i hi => (h i hi).2 k
def un (a : Space) (k : Fin 3) : F1 := fun x => ‖x - a‖⁻¹ * (x k - a k)
lemma Gr.nsq (a : Space) : Gr (fun x => ‖x - a‖ ^ 2) (fun k x => 2 * (x k - a k)) x := .of ((hasFDerivAt_id x).sub_const a).norm_sq fun k => by simp [ee, EuclideanSpace.inner_single_right]
lemma Gr.dist {a} (h : x ≠ a) : Gr (fun x => ‖x - a‖) (un a) x := by
  have := (Gr.nsq (x := x) a).comp (fun t => 1 / (2 * √t)) (hasDerivAt_sqrt (by simpa [sub_eq_zero]))
  --> this : Gr (fun x => √(‖x - a‖ ^ 2)) (fun k x => 1 / (2 * √(‖x - a‖ ^ 2)) * (2 * (x.ofLp k - a.ofLp k))) x
  simp only [sqrt_sq (norm_nonneg _)] at this; /-> this : Gr (fun x => ‖x - a‖) (fun k x => 1 / (2 * ‖x - a‖) * (2 * (x.ofLp k - a.ofLp k))) x -/ exact this.cg fun k => by unfold un; /-> k : Fin 3  ⊢ 1 / (2 * ‖x - a‖) * (2 * (x.ofLp k - a.ofLp k)) = ‖x - a‖⁻¹ * (x.ofLp k - a.ofLp k) -/ ring
lemma Gr.norm (h : x ≠ 0) : Gr (fun x => ‖x‖) (un 0) x := by simpa using Gr.dist h
lemma Gr.un {a} (h : x ≠ a) (j) : Gr (un a j) (fun k x => ‖x - a‖⁻¹ * ((if j = k then 1 else 0) - un a j x * un a k x)) x :=
  (((Gr.dist h).comp (fun t => -(t^2)⁻¹) (hasDerivAt_inv (by simpa [sub_eq_zero]))).mul ((Gr.co j).sub (.const (a j)))).cg fun k => by simp only [_root_.un]; /-> ⊢ -(‖x - a‖ ^ 2)⁻¹ * (‖x - a‖⁻¹ * (x.ofLp k - a.ofLp k)) * (x.ofLp j - a.ofLp j) + ‖x - a‖⁻¹ * ((if j = k then 1 else 0) - 0) = ‖x - a‖⁻¹ * ((if j = k then 1 else 0) - ‖x - a‖⁻¹ * (x.ofLp j - a.ofLp j) * (‖x - a‖⁻¹ * (x.ofLp k - a.ofLp k))) -/ ring
lemma un_le (a k x) : |un a k x| ≤ 1 := by
  rw [un, abs_mul, abs_inv, abs_norm]; /-> ⊢ ‖x - a‖⁻¹ * |x.ofLp k - a.ofLp k| ≤ 1 -/ exact inv_mul_le_one_of_le₀ (cle (x - a) k) (norm_nonneg _)
lemma Tame.un (a k) : Tame (un a k) := .bd (by unfold _root_.un; fun_prop) 1 (un_le a k)
lemma Tame.dist (a : Space) : Tame fun x => ‖x - a‖ := (Tame.norm.add (.const ‖a‖)).le (by fun_prop) fun x => by simpa using norm_sub_le x a
lemma un_sq {a} (h : x ≠ a) : un a 0 x ^ 2 + un a 1 x ^ 2 + un a 2 x ^ 2 = 1 := by
  have : ‖x - a‖ ≠ 0 := by simpa [sub_eq_zero]
  unfold un; field_simp; rw [nsq]; /-> ⊢ (x.ofLp 0 - a.ofLp 0) ^ 2 + (x.ofLp 1 - a.ofLp 1) ^ 2 + (x.ofLp 2 - a.ofLp 2) ^ 2 = (x - a).ofLp 0 ^ 2 + (x - a).ofLp 1 ^ 2 + (x - a).ofLp 2 ^ 2 -/ rfl
lemma int_D (k) (h : ∀ᶠ x in cofinite, Gr f F x) (a : Integrable f) (b : Integrable (F k)) : ∫ x, F k x = 0 := by
  let e := (MeasurableEquiv.piFinSuccAbove (fun _ : Fin 3 => ℝ) k).symm.trans (MeasurableEquiv.toLp 2 (Fin 3 → ℝ))
  have M : MeasurePreserving e (volume.prod volume) volume := (PiLp.volume_preserving_toLp _).comp (volume_preserving_piFinSuccAbove (fun _ : Fin 3 => ℝ) k).symm
  have a' := M.integrable_comp_of_integrable a; have b' := M.integrable_comp_of_integrable b
  --> a' : Integrable (f ∘ ⇑e) (volume.prod volume);  b' : Integrable (F k ∘ ⇑e) (volume.prod volume)
  rw [← M.integral_comp']; refine (integral_prod_symm _ b').trans (integral_eq_zero_of_ae ?_)
  --> ⊢ (fun y => ∫ (x : ℝ), (F k ∘ ⇑e) (x, y)) =ᵐ[volume] 0
  filter_upwards [a'.prod_left_ae, b'.prod_left_ae, ((eventually_cofinite.1 h).image fun x => (e.symm x).2).countable.ae_notMem volume] with y a b c
  --> y : Fin 2 → ℝ;  a : Integrable (fun x => (f ∘ ⇑e) (x, y)) volume
  --> b : Integrable (fun x => (F k ∘ ⇑e) (x, y)) volume
  --> c : y ∉ (fun x => (e.symm x).2) '' {x | ¬Gr f F x}  ⊢ ∫ (x : ℝ), (F k ∘ ⇑e) (x, y) = 0 y
  refine integral_eq_zero_of_hasDerivAt_of_integrable (fun t => ?_) b a
  --> t : ℝ  ⊢ HasDerivAt (fun x => (f ∘ ⇑e) (x, y)) ((F k ∘ ⇑e) (t, y)) t
  have g : Gr f F (e (t, y)) := by by_contra n; /-> n : ¬Gr f F (e (t, y))  ⊢ False -/ exact c ⟨_, n, by simp⟩
  have : (fun t => e (t, y)) = fun t => t • ee k + e (0, y) := by
    ext t j; /-> g : Gr f F (e (t✝, y));  j : Fin 3  ⊢ (e (t, y)).ofLp j = (t • ee k + e (0, y)).ofLp j -/ induction j using Fin.succAboveCases k <;> simp [e, ee, Fin.insertNthEquiv]
  have d : HasDerivAt (fun t => e (t, y)) (ee k) t := by rw [this]; /-> ⊢ HasDerivAt (fun t => t • ee k + e (0, y)) (ee k) t -/ simpa using ((hasDerivAt_id t).smul_const (ee k))
  exact (g.1.hasFDerivAt.comp_hasDerivAt t d).congr_deriv (g.2 k)
structure H1 (f : F1) : Prop where
  dec : Dec f
  d : ∀ᶠ x in cofinite, DifferentiableAt ℝ f x
  sq : ∀ k, Sq (D k f)
lemma H1.of (a : Dec f) (h : ∀ᶠ x in cofinite, Gr f F x) (s : ∀ k, Sq (F k)) : H1 f := ⟨a, h.mono fun _ h => h.1, fun k => (s k).ae_eq (cof (h.mono fun _ h => (h.2 k).symm))⟩
lemma H1.gr (a : H1 f) : ∀ᶠ x in cofinite, Gr f (fun k => D k f) x := a.d.mono fun _ => .self
lemma H1.ibp (a : H1 f) (h : ∀ᶠ x in cofinite, Gr g G x) (k) (b : Sq g) (c : Sq (G k)) : ip (D k f) g = - ip f (G k) := by
  have I := (HI.ip (a.sq k) b).add (.ip a.dec.sq c)
  --> I : HI (fun x => D k f x * g x + f x * G k x) (ip (D k f) g + ip f (G k))
  have := int_D k ((a.gr.and h).mono fun _ h => h.1.mul h.2) (imul a.dec.sq b) I.i
  --> this : ∫ (x : Space), D k f x * g x + f x * G k x = 0
  linarith [I.e]
def H1S : Submodule ℝ F1 := mkS H1 (.of Dec.zero (.of_forall fun _ => .const 0) fun _ => MemLp.zero)
  (fun a b => .of (a.dec.add b.dec) ((a.gr.and b.gr).mono fun _ h => h.1.add h.2) fun k => (a.sq k).add (b.sq k))
  fun c _ a => .of (a.dec.cm c) (a.gr.mono fun _ h => h.cm c) fun k => (a.sq k).const_mul c
lemma H1le : H1S ≤ SqS := fun _ h => (H1.dec h).sq
lemma DM (k) : LM H1S (D k) := ⟨fun a => H1.sq a k, fun a b => cof (((H1.gr a).and (H1.gr b)).mono fun _ h => (h.1.add h.2).2 k), fun c f => by ext x; /-> x : Space  ⊢ D k (c • f) x = (c • D k f) x -/ simp [D, fderiv_const_smul_field]⟩
def kin (f g : F1) := ∑ k, ip (D k f) (D k g)
def nuc : F1 → F1 → ℝ := wp fun x => ‖x‖⁻¹
lemma nucI (a : Dec f) (b : Sq g) : HI (fun x => ‖x‖⁻¹ * (f x * g x)) (nuc f g) := .of (by simpa only [mul_assoc] using imul a.sing b)
lemma kinF : SF H1S kin := .sums _ fun k _ => (DM k).sf
lemma nucF : SF H1S nuc := wpF fun _ a _ b => (nucI (H1.dec a) (H1le b)).i
def hf (ε : ℝ) (f g : F1) := 1/2 * kin f g - 26 * nuc f g - ε * ip f g
lemma hfF (ε) : SF H1S (hf ε) := ((kinF.times _).minus nucF _).minus (ipF.mono H1le) _
def WL (w g : F1) := H1 w ∧ ∀ f, H1 f → HI (fun x => f x * g x) (kin f w)
lemma WL.of {G2 : Fin 3 → Fin 3 → F1} (a : Dec f) (h : ∀ᶠ x in cofinite, Gr f F x ∧ ∀ k, Gr (F k) (G2 k) x) (s : ∀ k, Sq (F k)) (t : ∀ k, Sq (G2 k k)) (e : ∀ᶠ x in cofinite, g x = -∑ k, G2 k k x) : WL f g := by
  refine ⟨.of a (h.mono fun _ h => h.1) s, fun u hu => ?_⟩
  --> u : Space → ℝ;  hu : H1 u  ⊢ HI (fun x => u x * g x) (kin u f)
  refine ((HI.sum univ fun k _ => (HI.ip hu.dec.sq (t k)).mul (-1)).ae (cof (e.mono fun x e => by simp [e, mul_sum]))).val (sc fun k => ?_)
  --> k : Fin 3  ⊢ -1 * ip u (G2 k k) = ip (D k u) (D k f)
  rw [neg_one_mul, ← hu.ibp (h.mono fun _ h => h.2 k) k (s k) (t k)]
  --> ⊢ ip (D k u) (F k) = ip (D k u) (D k f)
  exact ipae .rfl (cof (h.mono fun _ h => (h.1.2 k).symm))
lemma WL.hf (h : WL f g) (ε) {u} (a : H1 u) : HI (fun x => u x * (g x / 2 - (26 * ‖x‖⁻¹ + ε) * f x)) (hf ε u f) :=
  ((((h.2 u a).mul _).sub ((nucI a.dec h.1.dec.sq).mul _)).sub ((HI.ip a.dec.sq h.1.dec.sq).mul _)).cg fun _ => by ring
end
macro "tame" : tactic => `(tactic| repeat' with_reducible first | assumption | exact Tame.const _ | exact Tame.un _ _ | exact Tame.norm | exact Tame.dist _ | exact Tame.co _ | apply Tame.add | apply Tame.sub | apply Tame.mul | apply Tame.pow | refine Tame.sum _ fun _ => ?_)
end
end FileA
section FileB
open MeasureTheory Finset Filter Topology Real
noncomputable section
def mo (a b c : ℕ) : F1 := fun x => x 0 ^ a * x 1 ^ b * x 2 ^ c
lemma mo_mul (a b c d e f x) : mo a b c x * mo d e f x = mo (a+d) (b+e) (c+f) x := by unfold mo; ring
lemma mo_smul (a b c) (t : ℝ) (x) : mo a b c (t • x) = t ^ (a+b+c) * mo a b c x := by simp [mo]; ring
lemma Tame.mo (a b c) : Tame (mo a b c) := by unfold _root_.mo; /-> ⊢ Tame fun x => x.ofLp 0 ^ a * x.ofLp 1 ^ b * x.ofLp 2 ^ c -/ tame
@[fun_prop] lemma mo_c (a b c) : Continuous (mo a b c) := by unfold mo; fun_prop
def Pol (d : ℕ) : Submodule ℝ F1 := .span ℝ {f | ∃ a b c, a + b + c ≤ d ∧ f = mo a b c}
lemma Pol.mo {a b c d} (h : a + b + c ≤ d) : mo a b c ∈ Pol d := Submodule.subset_span ⟨a, b, c, h, rfl⟩
lemma Pol.le {d} {S : Submodule ℝ F1} (h : ∀ a b c, a + b + c ≤ d → _root_.mo a b c ∈ S) : Pol d ≤ S := Submodule.span_le.2 fun _ ⟨a, b, c, k, e⟩ => e ▸ h a b c k
lemma Pol.mono {d e} (h : d ≤ e) : Pol d ≤ Pol e := Pol.le fun _ _ _ k => Pol.mo (k.trans h)
lemma mcg {α} {S : Submodule ℝ (α → ℝ)} {f g} (h : f ∈ S) (e : ∀ x, f x = g x) : g ∈ S := funext e ▸ h
lemma Pol.mul {d e f g} (a : f ∈ Pol d) (b : g ∈ Pol e) : f * g ∈ Pol (d + e) := by
  have := Submodule.mul_mem_mul a b
  rw [Pol, Pol, Submodule.span_mul_span] at this
  refine Submodule.span_le.2 ?_ this
  rintro _ ⟨_, ⟨a, b, c, h, rfl⟩, _, ⟨i, j, k, l, rfl⟩, rfl⟩
  exact mcg (Pol.mo (by omega)) fun x => (mo_mul a b c i j k x).symm
lemma Pol.lin (t : Space) (n) : (fun x => inner ℝ t x ^ n) ∈ Pol n := by
  induction n with
  --> ⊢ (fun x => inner ℝ t x ^ 0) ∈ Pol 0
  | zero => exact mcg (Pol.mo (a := 0) (b := 0) (c := 0) le_rfl) (by simp [_root_.mo])
  | succ n h =>
    --> h : (fun x => inner ℝ t x ^ n) ∈ Pol n  ⊢ (fun x => inner ℝ t x ^ (n + 1)) ∈ Pol (n + 1)
    refine Pol.mul h (mcg (add_mem (add_mem ((Pol 1).smul_mem (t 0) (@Pol.mo 1 0 0 1 le_rfl)) ((Pol 1).smul_mem (t 1) (@Pol.mo 0 1 0 1 le_rfl))) ((Pol 1).smul_mem (t 2) (@Pol.mo 0 0 1 1 le_rfl))) fun x => ?_)
    --> x : Space
    --> ⊢ (t.ofLp 0 • _root_.mo 1 0 0 + t.ofLp 1 • _root_.mo 0 1 0 + t.ofLp 2 • _root_.mo 0 0 1) x = inner ℝ t x
    simp [_root_.mo, inn]
lemma Pol.tame {d f} (h : f ∈ Pol d) : Tame f := Pol.le (S := mkS Tame (.const 0) .add fun c _ h => (Tame.const c).mul h) (fun a b c _ => Tame.mo a b c) h
lemma Pol.smooth {d f} (h : f ∈ Pol d) : ContDiff ℝ (⊤:ℕ∞) f := Pol.le (S := mkS (ContDiff ℝ (⊤:ℕ∞)) contDiff_const .add fun c _ h => h.const_smul c) (fun a b c _ => by show ContDiff ℝ (⊤:ℕ∞) (_root_.mo a b c); unfold _root_.mo; fun_prop) h
open FourierTransform in
lemma moments0 {g : F1} {k : ℝ} (hk : 0 < k) (I : ∀ f, Dec f → Integrable fun x => g x * f x) (z : ∀ (t : Space) n, ∫ x, g x * (inner ℝ t x ^ (n:ℕ) * exp (-k * ‖x‖)) = 0) : g =ᵐ[volume] 0 := by
  let h : Space → ℂ := fun x => (g x * exp (-k * ‖x‖) : ℝ)
  have hi : Integrable h := (I _ (.exp hk)).ofReal
  have A (t : Space) (ht : ‖t‖ ≤ k / 2) (m : ℕ) : ∀ n : ℕ, ∫ x, h x * ((inner ℝ t x : ℝ) ^ n * Complex.exp ((inner ℝ t x : ℝ) * Complex.I) ^ m) = 0 := by
    induction m with
    --> ⊢ ∀ (n : ℕ), ∫ (x : Space), h x * (↑(inner ℝ t x) ^ n * Complex.exp (↑(inner ℝ t x) * Complex.I) ^ 0) = 0
    | zero => intro n; rw [← Complex.ofReal_zero, ← z t n, ← integral_complex_ofReal]; congr 1; ext x; simp [h]; /-> n : ℕ;  x : Space  ⊢ ↑(g x) * Complex.exp (-(↑k * ↑‖x‖)) * ↑(inner ℝ t x) ^ n = ↑(g x) * (↑(inner ℝ t x) ^ n * Complex.exp (-(↑k * ↑‖x‖))) -/ ring
    | succ m ih =>
      --> ih : ∀ (n : ℕ), ∫ (x : Space), h x * (↑(inner ℝ t x) ^ n * Complex.exp (↑(inner ℝ t x) * Complex.I) ^ m) = 0
      --> ⊢ ∀ (n : ℕ), ∫ (x : Space), h x * (↑(inner ℝ t x) ^ n * Complex.exp (↑(inner ℝ t x) * Complex.I) ^ (m + 1)) = 0
      intro n
      --> n : ℕ
      have ex (y : ℝ) : HasSum (fun j : ℕ => y ^ j / j.factorial) (exp y) := exp_eq_exp_ℝ ▸ NormedSpace.expSeries_div_hasSum_exp y
      have H := hasSum_integral_of_dominated_convergence (μ := volume) (F := fun (j : ℕ) x => Complex.I ^ j / j.factorial * (h x * ((inner ℝ t x : ℝ) ^ (n+j) * Complex.exp ((inner ℝ t x : ℝ) * Complex.I) ^ m))) (f := fun x => h x * ((inner ℝ t x : ℝ) ^ n * Complex.exp ((inner ℝ t x : ℝ) * Complex.I) ^ (m+1))) (fun j x => ‖h x‖ * (k/2 * ‖x‖) ^ n * ((k/2 * ‖x‖) ^ j / j.factorial))
        (fun j => (hi.1.mul (Continuous.aestronglyMeasurable (by fun_prop))).const_mul _) (fun j => .of_forall fun x => ?_) (.of_forall fun x => (ex _).summable.mul_left _) ?_ (.of_forall fun x => ?_)
      --> H : HasSum (fun n_1 => ∫ (a : Space), Complex.I ^ n_1 / ↑n_1.factorial * (h a * (↑(inner ℝ t a) ^ (n + n_1) * Complex.exp (↑(inner ℝ t a) * Complex.I) ^ m))) (∫ (a : Space), h a * (↑(inner ℝ t a) ^ n * Complex.exp (↑(inner ℝ t a) * Complex.I) ^ (m + 1)))
      · simp only [integral_const_mul, ih, mul_zero] at H; /-> H : HasSum (fun n => 0) … -/ exact H.unique hasSum_zero
      --> j : ℕ;  x : Space
      --> ⊢ ‖Complex.I ^ j / ↑j.factorial * (h x * (↑(inner ℝ t x) ^ (n + j) * … ^ m))‖ ≤ ‖h x‖ * (k / 2 * ‖x‖) ^ n * ((k / 2 * ‖x‖) ^ j / ↑j.factorial)
      · have : |inner ℝ t x| ≤ k/2 * ‖x‖ := by grw [abs_real_inner_le_norm, ht]
        simp only [norm_mul, norm_div, norm_pow, Complex.norm_exp_ofReal_mul_I, Complex.norm_I, Complex.norm_natCast, Complex.norm_real, norm_eq_abs, one_pow]
        --> ⊢ 1 / ↑j.factorial * (‖h x‖ * (|inner ℝ t x| ^ (n + j) * 1)) ≤ …
        grw [this]; apply le_of_eq; /-> ⊢ 1 / ↑j.factorial * (‖h x‖ * ((k / 2 * ‖x‖) ^ (n + j) * 1)) = … -/ ring
      --> ⊢ Integrable (fun a => ∑' (n_1 : ℕ), ‖h a‖ * (k / 2 * ‖a‖) ^ n * ((k / 2 * ‖a‖) ^ n_1 / ↑n_1.factorial)) volume
      · refine (I _ ((((Tame.const (k/2)).mul .norm).pow n).dec (.exp (half_pos hk)))).abs.congr (.of_forall fun x => ?_)
        --> x : Space  ⊢ (fun a => |g a * ((k / 2 * ‖a‖) ^ n * rexp (-(k / 2) * ‖a‖))|) x = … x
        simp only [tsum_mul_left, (ex _).tsum_eq, h, Complex.norm_real, norm_eq_abs, abs_mul, abs_exp, abs_pow, abs_norm, abs_of_pos (half_pos hk)]
        --> ⊢ |g x| * ((k / 2 * ‖x‖) ^ n * rexp (-(k / 2) * ‖x‖)) = |g x| * rexp (-k * ‖x‖) * (k / 2 * ‖x‖) ^ n * rexp (k / 2 * ‖x‖)
        rw [show -(k/2) * ‖x‖ = -k * ‖x‖ + k/2 * ‖x‖ by ring, exp_add]; /-> ⊢ |g x| * ((k / 2 * ‖x‖) ^ n * (rexp (-k * ‖x‖) * rexp (k / 2 * ‖x‖))) = … -/ ring
      --> x : Space
      --> ⊢ HasSum (fun n_1 => Complex.I ^ n_1 / ↑n_1.factorial * (h x * (↑(inner ℝ t x) ^ (n + n_1) * … ^ m))) (h x * (↑(inner ℝ t x) ^ n * Complex.exp (↑(inner ℝ t x) * Complex.I) ^ (m + 1)))
      · have := (NormedSpace.expSeries_div_hasSum_exp ((inner ℝ t x : ℝ) * Complex.I)).mul_left (h x * ((inner ℝ t x : ℝ) ^ n * Complex.exp ((inner ℝ t x : ℝ) * Complex.I) ^ m))
        --> this : HasSum (fun i => h x * (↑(inner ℝ t x) ^ n * Complex.exp (↑(inner ℝ t x) * Complex.I) ^ m) * ((↑(inner ℝ t x) * Complex.I) ^ i / ↑i.factorial)) (h x * (↑(inner ℝ t x) ^ n * Complex.exp (↑(inner ℝ t x) * Complex.I) ^ m) * NormedSpace.exp (↑(inner ℝ t x) * Complex.I))
        rw [← Complex.exp_eq_exp_ℂ] at this
        --> this : HasSum … (… * Complex.exp (↑(inner ℝ t x) * Complex.I))
        convert! this using 1
        --> ⊢ … = fun i => h x * (↑(inner ℝ t x) ^ n * … ^ m) * ((↑(inner ℝ t x) * Complex.I) ^ i / ↑i.factorial)
        · ext j; /-> j : ℕ  ⊢ Complex.I ^ j / ↑j.factorial * (h x * (↑(inner ℝ t x) ^ (n + j) * …)) = … * ((↑(inner ℝ t x) * Complex.I) ^ j / ↑j.factorial) -/ ring
        --> ⊢ h x * … = h x * (↑(inner ℝ t x) ^ n * Complex.exp (↑(inner ℝ t x) * Complex.I) ^ m) * Complex.exp (↑(inner ℝ t x) * Complex.I)
        · ring
  have F (t) : 𝓕 h t = 0 := by
    obtain ⟨m, hm⟩ := exists_nat_gt (‖(-2 * π) • t‖ / (k/2))
    --> m : ℕ;  hm : ‖(-2 * π) • t‖ / (k / 2) < ↑m
    have m0 : (0:ℝ) < m := lt_of_le_of_lt (by positivity) hm
    rw [← A ((m:ℝ)⁻¹ • (-2 * π) • t) (by rw [norm_smul, norm_inv, norm_natCast, inv_mul_le_iff₀ m0]; exact ((div_lt_iff₀ (half_pos hk)).1 hm).le) m 0, fourier_eq']
    --> ⊢ ∫ (v : Space), Complex.exp (↑(-2 * π * inner ℝ v t) * Complex.I) • h v = ∫ (x : Space), h x * (↑(inner ℝ ((↑m)⁻¹ • (-2 * π) • t) x) ^ 0 * Complex.exp (↑(inner ℝ ((↑m)⁻¹ • (-2 * π) • t) x) * Complex.I) ^ m)
    congr 1; ext x
    --> x : Space  ⊢ Complex.exp (↑(-2 * π * inner ℝ x t) * Complex.I) • h x = …
    have : (m:ℂ) ≠ 0 := by exact_mod_cast m0.ne'
    rw [pow_zero, one_mul, smul_eq_mul, mul_comm, ← Complex.exp_nat_mul, real_inner_smul_left, real_inner_smul_left, real_inner_comm]; congr 2; push_cast; /-> ⊢ -2 * ↑π * ↑(inner ℝ t x) * Complex.I = ↑m * ((↑m)⁻¹ * (-2 * ↑π * ↑(inner ℝ t x)) * Complex.I) -/ field_simp
  filter_upwards [ae_eq_zero_of_integral_contDiff_smul_eq_zero hi.locallyIntegrable fun u a b => by
    --> u : Space → ℝ;  a : ContDiff ℝ (↑⊤) u;  b : HasCompactSupport u  ⊢ ∫ (x : Space), u x • h x = 0
    let s : SchwartzMap Space ℂ := (b.comp_left Complex.ofReal_zero).toSchwartzMap (Complex.ofRealCLM.contDiff.comp a)
    have := VectorFourier.integral_fourierIntegral_smul_eq_flip (L := innerₗ Space) continuous_fourierChar continuous_inner ((𝓕⁻ s).integrable (μ := volume)) hi
    --> this : ∫ (ξ : Space), VectorFourier.fourierIntegral 𝐞 volume (innerₗ Space) (⇑(𝓕⁻ s)) ξ • h ξ ∂volume = ∫ (x : Space), (𝓕⁻ s) x • VectorFourier.fourierIntegral 𝐞 volume (innerₗ Space).flip h x ∂volume
    rw [flip_innerₗ] at this
    --> this : … = ∫ (x : Space), (𝓕⁻ s) x • VectorFourier.fourierIntegral 𝐞 volume (innerₗ Space) h x ∂volume
    change ∫ x, (𝓕 (𝓕⁻ s)) x • h x = ∫ x, _ • 𝓕 h x at this
    --> this : ∫ (x : Space), (𝓕 (𝓕⁻ s)) x • h x = ∫ (x : Space), (𝓕⁻ s) x • 𝓕 h x
    simp only [F, smul_zero, integral_zero, fourier_fourierInv_eq] at this
    --> this : ∫ (x : Space), s x • h x = 0
    exact this] with x hx
  --> x : Space;  hx : h x = 0  ⊢ g x = 0 x
  simpa [h] using hx
def dmo (a b c : ℕ) : Fin 3 → F1 := ![fun x => a * mo (a-1) b c x, fun x => b * mo a (b-1) c x, fun x => c * mo a b (c-1) x]
lemma Gr.mo (a b c x) : Gr (mo a b c) (dmo a b c) x := ((((Gr.co 0).pow a).mul ((Gr.co 1).pow b)).mul ((Gr.co 2).pow c)).cg fun k => by fin_cases k <;> simp [dmo, _root_.mo] <;> ring
lemma Tame.dmo (a b c k) : Tame (dmo a b c k) := by fin_cases k <;> exact (Tame.const _).mul (.mo _ _ _)
lemma euler (a b c) (x : Space) : x 0 * dmo a b c 0 x + x 1 * dmo a b c 1 x + x 2 * dmo a b c 2 x = (a + b + c) * mo a b c x := by
  cases a <;> cases b <;> cases c <;> simp [dmo, mo] <;> ring
def lmo (a b c : ℕ) (x : Space) := a * (a-1:ℕ) * mo (a-2) b c x + b * (b-1:ℕ) * mo a (b-2) c x + c * (c-1:ℕ) * mo a b (c-2) x
def re (k : ℝ) (n : ℕ) : F1 := fun x => ‖x‖ ^ n * exp (-k * ‖x‖)
lemma Dec.re {k} (h : 0 < k) (n) : Dec (re k n) := (Tame.norm.pow n).dec (.exp h)
lemma Gr.re (k n) {x} (h : x ≠ 0) : Gr (re k n) (fun j x => _root_.un 0 j x * (n * re k (n-1) x + -k * re k n x)) x :=
  (((Gr.norm h).pow n).mul (((Gr.norm h).cm (-k)).comp exp (hasDerivAt_exp _))).cg fun j => by unfold _root_.re; /-> ⊢ ↑n * ‖x‖ ^ (n - 1) * _root_.un 0 j x * rexp (-k * ‖x‖) + ‖x‖ ^ n * (rexp (-k * ‖x‖) * (-k * _root_.un 0 j x)) = _root_.un 0 j x * (↑n * (‖x‖ ^ (n - 1) * rexp (-k * ‖x‖)) + -k * (‖x‖ ^ n * rexp (-k * ‖x‖))) -/ ring
lemma re_pred (k) (n : ℕ) {x} (h : x ≠ 0) : n * re k (n-1) x = n * ‖x‖⁻¹ * re k n x := by
  have := norm_ne_zero_iff.2 h
  --> this : ‖x‖ ≠ 0
  cases n <;> simp [re]; field_simp; /-> ⊢ ‖x‖ ^ n✝ * ‖x‖ = ‖x‖ ^ (n✝ + 1) -/ ring
def mm (k : ℝ) (a b c n : ℕ) : F1 := fun x => mo a b c x * re k n x
lemma mmWL {k} (h : 0 < k) (a b c n : ℕ) : WL (mm k a b c n) fun x => -(lmo a b c x + mo a b c x * (n * (n + 1 + 2 * (a+b+c)) * ‖x‖⁻¹ ^ 2 - 2 * k * (n + 1 + (a+b+c)) * ‖x‖⁻¹ + k ^ 2)) * re k n x := by
  let d : Fin 3 → Fin 3 → F1 := ![fun j x => a * dmo (a-1) b c j x, fun j x => b * dmo a (b-1) c j x, fun j x => c * dmo a b (c-1) j x]
  have g (j x) : Gr (dmo a b c j) (d j) x := by fin_cases j <;> exact (Gr.mo _ _ _ _).cm _
  have t (j i) : Tame (d j i) := by fin_cases j <;> exact (Tame.const _).mul (.dmo _ _ _ _)
  have R := Dec.re h
  --> R : ∀ (n : ℕ), Dec (re k n)
  have R1 (n : ℕ) := ((R (n-1)).cm n).add ((R n).cm (-k))
  --> R1 : ∀ (n : ℕ), Dec fun x => ↑n * re k (n - 1) x + -k * re k n x
  have U (j n) := (Tame.un 0 j).dec (R1 n)
  --> U : ∀ (j : Fin 3) (n : ℕ), Dec fun x => un 0 j x * (↑n * re k (n - 1) x + -k * re k n x)
  have T := Tame.mo a b c
  --> T : Tame (mo a b c)
  refine WL.of (T.dec (R n)) ((ne0 0).mono fun x hx => ⟨(Gr.mo a b c x).mul (.re k n hx), fun j => ((g j x).mul (.re k n hx)).add ((Gr.mo a b c x).mul ((Gr.un hx j).mul (((Gr.re k (n-1) hx).cm n).add ((Gr.re k n hx).cm (-k)))))⟩) (fun j => (((Tame.dmo a b c j).dec (R n)).add (T.dec (U j n))).sq) (fun j => ?_) ((ne0 0).mono fun x hx => ?_)
  --> j : Fin 3  ⊢ (long)
  · have V := ((Tame.dmo a b c j).dec (U j n)).sq
    --> V : Sq fun x => dmo a b c j x * (un 0 j x * (↑n * re k (n - 1) x + -k * re k n x))  ⊢ (long)
    refine (((t j j).dec (R n)).sq.add V).add (V.add (cg (P := Sq) ((T.dec (((Tame.const 1).sub ((Tame.un 0 j).pow 2)).dec (R1 n))).sing.add (T.dec ((Tame.un 0 j).dec (((U j (n-1)).cm n).add ((U j n).cm (-k))))).sq) fun x => ?_))
    --> x : Space  ⊢ (long)
    simp; ring
  --> x : Space;  hx : x ≠ 0  ⊢ (long)
  · have e : un 0 0 x * dmo a b c 0 x + un 0 1 x * dmo a b c 1 x + un 0 2 x * dmo a b c 2 x = ‖x‖⁻¹ * ((a+b+c) * mo a b c x) := by rw [← euler]; simp [un]; /-> ⊢ ‖x‖⁻¹ * x.ofLp 0 * dmo a b c 0 x + ‖x‖⁻¹ * x.ofLp 1 * dmo a b c 1 x + ‖x‖⁻¹ * x.ofLp 2 * dmo a b c 2 x = ‖x‖⁻¹ * (x.ofLp 0 * dmo a b c 0 x + x.ofLp 1 * dmo a b c 1 x + x.ofLp 2 * dmo a b c 2 x) -/ ring
    have l : lmo a b c x = d 0 0 x + d 1 1 x + d 2 2 x := by simp [lmo, d, dmo, Nat.sub_sub, mul_assoc]
    have p (j) : n * (un 0 j x * ((n-1:ℕ) * re k (n-1-1) x + -k * re k (n-1) x)) = un 0 j x * ((n-1) * ‖x‖⁻¹ - k) * (n * re k (n-1) x) := by
      rw [re_pred _ _ hx]; cases n <;> simp; /-> ⊢ (↑n✝ + 1) * (un 0 j x * (↑n✝ * ‖x‖⁻¹ * re k n✝ x + -(k * re k n✝ x))) = un 0 j x * (↑n✝ * ‖x‖⁻¹ - k) * ((↑n✝ + 1) * re k n✝ x) -/ ring
    simp only [p]
    simp only [re_pred _ _ hx, Fin.sum_univ_three, l, if_true, sub_zero]
    linear_combination 2 * (n * ‖x‖⁻¹ - k) * re k n x * e + mo a b c x * re k n x * (n * (n-2) * ‖x‖⁻¹ ^ 2 - k * (2 * n - 1) * ‖x‖⁻¹ + k ^ 2) * un_sq hx
def Wi (N : ℕ) : Finset (ℕ × ℕ × ℕ × ℕ) := (range N ×ˢ range N ×ˢ range N ×ˢ range 2).filter fun p => p.1 + p.2.1 + p.2.2.1 + p.2.2.2 < N
def WW (k : ℝ) (N : ℕ) : Submodule ℝ F1 := .span ℝ ((fun p => mm k p.1 p.2.1 p.2.2.1 p.2.2.2) '' (Wi N : Set (ℕ × ℕ × ℕ × ℕ)))
lemma WW.mem (k) {N} : ∀ n a b c, a + b + c + n < N → mm k a b c n ∈ WW k N
  | 0, a, b, c, h => Submodule.subset_span ⟨(a, b, c, 0), by simp [Wi]; omega, rfl⟩
  | 1, a, b, c, h => Submodule.subset_span ⟨(a, b, c, 1), by simp [Wi]; omega, rfl⟩
  | n+2, a, b, c, h => mcg (add_mem (add_mem (mem k n (a+2) b c (by omega)) (mem k n a (b+2) c (by omega))) (mem k n a b (c+2) (by omega))) fun x => by simp only [Pi.add_apply, mm, mo, re, pow_add, nsq]; /-> ⊢ x.ofLp 0 ^ a * x.ofLp 0 ^ 2 * x.ofLp 1 ^ b * x.ofLp 2 ^ c * (‖x‖ ^ n * rexp (-k * ‖x‖)) + x.ofLp 0 ^ a * (x.ofLp 1 ^ b * x.ofLp 1 ^ 2) * x.ofLp 2 ^ c * (‖x‖ ^ n * rexp (-k * ‖x‖)) + x.ofLp 0 ^ a * x.ofLp 1 ^ b * (x.ofLp 2 ^ c * x.ofLp 2 ^ 2) * (‖x‖ ^ n * rexp (-k * ‖x‖)) = x.ofLp 0 ^ a * x.ofLp 1 ^ b * x.ofLp 2 ^ c * (‖x‖ ^ n * (x.ofLp 0 ^ 2 + x.ofLp 1 ^ 2 + x.ofLp 2 ^ 2) * rexp (-k * ‖x‖)) -/ ring
lemma WW.le {k N} {S : Submodule ℝ F1} (h : ∀ n a b c, a + b + c + n < N → mm k a b c n ∈ S) : WW k N ≤ S := Submodule.span_le.2 fun _ ⟨_, a, e⟩ => e ▸ h _ _ _ _ (mem_filter.1 a).2
lemma WW.mono (k) : Monotone (WW k) := fun _ _ h => WW.le fun _ _ _ _ e => WW.mem _ _ _ _ _ (e.trans_le h)
lemma WW.h1 {k} (h : 0 < k) (N) : WW k N ≤ H1S := WW.le fun _ _ _ _ _ => (mmWL h _ _ _ _).1
def a0 (k : ℝ) (f g : F1) := 1/2 * kin f g + k^2/2 * ip f g
lemma a0F (k) : SF H1S (a0 k) := (kinF.times _).plus ((ipF.mono H1le).times _)
lemma WW.tri {k} (h : 0 < k) (N) {w} (hw : w ∈ WW k (N+1)) {f} (a : f ∈ H1S) (o : ∀ v ∈ WW k N, nuc f v = 0) : a0 k f w = (N+1) * k * nuc f w := by
  refine sub_eq_zero.1 ((((a0F k).minus nucF ((N+1) * k)).r a).span (WW.h1 h _) ?_ w hw)
  --> ⊢ ∀ v ∈ (fun p => mm k p.1 p.2.1 p.2.2.1 p.2.2.2) '' ↑(Wi (N + 1)), a0 k f v - (↑N + 1) * k * nuc f v = 0
  rintro _ ⟨⟨i, j, l, n⟩, m, rfl⟩
  --> i j l n : ℕ;  m : (i, j, l, n) ∈ ↑(Wi (N + 1))
  --> ⊢ a0 k f (… (i, j, l, n)) - (↑N + 1) * k * nuc f ((fun p => mm k p.1 p.2.1 p.2.2.1 p.2.2.2) (i, j, l, n)) = 0
  replace m : i + j + l + n < N + 1 := (mem_filter.1 m).2
  have Z (t : ℝ) (i j l n) (e : N ≤ i + j + l + n → t = 0) : HI (fun x => t * (‖x‖⁻¹ * (f x * mm k i j l n x))) 0 := ((nucI (H1.dec a) (mmWL h i j l n).1.dec.sq).mul t).val (by
    --> m : i✝ + j✝ + l✝ + n✝ < N + 1;  t : ℝ;  e : N ≤ i + j + l + n → t = 0  ⊢ t * nuc f (mm k i j l n) = 0
    by_cases c : N ≤ i + j + l + n
    --> c : N ≤ i + j + l + n
    · simp [e c]
    --> c : ¬N ≤ i + j + l + n
    · simp [o _ (WW.mem k n i j l (by omega))])
  have W := mmWL h i j l n
  --> W : WL (mm k i j l n) fun x => -(lmo i j l x + mo i j l x * (↑n * (↑n + 1 + 2 * (↑i + ↑j + ↑l)) * ‖x‖⁻¹ ^ 2 - 2 * k * (↑n + 1 + (↑i + ↑j + ↑l)) * ‖x‖⁻¹ + k ^ 2)) * re k n x
  refine (((((W.2 f a).mul _).add ((HI.ip (H1le a) W.1.dec.sq).mul _)).sub ((nucI (H1.dec a) W.1.dec.sq).mul _)).eq
    ((((((Z (i * (i-1:ℕ)) (i-2) j l (n+1) (by simp; omega)).add (Z (j * (j-1:ℕ)) i (j-2) l (n+1) (by simp; omega))).add (Z (l * (l-1:ℕ)) i j (l-2) (n+1) (by simp; omega))).add ((Z n i j l (n-1) (by simp; omega)).mul (n + 1 + 2 * (i+j+l)))).mul (-1/2)).add ((Z ((i+j+l+n:ℕ) - N) i j l n (by rw [sub_eq_zero, Nat.cast_inj]; omega)).mul k)) (cof ((ne0 0).mono fun x hx => ?_))).trans (by simp)
  --> x : Space;  hx : x ≠ 0  ⊢ (long)
  have := norm_ne_zero_iff.2 hx
  --> this : ‖x‖ ≠ 0  ⊢ (long)
  cases n <;> simp only [mm, re, lmo, Nat.add_sub_cancel] <;> push_cast <;> field_simp <;> ring
lemma nuc0 (f) : 0 ≤ nuc f f := integral_nonneg fun x => mul_nonneg (by positivity) (mul_self_nonneg _)
lemma WW.dense {k} (h : 0 < k) {f} (a : f ∈ H1S) {δ} (hd : 0 < δ) : ∃ N, ∃ v ∈ WW k N, nuc (f - v) (f - v) < δ := by
  have e (f g : F1) (x : Space) : ‖x‖⁻¹ * (f x * g x) = √‖x‖⁻¹ * f x * (√‖x‖⁻¹ * g x) := by rw [mul_mul_mul_comm, mul_self_sqrt (by positivity)]
  have s {f : F1} (a : Dec f) : Sq fun x => √‖x‖⁻¹ * f x := sq_of (Measurable.mul (by fun_prop) a.m).aestronglyMeasurable ((nucI a a.sq).cg (e f f)).i
  let L : H1S →ₗ[ℝ] Lp ℝ 2 (volume : Measure Space) := ⟨⟨fun f => (s (H1.dec f.2)).toLp _, fun f g => by rw [← MemLp.toLp_add]; congr 1; ext x; simp [mul_add]⟩, fun c f => by dsimp only; rw [← MemLp.toLp_const_smul]; congr 1; ext x; simp; /-> a : f✝ ∈ H1S;  c : ℝ;  f : ↥H1S;  x : Space  ⊢ (√‖x‖)⁻¹ * (c * ↑f x) = c * ((√‖x‖)⁻¹ * ↑f x) -/ ring⟩
  let K := ((⨆ N, WW k N).comap H1S.subtype).map L
  have : K.topologicalClosure = ⊤ := by
    rw [Submodule.topologicalClosure_eq_top_iff, Submodule.eq_bot_iff]
    --> ⊢ ∀ x ∈ Kᗮ, x = 0
    intro g hg
    --> g : ↥(Lp ℝ 2 volume);  hg : g ∈ Kᗮ  ⊢ g = 0
    have := moments0 (g := fun x => g x * √‖x‖⁻¹) h (fun f a => by simpa only [mul_assoc] using imul (Lp.memLp g) (s a)) fun t n => by
      --> t : Space;  n : ℕ  ⊢ ∫ (x : Space), ↑↑g x * √‖x‖⁻¹ * (inner ℝ t x ^ n * rexp (-k * ‖x‖)) = 0
      have m : (fun x => inner ℝ t x ^ n * exp (-k * ‖x‖)) ∈ WW k (n+1) := Pol.le (S := (WW k (n+1)).comap (LinearMap.mulRight ℝ fun x : Space => exp (-k * ‖x‖))) (fun a b c e => mcg (S := WW k (n+1)) (WW.mem k 0 a b c (by omega)) (by simp [mm, re])) (Pol.lin t n)
      have := ip_lp (s (H1.dec (WW.h1 h _ m))) (Lp.memLp g)
      --> this : inner ℝ (MemLp.toLp (fun x => √‖x‖⁻¹ * (inner ℝ t x ^ n * rexp (-k * ‖x‖))) ⋯) (MemLp.toLp ↑↑g ⋯) = ip (fun x => √‖x‖⁻¹ * (inner ℝ t x ^ n * rexp (-k * ‖x‖))) ↑↑g
      rw [Lp.toLp_coeFn] at this
      --> this : inner ℝ … g = …
      exact (ic fun x => by ring).trans (this.symm.trans (hg _ ⟨⟨_, WW.h1 h _ m⟩, Submodule.mem_iSup_of_mem (p := WW k) _ m, rfl⟩))
    --> this : (fun x => ↑↑g x * √‖x‖⁻¹) =ᵐ[volume] 0
    rw [Lp.eq_zero_iff_ae_eq_zero]
    --> ⊢ ↑↑g =ᵐ[volume] 0
    filter_upwards [this, cof (ne0 0)] with x a b; /-> x : Space;  a : ↑↑g x * √‖x‖⁻¹ = 0 x;  b : x ≠ 0  ⊢ ↑↑g x = 0 x -/ simpa [b] using a
  obtain ⟨_, ⟨v, hv, rfl⟩, d⟩ := Metric.mem_closure_iff.1 (show L ⟨f, a⟩ ∈ K.topologicalClosure by rw [this]; trivial) _ (sqrt_pos.2 hd)
  --> v : ↥H1S;  hv : v ∈ ↑(Submodule.comap H1S.subtype (⨆ N, WW k N));  d : dist (L ⟨f, a⟩) (L v) < √δ
  obtain ⟨N, hN⟩ := (Submodule.mem_iSup_of_directed _ (WW.mono k).directed_le).1 hv
  --> N : ℕ;  hN : H1S.subtype v ∈ WW k N
  refine ⟨N, v, hN, ?_⟩
  --> ⊢ nuc (f - ↑v) (f - ↑v) < δ
  rw [dist_eq_norm, ← map_sub, lt_sqrt (norm_nonneg _), ← real_inner_self_eq_norm_sq] at d
  --> d : inner ℝ (L (⟨f, a⟩ - v)) (L (⟨f, a⟩ - v)) < δ
  have q := s (H1.dec (sub_mem a v.2))
  --> q : Sq fun x => √‖x‖⁻¹ * (f - ↑v) x
  exact ((ic (e _ _)).trans (ip_lp q q).symm).trans_lt d
lemma sturm {k} (h : 0 < k) (N) {f} (a : f ∈ H1S) (o : ∀ v ∈ WW k N, nuc f v = 0) : (N+1) * k * nuc f f ≤ a0 k f f := by
  have c0 : 0 < (N+1) * k := by positivity
  have A (j) : ∀ n, N ≤ n → ∀ f ∈ H1S, (∀ v ∈ WW k n, nuc f v = 0) → ∀ v ∈ WW k (n+j), (N+1) * k * (nuc f f - nuc (f-v) (f-v)) ≤ a0 k f f := by
    induction j with
    | zero =>
      --> ⊢ ∀ (n : ℕ), N ≤ n → ∀ f ∈ H1S, (∀ v ∈ WW k n, nuc f v = 0) → ∀ v ∈ WW k (n + 0), …
      intro n _ f a o v hv
      --> a✝¹ : f✝ ∈ H1S;  o✝ : ∀ v ∈ WW k N, nuc f✝ v = 0;  n : ℕ;  a✝ : N ≤ n;  o : ∀ v ∈ WW k n, nuc f v = 0
      --> v : Space → ℝ;  hv : v ∈ WW k (n + 0)
      rw [nucF.sub a (WW.h1 h _ hv), o v hv, a0]
      --> ⊢ (↑N + 1) * k * (nuc f f - (nuc f f - 2 * 0 + nuc v v)) ≤ 1 / 2 * kin f f + k ^ 2 / 2 * ip f f
      have : 0 ≤ kin f f := sum_nonneg fun _ _ => ip0 _
      nlinarith [nuc0 v, mul_nonneg (sq_nonneg k) (ip0 f)]
    | succ j ih =>
      --> ih : ∀ (n : ℕ), N ≤ n → ∀ f ∈ H1S, (∀ v ∈ WW k n, nuc f v = 0) → ∀ v ∈ WW k (n + j), (↑N + 1) * k * (nuc f f - nuc (f - v) (f - v)) ≤ a0 k f f
      --> ⊢ ∀ (n : ℕ), N ≤ n → ∀ f ∈ H1S, (∀ v ∈ WW k n, nuc f v = 0) → ∀ v ∈ WW k (n + (j + 1)), …
      intro n hn f a o v hv
      --> a✝ : f✝ ∈ H1S;  o✝ : ∀ v ∈ WW k N, nuc f✝ v = 0;  n : ℕ;  hn : N ≤ n;  o : ∀ v ∈ WW k n, nuc f v = 0
      --> v : Space → ℝ;  hv : v ∈ WW k (n + (j + 1))
      obtain ⟨w, w1, w2⟩ := nucF.proj (fun f _ => nuc0 f) (Submodule.fg_span ((Wi (n+1)).finite_toSet.image _)) (WW.h1 h (n+1)) f a
      --> w : Space → ℝ;  w1 : w ∈ Submodule.span ℝ ((fun p => mm k p.1 p.2.1 p.2.2.1 p.2.2.2) '' ↑(Wi (n + 1)))
      --> w2 : ∀ v ∈ Submodule.span ℝ ((fun p => mm k p.1 p.2.1 p.2.2.1 p.2.2.2) '' ↑(Wi (n + 1))), nuc (f - w) v = 0
      have b := WW.h1 h _ w1; have c := sub_mem a b
      --> b : w ∈ H1S;  c : f - w ∈ H1S
      have w3 v (hv : v ∈ WW k n) := w2 v (WW.mono k n.le_succ hv)
      --> w3 : ∀ v ∈ WW k n, nuc (f - w) v = 0
      have I := ih (n+1) (by omega) _ c w2 (v - w) (sub_mem (WW.mono k (by omega) hv) (WW.mono k (by omega : n+1 ≤ _) w1))
      --> I : (↑N + 1) * k * (nuc (f - w) (f - w) - nuc (f - w - (v - w)) (f - w - (v - w))) ≤ a0 k (f - w) (f - w)
      have e1 := nucF.add c b; have e2 := (a0F k).add c b
      --> e1 : nuc (f - w + w) (f - w + w) = nuc (f - w) (f - w) + 2 * nuc (f - w) w + nuc w w
      --> e2 : a0 k (f - w + w) (f - w + w) = a0 k (f - w) (f - w) + 2 * a0 k (f - w) w + a0 k w w
      rw [WW.tri h n w1 c w3, WW.tri h n w1 b fun v hv => by linarith [w3 v hv, o v hv, (nucF.l (WW.h1 h _ hv)).sub a b]] at e2
      --> e2 : a0 k (f - w + w) (f - w + w) = a0 k (f - w) (f - w) + 2 * ((↑n + 1) * k * nuc (f - w) w) + (↑n + 1) * k * nuc w w
      rw [sub_add_cancel, w2 w w1] at e1 e2; rw [sub_sub_sub_cancel_right] at I; rw [e1, e2]
      --> I : (↑N + 1) * k * (nuc (f - w) (f - w) - nuc (f - v) (f - v)) ≤ a0 k (f - w) (f - w)
      --> e1 : nuc f f = nuc (f - w) (f - w) + 2 * 0 + nuc w w
      --> e2 : a0 k f f = a0 k (f - w) (f - w) + 2 * ((↑n + 1) * k * 0) + (↑n + 1) * k * nuc w w
      --> ⊢ (↑N + 1) * k * (nuc (f - w) (f - w) + 2 * 0 + nuc w w - nuc (f - v) (f - v)) ≤ a0 k (f - w) (f - w) + 2 * ((↑n + 1) * k * 0) + (↑n + 1) * k * nuc w w
      nlinarith [mul_le_mul_of_nonneg_right (show (N:ℝ) ≤ n by exact_mod_cast hn) (mul_nonneg h.le (nuc0 w))]
  refine le_of_forall_pos_le_add fun δ hd => ?_
  --> δ : ℝ;  hd : 0 < δ  ⊢ (↑N + 1) * k * nuc f f ≤ a0 k f f + δ
  obtain ⟨j, v, hv, d⟩ := WW.dense h a (div_pos hd c0)
  --> j : ℕ;  v : Space → ℝ;  hv : v ∈ WW k j;  d : nuc (f - v) (f - v) < δ / ((↑N + 1) * k)
  rw [lt_div_iff₀ c0] at d
  --> d : nuc (f - v) (f - v) * ((↑N + 1) * k) < δ
  linarith [A j N le_rfl f a o v (WW.mono k (by omega) hv)]
lemma index_bd {k ε : ℝ} (h : 0 < k) (N : ℕ) (e1 : (N+1) * k = 26) (e2 : ε ≤ -k^2/2) {m} (hm : (Wi N).card ≤ m) {b : ℕ → F1} (hb : ∀ i < m, b i ∈ H1S)
    (neg : ∀ x, 0 ≤ qf m (fun i j => (-1) * hf ε (b i) (b j) - dl i j) x x) {f} (a : f ∈ H1S) : 0 ≤ hf ε f f + ∑ i ∈ range m, hf ε f (b i) ^ 2 := by
  let u (i : Fin (m+1)) (p : Wi N) := nuc (if i.1 < m then b i else f) (mm k p.1.1 p.1.2.1 p.1.2.2.1 p.1.2.2.2)
  obtain ⟨c, c1, i, c2⟩ := (Fintype.not_linearIndependent_iff (R := ℝ) (v := u)).1 fun l => by have := l.fintype_card_le_finrank; simp at this; /-> l : LinearIndependent ℝ u;  this : m < #(Wi N)  ⊢ False -/ omega
  --> c : Fin (m + 1) → ℝ;  c1 : ∑ i, c i • u i = 0;  i : Fin (m + 1);  c2 : c i ≠ 0
  obtain ⟨x, rfl⟩ : ∃ x : ℕ → ℝ, c = fun i => x i.1 := ⟨fun i => c (Fin.ofNat _ i), by simp⟩
  have L := lc_mem x hb; have G := add_mem L (H1S.smul_mem (x m) a)
  --> L : lc m x b ∈ H1S;  G : lc m x b + x m • f ∈ H1S
  have s := sturm h N G ((nucF.r G).span (WW.h1 h N) (by
    --> ⊢ ∀ v ∈ (fun p => mm k p.1 p.2.1 p.2.2.1 p.2.2.2) '' ↑(Wi N), nuc (lc m x b + x m • f) v = 0
    rintro _ ⟨p, hp, rfl⟩
    --> p : ℕ × ℕ × ℕ × ℕ;  hp : p ∈ ↑(Wi N)
    --> ⊢ nuc (lc m x b + x m • f) ((fun p => mm k p.1 p.2.1 p.2.2.1 p.2.2.2) p) = 0
    have F := nucF.l (mmWL h p.1 p.2.1 p.2.2.1 p.2.2.2).1
    --> F : LF H1S fun f => nuc f (mm k p.1 p.2.1 p.2.2.1 p.2.2.2)
    rw [F.add L (H1S.smul_mem _ a), F.smul _ a, F.lc _ hb, sum_range]
    --> ⊢ ∑ i, x ↑i * nuc (b ↑i) (mm k p.1 p.2.1 p.2.2.1 p.2.2.2) + x m * nuc f (mm k p.1 p.2.1 p.2.2.1 p.2.2.2) = 0
    simpa [u, Fin.sum_univ_castSucc] using congrFun c1 ⟨p, hp⟩))
  --> s : (↑N + 1) * k * nuc (lc m x b + x m • f) (lc m x b + x m • f) ≤ a0 k (lc m x b + x m • f) (lc m x b + x m • f)
  have P : 0 ≤ hf ε (lc m x b + x m • f) (lc m x b + x m • f) := by rw [e1, a0] at s; unfold hf; /-> s : 26 * … ≤ 1 / 2 * kin (lc m x b + x m • f) (lc m x b + x m • f) + k ^ 2 / 2 * ip (lc m x b + x m • f) (lc m x b + x m • f)  ⊢ 0 ≤ 1 / 2 * kin (lc m x b + x m • f) (lc m x b + x m • f) - 26 * nuc (lc m x b + x m • f) (lc m x b + x m • f) - ε * ip (lc m x b + x m • f) (lc m x b + x m • f) -/ nlinarith [ip0 (lc m x b + x m • f)]
  rw [(hfF ε).line L a, (hfF ε).lc _ _ hb hb, (hfF ε).symm _ f, ((hfF ε).r a).lc _ hb] at P
  --> P : 0 ≤ qf m (fun i j => hf ε (b i) (b j)) x x + 2 * x m * ∑ i ∈ range m, x i * hf ε f (b i) + x m ^ 2 * hf ε f f
  have n := neg x; rw [qf_sub, qf_mul, qf_dl] at n
  --> n : 0 ≤ -1 * qf m (fun i j => hf ε (b i) (b j)) x x - ∑ i ∈ range m, x i * x i
  have x0 : x m ≠ 0 := fun z => by
    --> z : x m = 0  ⊢ False
    rw [z] at P
    --> P : 0 ≤ qf m (fun i j => hf ε (b i) (b j)) x x + 2 * 0 * ∑ i ∈ range m, x i * hf ε f (b i) + 0 ^ 2 * hf ε f f
    have := (sum_eq_zero_iff_of_nonneg fun i _ => mul_self_nonneg (x i)).1 (le_antisymm (by linarith) (ssq m x)) i (mem_range.2 (lt_of_le_of_ne i.is_le fun e => c2 (by simpa only [e])))
    --> this : x ↑i * x ↑i = 0
    exact c2 (by simpa using this)
  have : 2 * x m * ∑ i ∈ range m, x i * hf ε f (b i) ≤ ∑ i ∈ range m, x i * x i + x m ^ 2 * ∑ i ∈ range m, hf ε f (b i) ^ 2 := by
    simp only [mul_sum, ← sum_add_distrib]; /-> ⊢ ∑ i ∈ range m, 2 * x m * (x i * hf ε f (b i)) ≤ ∑ x_1 ∈ range m, (x x_1 * x x_1 + x m ^ 2 * hf ε f (b x_1) ^ 2) -/ exact sum_le_sum fun i _ => by nlinarith [sq_nonneg (x i - x m * hf ε f (b i))]
  exact nonneg_of_mul_nonneg_right (a := x m ^ 2) (by linarith) (by positivity)
def OB (M : ℕ) (p : ℕ → F1) (ε : ℝ) (A : ℕ → ℕ → ℝ) := ∀ f, H1 f → qf M A (fun i => ip f (p i)) (fun i => ip f (p i)) ≤ hf ε f f + 1e-6 * ip f f
lemma lehmann {M m ε} {p b g : ℕ → F1} {A B : ℕ → ℕ → ℝ} (on : ON M p) (hm : m ≤ M) (hb : ∀ i < M, b i ∈ H1S) (hg : ∀ i < M, g i ∈ SqS)
    (w : ∀ i < M, ∀ f, H1 f → hf ε f (b i) = ip f (g i)) (eB : ∀ i < M, ∀ j < M, hf ε (b i) (b j) = B j i)
    (ix : ∀ f ∈ H1S, 0 ≤ hf ε f f + ∑ i ∈ range m, hf ε f (b i) ^ 2)
    (s : ∑ i ∈ range M, (ip (g i) (g i) - 2 * ∑ j ∈ range M, B i j * ip (p j) (g i) + ∑ j ∈ range M, B i j * B i j) ≤ 1e-13)
    (ps : ∀ x, 0 ≤ qf M (fun i j => B j i - A i j + 3e-7 * dl i j) x x) : OB M p ε A := by
  intro f a
  --> f : Space → ℝ;  a : H1 f
  --> ⊢ (qf M A (fun i => ip f (p i)) fun i => ip f (p i)) ≤ hf ε f f + 1e-6 * ip f f
  have be := on.bessel a.dec.sq
  --> be : ∑ i ∈ range M, ip f (p i) * ip f (p i) ≤ ip f f
  set c := fun i => ip f (p i)
  --> ⊢ qf M A c c ≤ hf ε f f + 1e-6 * ip f f
  have L := lc_mem c hb; have G := H1S.sub_mem a L; have F := hfF ε
  --> L : lc M c b ∈ H1S;  G : f - lc M c b ∈ H1S;  F : SF H1S (hf ε)
  have S : ∑ i ∈ range M, hf ε (f - lc M c b) (b i) ^ 2 ≤ ip f f * 1e-13 := by
    have := ip0 f
    --> this : 0 ≤ ip f f
    grw [← s]; rw [mul_sum]; refine sum_le_sum fun i hi => ?_
    --> i : ℕ;  hi : i ∈ range M
    --> ⊢ hf ε (f - lc M c b) (b i) ^ 2 ≤ ip f f * (ip (g i) (g i) - 2 * ∑ j ∈ range M, B i j * ip (p j) (g i) + ∑ j ∈ range M, B i j * B i j)
    rw [mem_range] at hi
    --> hi : i < M
    have P := lc_mem (B i) on.sq
    --> P : lc M (B i) p ∈ SqS
    have := ipcs a.dec.sq (SqS.sub_mem (hg i hi) P)
    --> this : ip f (g i - lc M (B i) p) ^ 2 ≤ ip f f * ip (g i - lc M (B i) p) (g i - lc M (B i) p)
    rw [ipF.sub (hg i hi) P, on.lcs, ipc (g i) (lc _ _ _), (ipF.l (hg i hi)).lc _ on.sq, (ipF.r a.dec.sq).sub (hg i hi) P, (ipF.r a.dec.sq).lc _ on.sq] at this
    --> this : (ip f (g i) - ∑ i_1 ∈ range M, B i i_1 * ip f (p i_1)) ^ 2 ≤ ip f f * (ip (g i) (g i) - 2 * ∑ i_1 ∈ range M, B i i_1 * ip (p i_1) (g i) + ∑ i_1 ∈ range M, B i i_1 * B i i_1)
    rwa [(F.l (hb i hi)).sub a L, (F.l (hb i hi)).lc _ hb, w i hi f a, sr fun j hj => by rw [eB j hj i hi, mul_comm]]
  have e := F.add G L
  --> e : hf ε (f - lc M c b + lc M c b) (f - lc M c b + lc M c b) = hf ε (f - lc M c b) (f - lc M c b) + 2 * hf ε (f - lc M c b) (lc M c b) + hf ε (lc M c b) (lc M c b)
  rw [sub_add_cancel, F.lc _ _ hb hb, qfA eB, (F.r G).lc _ hb] at e
  --> e : hf ε f f = hf ε (f - lc M c b) (f - lc M c b) + 2 * ∑ i ∈ range M, c i * hf ε (f - lc M c b) (b i) + qf M (fun i j => B j i) c c
  have P := ps c; rw [qf_add, qf_sub, qf_mul, qf_dl] at P
  --> P : 0 ≤ qf M (fun i j => B j i) c c - qf M A c c + 3e-7 * ∑ i ∈ range M, c i * c i
  have : 0 ≤ 2 * ∑ i ∈ range M, c i * hf ε (f - lc M c b) (b i) + 2.5e-7 * ∑ i ∈ range M, c i * c i + 4e6 * ∑ i ∈ range M, hf ε (f - lc M c b) (b i) ^ 2 := by
    simp only [mul_sum, ← sum_add_distrib]; /-> ⊢ 0 ≤ ∑ x ∈ range M, (2 * (c x * hf ε (f - lc M c b) (b x)) + 25e-8 * (c x * c x) + 4e6 * hf ε (f - lc M c b) (b x) ^ 2) -/ exact sum_nonneg fun i _ => by nlinarith [sq_nonneg (c i + 4e6 * hf ε (f - lc M c b) (b i))]
  change ∑ i ∈ range M, c i * c i ≤ _ at be
  --> be : ∑ i ∈ range M, c i * c i ≤ ip f f
  linarith [ix _ G, ip0 f, sum_le_sum_of_subset_of_nonneg (range_mono hm) fun i _ _ => sq_nonneg (hf ε (f - lc M c b) (b i))]
def e1 : F1 := fun y => exp (-26 * ‖y‖)
lemma e1D : Dec e1 := .exp (by norm_num)
def hy (x : Space) : F1 := fun y => ‖y - x‖ * e1 y
def ky (x : Space) : F1 := fun y => (26 * ‖y‖ - 1 - 26 * ∑ k, x k * un 0 k y) * e1 y
lemma hyW (x) : H1 (hy x) ∧ hf (-338) (hy x) (hy x) = 1/2 * ip e1 e1 ∧ ∀ f, H1 f → HI (fun y => ‖y - x‖⁻¹ * f y * ky x y) (hf (-338) f (hy x)) := by
  have ge {y} (h : y ≠ 0) : Gr e1 (fun k y => -26 * un 0 k y * e1 y) y := (((Gr.norm h).cm (-26)).comp exp (hasDerivAt_exp _)).cg fun k => by unfold e1; /-> y : Space;  h : y ≠ 0;  k : Fin 3  ⊢ rexp (-26 * ‖y‖) * (-26 * un 0 k y) = -26 * un 0 k y * rexp (-26 * ‖y‖) -/ ring
  have N := (ne0 0).and (ne0 x)
  --> N : ∀ᶠ (x_1 : Space) in cofinite, x_1 ≠ 0 ∧ x_1 ≠ x
  have gr {y} (h : y ≠ 0 ∧ y ≠ x) : Gr (hy x) (fun k y => (un x k y - 26 * (‖y - x‖ * un 0 k y)) * e1 y) y := ((Gr.dist h.2).mul (ge h.1)).cg fun k => by ring
  have K {y} (h : y ≠ 0 ∧ y ≠ x) : ‖y - x‖⁻¹ * ky x y = (26 * ∑ k, un x k y * un 0 k y - ‖y - x‖⁻¹) * e1 y := by
    have := norm_ne_zero_iff.2 h.1
    --> this : ‖y‖ ≠ 0
    have : ‖y‖ = ‖y‖⁻¹ * ‖y‖ ^ 2 := by field_simp
    rw [nsq] at this
    --> this : ‖y‖ = ‖y‖⁻¹ * (y.ofLp 0 ^ 2 + y.ofLp 1 ^ 2 + y.ofLp 2 ^ 2)
    simp only [ky, un, Fin.sum_univ_three, sub_zero, PiLp.zero_apply]; /-> ⊢ ‖y - x‖⁻¹ * ((26 * ‖y‖ - 1 - 26 * (x.ofLp 0 * (‖y‖⁻¹ * y.ofLp 0) + x.ofLp 1 * (‖y‖⁻¹ * y.ofLp 1) + x.ofLp 2 * (‖y‖⁻¹ * y.ofLp 2))) * e1 y) = (26 * (‖y - x‖⁻¹ * (y.ofLp 0 - x.ofLp 0) * (‖y‖⁻¹ * y.ofLp 0) + ‖y - x‖⁻¹ * (y.ofLp 1 - x.ofLp 1) * (‖y‖⁻¹ * y.ofLp 1) + ‖y - x‖⁻¹ * (y.ofLp 2 - x.ofLp 2) * (‖y‖⁻¹ * y.ofLp 2)) - ‖y - x‖⁻¹) * e1 y -/ linear_combination 26 * ‖y - x‖⁻¹ * e1 y * this
  have W : WL (hy x) fun y => 2 * (‖y - x‖⁻¹ * ky x y + (26 * ‖y‖⁻¹ - 338) * hy x y) := by
    refine WL.of ((Tame.dist x).dec e1D) (N.mono fun y h => ⟨gr h, fun k => ((Gr.un h.2 k).sub (((Gr.dist h.2).mul (.un h.1 k)).cm 26)).mul (ge h.1)⟩) (fun k => (Tame.dec (by tame) e1D).sq) (fun k => ?_) (N.mono fun y h => ?_)
    --> k : Fin 3
    --> ⊢ Sq fun x_1 => (‖x_1 - x‖⁻¹ * ((if k = k then 1 else 0) - un x k x_1 * un x k x_1) - 26 * (un x k x_1 * un 0 k x_1 + ‖x_1 - x‖ * (‖x_1 - 0‖⁻¹ * ((if k = k then 1 else 0) - un 0 k x_1 * un 0 k x_1)))) * e1 x_1 + (un x k x_1 - 26 * (‖x_1 - x‖ * un 0 k x_1)) * (-26 * un 0 k x_1 * e1 x_1)
    · refine cg (P := Sq) ((((Tame.dec (f := fun y => 1 - un x k y ^ 2) (by tame) e1D).singA x).add (Tame.dec (f := fun y => -26 * ‖y - x‖ * (1 - un 0 k y ^ 2)) (by tame) e1D).sing).add (Tame.dec (f := fun y => (676 * ‖y - x‖ * un 0 k y - 52 * un x k y) * un 0 k y) (by tame) e1D).sq) fun y => ?_
      --> y : Space  ⊢ (long)
      simp; /-> ⊢ ‖y - x‖⁻¹ * ((1 - un x k y ^ 2) * e1 y) + -(‖y‖⁻¹ * (26 * ‖y - x‖ * (1 - un 0 k y ^ 2) * e1 y)) + (676 * ‖y - x‖ * un 0 k y - 52 * un x k y) * un 0 k y * e1 y = (‖y - x‖⁻¹ * (1 - un x k y * un x k y) - 26 * (un x k y * un 0 k y + ‖y - x‖ * (‖y‖⁻¹ * (1 - un 0 k y * un 0 k y)))) * e1 y + -((un x k y - 26 * (‖y - x‖ * un 0 k y)) * (26 * un 0 k y * e1 y)) -/ ring
    --> y : Space;  h : y ≠ 0 ∧ y ≠ x
    --> ⊢ … = -∑ k, ((‖y - x‖⁻¹ * ((if k = k then 1 else 0) - un x k y * un x k y) - 26 * (un x k y * un 0 k y + ‖y - x‖ * (‖y - 0‖⁻¹ * ((if k = k then 1 else 0) - un 0 k y * un 0 k y)))) * e1 y + (un x k y - 26 * (‖y - x‖ * un 0 k y)) * (-26 * un 0 k y * e1 y))
    · simp only [K h, hy, Fin.sum_univ_three, if_true, sub_zero]
      linear_combination -‖y - x‖⁻¹ * e1 y * un_sq h.2 + (26 * ‖y‖⁻¹ + 676) * ‖y - x‖ * e1 y * un_sq h.1
  refine ⟨W.1, ?_, fun f a => (W.hf _ a).cg fun y => by ring⟩
  --> ⊢ hf (-338) (hy x) (hy x) = 1 / 2 * ip e1 e1
  have J (k) := W.1.ibp (N.mono fun y h => (Gr.un h.2 k).mul (ge h.1)) k ((Tame.un x k).dec e1D).sq
  --> J : ∀ (k : Fin 3), (Sq fun x_1 => ‖x_1 - x‖⁻¹ * ((if k = k then 1 else 0) - un x k x_1 * un x k x_1) * e1 x_1 + un x k x_1 * (-26 * un 0 k x_1 * e1 x_1)) → (ip (D k (hy x)) fun x_1 => un x k x_1 * e1 x_1) = -ip (hy x) fun x_1 => ‖x_1 - x‖⁻¹ * ((if k = k then 1 else 0) - un x k x_1 * un x k x_1) * e1 x_1 + un x k x_1 * (-26 * un 0 k x_1 * e1 x_1)
  have S (k : Fin 3) : Sq fun y => ‖y - x‖⁻¹ * ((if k = k then 1 else 0) - un x k y * un x k y) * e1 y + un x k y * (-26 * un 0 k y * e1 y) :=
    cg (P := Sq) (((Tame.dec (f := fun y => 1 - un x k y ^ 2) (by tame) e1D).singA x).add (Tame.dec (f := fun y => -26 * un x k y * un 0 k y) (by tame) e1D).sq) fun y => by simp; /-> k : Fin 3;  y : Space  ⊢ ‖y - x‖⁻¹ * ((1 - un x k y ^ 2) * e1 y) + -(26 * un x k y * un 0 k y * e1 y) = ‖y - x‖⁻¹ * (1 - un x k y * un x k y) * e1 y + -(un x k y * (26 * un 0 k y * e1 y)) -/ ring
  have I (k) := ((HI.ip (W.1.sq k) ((Tame.un x k).dec e1D).sq).add (.ip W.1.dec.sq (S k))).val (add_eq_zero_iff_eq_neg.2 (J k (S k)))
  --> I : ∀ (k : Fin 3), HI (fun x_1 => D k (hy x) x_1 * (un x k x_1 * e1 x_1) + hy x x_1 * (‖x_1 - x‖⁻¹ * ((if k = k then 1 else 0) - un x k x_1 * un x k x_1) * e1 x_1 + un x k x_1 * (-26 * un 0 k x_1 * e1 x_1))) 0
  refine ((W.hf (-338) W.1).eq (((HI.ip e1D.sq e1D.sq).sub (.sum univ fun k _ => I k)).mul (1/2)) (cof (N.mono fun y h => ?_))).trans (by simp)
  --> y : Space;  h : y ≠ 0 ∧ y ≠ x
  --> ⊢ hy x y * (2 * (‖y - x‖⁻¹ * ky x y + (26 * ‖y‖⁻¹ - 338) * hy x y) / 2 - (26 * ‖y‖⁻¹ + -338) * hy x y) = 1 / 2 * (e1 y * e1 y - ∑ i, (D i (hy x) y * (un x i y * e1 y) + hy x y * (‖y - x‖⁻¹ * ((if i = i then 1 else 0) - un x i y * un x i y) * e1 y + un x i y * (-26 * un 0 i y * e1 y))))
  have r : ‖y - x‖ * ‖y - x‖⁻¹ = 1 := mul_inv_cancel₀ (by simpa [sub_eq_zero] using h.2)
  simp only [K h, (gr h).2]; simp only [hy, Fin.sum_univ_three, if_true]
  linear_combination e1 y ^ 2 * ((1 - ‖y - x‖ * ‖y - x‖⁻¹) / 2 * un_sq h.2)
lemma baz {r f g : ℝ} (h : 0 < r) : 2 * (f * g) - r * (g * g) ≤ r⁻¹ * (f * f) := by
  rw [le_inv_mul_iff₀ h]; /-> ⊢ r * (2 * (f * g) - r * (g * g)) ≤ f * f -/ nlinarith [sq_nonneg (f - r * g)]
lemma Tame.cmp {E : Type} [NormedAddCommGroup E] [MeasurableSpace E] {f : F1} (a : Tame f) {u : E → Space} (m : Measurable u) (h : ∀ x, ‖u x‖ ≤ ‖x‖) : Tame fun x => f (u x) := ⟨a.m.comp m, fun c hc => by
  --> ⊢ ∃ C, 0 ≤ C ∧ ∀ (x : E), |f (u x)| ≤ C * rexp (c * ‖x‖)
  obtain ⟨A, z, a⟩ := a.b c hc; /-> A : ℝ;  z : 0 ≤ A;  a : ∀ (x : Space), |f x| ≤ A * rexp (c * ‖x‖) -/ exact ⟨A, z, fun x => (a _).trans (by gcongr; /-> x : E  ⊢ ‖u x‖ ≤ ‖x‖ -/ exact h x)⟩⟩
def r12 (z : S2) : ℝ := ‖z.2 - z.1‖
lemma r12T : Tame r12 := (Tame.norm.add .norm).le (by unfold r12; fun_prop) fun z => by rw [r12, abs_norm]; /-> ⊢ ‖z.2 - z.1‖ ≤ ‖z‖ + ‖z‖ -/ linarith [norm_sub_le z.2 z.1, norm_fst_le z, norm_snd_le z]
lemma r12p : ∀ᵐ z, 0 < r12 z := (Measure.ae_prod_iff_ae_ae (measurableSet_lt measurable_const r12T.m)).2 (.of_forall fun x => cof ((ne0 x).mono fun y h => by simpa [r12, sub_eq_zero]))
notation "F2" => S2 → ℝ
def kr (e : ℕ) : F2 → F2 → ℝ := wp fun z => r12 z ^ e / r12 z
lemma krI (e) {f g : F2} (a : Dec f) (b : Dec g) : HI (fun z => r12 z ^ e / r12 z * (f z * g z)) (kr e f g) :=
  .of ((((r12T.pow e).dec (a.mul b)).coul measurable_id fun _ => le_rfl).congr (.of_forall fun z => by simp only [r12, id]; /-> ⊢ ‖z.2 - z.1‖⁻¹ * (‖z.2 - z.1‖ ^ e * (f z * g z)) = ‖z.2 - z.1‖ ^ e / ‖z.2 - z.1‖ * (f z * g z) -/ ring))
lemma krF (e) : SF DecS (kr e) := wpF fun _ a _ b => (krI e a b).i
def tp (f g : F1) : F2 := fun z => f z.1 * g z.2
lemma tpD {f g} (a : Dec f) (b : Dec g) : tp f g ∈ DecS := a.prod b
lemma tp_ip (f g u v) : ip (tp f g) (tp u v) = ip f u * ip g v := (ic fun z => by unfold tp; ring).trans (integral_prod_mul (fun x => f x * u x) fun x => g x * v x)
section
variable {α β : Type} [MeasureSpace α] [MeasureSpace β] [SigmaFinite (volume : Measure α)] [SigmaFinite (volume : Measure β)]
lemma HI.fub {f : α × β → ℝ} {v} (h : HI f v) : HI (fun x => ∫ y, f (x, y)) v := ⟨h.i.integral_prod_left, (integral_prod _ h.i).symm.trans h.e⟩
lemma sq_sl {f : α × β → ℝ} (a : Sq f) : ∀ᵐ x, Sq fun y => f (x, y) := by
  filter_upwards [(imul a a).prod_right_ae, a.1.prodMk_left] with x h m; exact sq_of m h
lemma sq_ct {f : α × β → ℝ} {p : β → ℝ} (a : Sq f) (b : Sq p) : Sq fun x => ip (fun y => f (x, y)) p := by
  have m : AEStronglyMeasurable fun x => ip (fun y => f (x, y)) p := (a.1.mul b.1.comp_snd).integral_prod_right'
  refine sq_of m (((HI.ip a a).fub.i.mul_const (ip p p)).mono' (m.mul m) ((sq_sl a).mono fun x h => ?_))
  --> x : α;  h : Sq fun y => f (x, y)
  --> ⊢ ‖ip (fun y => f (x, y)) p * ip (fun y => f (x, y)) p‖ ≤ (∫ (y : β), f (x, y) * f (x, y)) * ip p p
  rw [norm_eq_abs, abs_mul_self, ← sq]; /-> ⊢ ip (fun y => f (x, y)) p ^ 2 ≤ (∫ (y : β), f (x, y) * f (x, y)) * ip p p -/ exact ipcs h b
end
lemma Dec.sl {f : F2} (a : Dec f) (x) : Dec fun y => f (x, y) := a.comp (by fun_prop) fun y => norm_snd_le (x, y)
lemma ip_tp {f : F2} {u v} (a : Dec f) (b : Dec u) (c : Dec v) : ip (fun x => ip (fun y => f (x, y)) v) u = ip f (tp u v) :=
  (ic fun x => by dsimp only; rw [ip, ← integral_mul_const]; exact ic fun y => by ring).trans (HI.ip a.sq (b.prod c).sq).fub.e
lemma ON.bes2 {M p} (on : ON (α := Space) M p) {A} (ps : ∀ x, 0 ≤ qf M A x x) {F : ℕ → F1} (s : ∀ i < M, Sq (F i)) : ∑ a ∈ range M, qf M A (fun i => ip (F i) (p a)) (fun i => ip (F i) (p a)) ≤ tr M A F F := by
  have := (HI.qf A (fun i h => on.rsq (s i h)) fun i h => on.rsq (s i h)).e ▸ integral_nonneg fun x => ps _
  --> this : 0 ≤ tr M A (fun i => _root_.rem M p (F i)) fun i => _root_.rem M p (F i)
  rw [← sub_nonneg]; refine this.trans_eq ?_
  --> ⊢ (tr M A (fun i => _root_.rem M p (F i)) fun i => _root_.rem M p (F i)) = tr M A F F - ∑ a ∈ range M, …
  simp only [tr, qf]; rw [sum_comm (f := fun a i => ∑ j ∈ range M, ip (F i) (p a) * _ * _), ← sum_sub_distrib]; refine sr fun i hi => ?_
  --> i : ℕ;  hi : i < M
  --> ⊢ ∑ x ∈ range M, A i x * ip (_root_.rem M p (F i)) (_root_.rem M p (F x)) = ∑ j ∈ range M, A i j * ip (F i) (F j) - ∑ x ∈ range M, ∑ j ∈ range M, ip (F i) (p x) * A i j * ip (F j) (p x)
  rw [sum_comm, ← sum_sub_distrib]; refine sr fun j hj => ?_
  --> j : ℕ;  hj : j < M
  --> ⊢ A i j * ip (_root_.rem M p (F i)) (_root_.rem M p (F j)) = A i j * ip (F i) (F j) - ∑ x ∈ range M, …
  rw [on.rem (s i hi) (s j hj), mul_sub, mul_sum]; congr 1; /-> ⊢ ∑ i_1 ∈ range M, A i j * (ip (F i) (p i_1) * ip (F j) (p i_1)) = … -/ sring
def hw (c : F1) : F2 := fun z => c z.1 * hy z.1 z.2
def kw (c : F1) : F2 := fun z => c z.1 * ky z.1 z.2
lemma hwD {c} (a : Dec c) : Dec (hw c) := cg (r12T.dec (a.prod e1D)) fun z => by simp only [hw, hy, r12]; /-> ⊢ ‖z.2 - z.1‖ * (c z.1 * e1 z.2) = c z.1 * (‖z.2 - z.1‖ * e1 z.2) -/ ring
lemma kwD {c} (a : Dec c) : Dec (kw c) := cg (((((Tame.norm.cmp measurable_snd norm_snd_le).mul (.const 26)).sub (.const 1)).sub ((Tame.const 26).mul (.sum univ fun k => ((Tame.co k).cmp measurable_fst norm_fst_le).mul ((Tame.un 0 k).cmp measurable_snd norm_snd_le)))).dec (a.prod e1D)) fun z => by simp only [kw, ky]; /-> ⊢ (‖z.2‖ * 26 - 1 - 26 * ∑ x, z.1.ofLp x * un 0 x z.2) * (c z.1 * e1 z.2) = c z.1 * ((26 * ‖z.2‖ - 1 - 26 * ∑ x, z.1.ofLp x * un 0 x z.2) * e1 z.2) -/ ring
def nr (c : F1) : F1 := fun x => ‖x‖ * c x
lemma pair0 {f g : F2} (a : Dec f) (b : Dec g) : 2 * ip f g - kr 2 g g ≤ kr 0 f f :=
  (((HI.ip a.sq b.sq).mul 2).sub (krI 2 b b)).le (krI 0 a a) (r12p.mono fun z h => by simpa [sq] using baz (f := f z) (g := g z) h)
lemma pair1 {M p A} (on : ON M p) (pd : ∀ i < M, Dec (p i)) (ob : OB M p (-338) A) (ps : ∀ x, 0 ≤ qf M A x x) {f g : F2} {c : F1} (a : Dec f) (b : Dec g) (cd : Dec c)
    (h : ∀ᵐ x, H1 fun y => f (x, y)) {K} (I : HI (fun x => hf (-338) (fun y => f (x, y)) (fun y => f (x, y))) K) :
    2 * ip f g - kr 2 g g + 0.29 * ip g (kw c) - 0.021025 * kr 0 (kw c) (kw c) - 0.0725 * (ip e1 e1 * ip c c) - 6e-7 * (ip e1 e1 * ip (nr c) (nr c) + ip (nr e1) (nr e1) * ip c c)
      + 0.145 * ∑ i ∈ range M, qf M A (fun j => ip (f - hw c) (tp (p i) (p j))) (fun j => ip (f - hw c) (tp (p i) (p j))) ≤ kr 0 f f + 0.145 * K + 1e-6 * ip f f := by
  have W := hwD cd; have k := kwD cd; have d : Dec (f - hw c) := DecS.sub_mem a W
  --> W : Dec (hw c);  k : Dec (kw c)
  have h1 := ((((((HI.ip a.sq b.sq).mul 2).sub (krI 2 b b)).add ((HI.ip b.sq k.sq).mul 0.29)).sub ((krI 0 k k).mul 0.021025)).sub ((krI 0 a k).mul 0.29)).le (krI 0 a a) (r12p.mono fun z h => by
    --> z : S2;  h : 0 < r12 z
    --> ⊢ 2 * (f z * g z) - r12 z ^ 2 / r12 z * (g z * g z) + 0.29 * (g z * kw c z) - 21025e-6 * (r12 z ^ 0 / r12 z * (kw c z * kw c z)) - 0.29 * (r12 z ^ 0 / r12 z * (f z * kw c z)) ≤ r12 z ^ 0 / r12 z * (f z * f z)
    convert baz (f := f z) (g := g z - 0.145 * kw c z / r12 z) h using 1 <;> field_simp; /-> ⊢ g z * r12 z * (2 * f z - g z * r12 z + 0.29 * kw c z) - kw c z ^ 2 * 21025e-6 - f z * 0.29 * kw c z = (g z * r12 z - kw c z * 0.145) * (2 * f z - (g z * r12 z - kw c z * 0.145)) -/ ring)
  --> h1 : 2 * ip f g - kr 2 g g + 0.29 * ip g (kw c) - 21025e-6 * kr 0 (kw c) (kw c) - 0.29 * kr 0 f (kw c) ≤ kr 0 f f
  have s i (hi : i < M) := sq_ct d.sq (pd i hi).sq
  --> s : ∀ i < M, Sq fun x => ip (fun y => (f - hw c) (x, y)) (p i)
  have h2 := (on.bes2 ps s).trans ((HI.qf A s s).le (((I.sub ((krI 0 a k).fub.mul 2)).add ((HI.ip cd.sq cd.sq).mul (1/2 * ip e1 e1))).add ((HI.ip d.sq d.sq).fub.mul 1e-6)) (h.mono fun x h => by
    --> x : Space;  h : H1 fun y => f (x, y)
    --> ⊢ (qf M A (fun i => ip (fun y => (f - hw c) (x, y)) (p i)) fun i => ip (fun y => (f - hw c) (x, y)) (p i)) ≤ ((hf (-338) (fun y => f (x, y)) fun y => f (x, y)) - 2 * ∫ (y : Space), r12 (x, y) ^ 0 / r12 (x, y) * (f (x, y) * kw c (x, y))) + 1 / 2 * ip e1 e1 * (c x * c x) + 1e-6 * ∫ (y : Space), (f - hw c) (x, y) * (f - hw c) (x, y)
    obtain ⟨w1, w2, w3⟩ := hyW x
    --> w1 : H1 (hy x);  w2 : hf (-338) (hy x) (hy x) = 1 / 2 * ip e1 e1
    --> w3 : ∀ (f : Space → ℝ), H1 f → HI (fun y => ‖y - x‖⁻¹ * f y * ky x y) (hf (-338) f (hy x))
    have m := H1S.smul_mem (c x) w1
    --> m : c x • hy x ∈ H1S
    refine (ob _ (H1S.sub_mem h m)).trans_eq ?_
    --> ⊢ hf (-338) ((fun y => f (x, y)) - c x • hy x) ((fun y => f (x, y)) - c x • hy x) + 1e-6 * ip ((fun y => f (x, y)) - c x • hy x) ((fun y => f (x, y)) - c x • hy x) = …
    rw [(hfF _).sub h m, (hfF _).smul w1 w1, ((hfF _).r h).smul _ w1, w2, ← ((w3 _ h).mul (c x)).e, mul_comm (c x * c x)]
    --> ⊢ (… - 2 * ∫ (x_1 : Space), c x * (‖x_1 - x‖⁻¹ * f (x, x_1) * ky x x_1)) + 1 / 2 * ip e1 e1 * (c x * c x) + 1e-6 * ip ((fun y => f (x, y)) - c x • hy x) ((fun y => f (x, y)) - c x • hy x) = ((hf (-338) (fun y => f (x, y)) fun y => f (x, y)) - …) + 1 / 2 * ip e1 e1 * (c x * c x) + …
    congr 4; /-> ⊢ ∫ (x_1 : Space), c x * (‖x_1 - x‖⁻¹ * f (x, x_1) * ky x x_1) = ∫ (y : Space), r12 (x, y) ^ 0 / r12 (x, y) * (f (x, y) * kw c (x, y)) -/ exact ic fun y => by simp only [r12, kw]; /-> y : Space  ⊢ c x * (‖y - x‖⁻¹ * f (x, y) * ky x y) = ‖y - x‖ ^ 0 / ‖y - x‖ * (f (x, y) * (c x * ky x y)) -/ ring))
  --> h2 : (∑ a ∈ range M, qf M A (fun i => ip (fun x => ip (fun y => (f - hw c) (x, y)) (p i)) (p a)) fun i => ip (fun x => ip (fun y => (f - hw c) (x, y)) (p i)) (p a)) ≤ K - 2 * kr 0 f (kw c) + 1 / 2 * ip e1 e1 * ip c c + 1e-6 * ip (f - hw c) (f - hw c)
  rw [sr fun i hi => qf_congr (fun _ _ _ _ => rfl) (fun j hj => ip_tp d (pd i hi) (pd j hj)) (fun j hj => ip_tp d (pd i hi) (pd j hj))] at h2
  --> h2 : (∑ i ∈ range M, qf M A (fun j => ip (f - hw c) (tp (p i) (p j))) fun j => ip (f - hw c) (tp (p i) (p j))) ≤ …
  have n1 : Sq (tp (nr c) e1) := ((Tame.norm.dec cd).prod e1D).sq
  have n2 : Sq (tp c (nr e1)) := (cd.prod (Tame.norm.dec e1D)).sq
  have h3 := (HI.ip W.sq W.sq).le (((HI.ip n1 n1).add (.ip n2 n2)).mul 2) (.of_forall fun z => by
    --> z : S2  ⊢ hw c z * hw c z ≤ 2 * (tp (nr c) e1 z * tp (nr c) e1 z + tp c (nr e1) z * tp c (nr e1) z)
    have : ‖z.2 - z.1‖ ^ 2 ≤ 2 * (‖z.1‖ ^ 2 + ‖z.2‖ ^ 2) := by nlinarith [norm_sub_le z.2 z.1, norm_nonneg (z.2 - z.1), sq_nonneg (‖z.1‖ - ‖z.2‖)]
    simp only [hw, hy, tp, nr]; /-> ⊢ c z.1 * (‖z.2 - z.1‖ * e1 z.2) * (c z.1 * (‖z.2 - z.1‖ * e1 z.2)) ≤ 2 * (‖z.1‖ * c z.1 * e1 z.2 * (‖z.1‖ * c z.1 * e1 z.2) + c z.1 * (‖z.2‖ * e1 z.2) * (c z.1 * (‖z.2‖ * e1 z.2))) -/ linarith [mul_le_mul_of_nonneg_right this (sq_nonneg (c z.1 * e1 z.2))])
  --> h3 : ip (hw c) (hw c) ≤ 2 * (ip (tp (nr c) e1) (tp (nr c) e1) + ip (tp c (nr e1)) (tp c (nr e1)))
  rw [tp_ip, tp_ip] at h3
  --> h3 : ip (hw c) (hw c) ≤ 2 * (ip (nr c) (nr c) * ip e1 e1 + ip c c * ip (nr e1) (nr e1))
  linarith [ipF.sub a.sq W.sq, ipF.add a.sq W.sq, ip0 (f + hw c), ip0 f, ip0 (hw c)]
end
end FileB
section FileC
open MeasureTheory Finset Filter Topology Real
noncomputable section
abbrev Sp := Metric.sphere (0 : Space) 1
def sm : Measure Sp := (volume : Measure Space).toSphere
instance smF : IsFiniteMeasure sm := by unfold sm; infer_instance
def sph (f : F1) : ℝ := ∫ w : Sp, f w ∂sm
def hat (x : Space) : Space := ‖x‖⁻¹ • x
lemma spn (w : Sp) : ‖w.1‖ = 1 := by simp
lemma nsm (w : Sp) {r : ℝ} (h : 0 < r) : ‖r • w.1‖ = r := by simp [norm_smul, h.le]
lemma hsm (w : Sp) {r : ℝ} (h : 0 < r) : hat (r • w.1) = w := by rw [hat, nsm w h, inv_smul_smul₀ h.ne']
lemma spI {f : F1} (c : Continuous f) : Integrable (fun w : Sp => f w) sm := (c.comp continuous_subtype_val).integrable_of_hasCompactSupport (.of_compactSpace _)
lemma sph_cm (c) (f : F1) : sph (fun x => c * f x) = c * sph f := integral_const_mul _ _
lemma sph_sum {n} {f : ℕ → F1} (h : ∀ i, Continuous (f i)) : sph (fun x => ∑ i ∈ range n, f i x) = ∑ i ∈ range n, sph (f i) := integral_finsetSum _ fun i _ => spI (h i)
lemma sph_cg {f g : F1} (h : ∀ x, f x = g x) : sph f = sph g := ic fun _ => h _
lemma sph_lin {n} {f : F1} (c : ℕ → ℝ) (g : ℕ → F1) (h : ∀ i, Continuous (g i)) (e : ∀ x, f x = ∑ i ∈ range n, c i * g i x) : sph f = ∑ i ∈ range n, c i * sph (g i) := by
  rw [sph_cg e, sph_sum fun i => (h i).const_mul _]; /-> ⊢ (∑ i ∈ range n, sph fun x => c i * g i x) = ∑ i ∈ range n, c i * sph (g i) -/ simp only [sph_cm]
lemma ioi {f g : ℝ → ℝ} (h : ∀ r, 0 < r → f r = g r) : ∫ r in Set.Ioi 0, f r = ∫ r in Set.Ioi 0, g r := setIntegral_congr_fun measurableSet_Ioi h
lemma polar {f : F1} (h : Integrable f) : ∫ x, f x = ∫ r in Set.Ioi (0:ℝ), r ^ 2 * sph fun w => f (r • w) := …  -- left out, as it's proved elsewhere
lemma polar2 {f A : F1} {g : ℝ → ℝ} (h : Integrable f) (e : ∀ (w : Sp) r, 0 < r → r ^ 2 * f (r • w.1) = g r * A w) : ∫ x, f x = (∫ r in Set.Ioi 0, g r) * sph A := by
  rw [polar h, ← integral_mul_const]; refine ioi fun r hr => ?_
  --> r : ℝ;  hr : 0 < r  ⊢ (r ^ 2 * sph fun w => f (r • w)) = g r * sph A
  rw [← sph_cm, ← sph_cm]; /-> ⊢ (sph fun x => r ^ 2 * f (r • x)) = sph fun x => g r * A x -/ exact ic fun w => e w r hr
lemma gam (n : ℕ) {c : ℝ} (h : 0 < c) : ∫ r in Set.Ioi (0:ℝ), r ^ n * exp (-c * r) = n.factorial / c ^ (n+1) := by
  have := integral_rpow_mul_exp_neg_mul_Ioi (a := n + 1) (by positivity) h
  rw [add_sub_cancel_right, Gamma_nat_eq_factorial, ← Nat.cast_succ] at this
  simp only [rpow_natCast] at this; simp only [neg_mul, this]; simp; ring
lemma gamI (n : ℕ) {c : ℝ} (h : 0 < c) : IntegrableOn (fun r : ℝ => r ^ n * exp (-c * r)) (Set.Ioi 0) := Integrable.of_integral_ne_zero (by rw [gam n h]; positivity)
lemma Tame.hat {A : F1} (c : Continuous A) : Tame fun x => A (hat x) := by
  obtain ⟨C, h⟩ := (isCompact_closedBall (0:Space) 1).exists_bound_of_continuousOn c.continuousOn
  --> C : ℝ;  h : ∀ x ∈ Metric.closedBall 0 1, ‖A x‖ ≤ C
  exact .bd (by unfold _root_.hat; fun_prop) C fun x => h _ (by simpa [_root_.hat, norm_smul] using inv_mul_le_one)
def df : ℕ → ℝ | 0 => 1 | 1 => 2 | n+2 => (n+3) * df n
def dd : ℕ → ℝ | 0 => 1 | 1 => 0 | n+2 => (n+1) * dd n
lemma df0 : ∀ n, 0 < df n | 0 => one_pos | 1 => two_pos | n+2 => by have := df0 n; rw [df]; /-> this : 0 < df n  ⊢ 0 < (↑n + 3) * df n -/ positivity
lemma dd0 : ∀ n, n % 2 = 1 → dd n = 0 | 1, _ => rfl | n+2, h => by simp [dd, dd0 n (by omega)]
lemma dd1 : ∀ n, n % 2 = 0 → dd (n+2) = df n | 0, _ => by simp [dd, df] | n+2, h => by rw [dd, dd1 n (by omega), df]; push_cast; /-> ⊢ (↑n + 2 + 1) * df n = (↑n + 3) * df n -/ ring
def ga (n : ℕ) (x : ℝ) := x ^ n * exp (-(1/2) * x ^ 2)
lemma gaI (n) : HI (ga n) (dd n * √(2 * π)) := by
  have I (n : ℕ) : Integrable (ga n) := by simpa only [rpow_natCast] using! integrable_rpow_mul_exp_neg_mul_sq (b := 1/2) (by norm_num) (s := n) (by linarith [n.cast_nonneg (α := ℝ)])
  have R (n : ℕ) : ∫ x, ga (n+1) x = n * ∫ x, ga (n-1) x := by
    have J := ((HI.of (I (n-1))).mul n).sub (.of (I (n+1)))
    --> J : HI (fun x => ↑n * ga (n - 1) x - ga (n + 1) x) ((↑n * ∫ (x : ℝ), ga (n - 1) x) - ∫ (x : ℝ), ga (n + 1) x)
    have := integral_eq_zero_of_hasDerivAt_of_integrable (fun x => ((hasDerivAt_pow n x).mul ((hasDerivAt_pow 2 x).const_mul (-(1/2))).exp).congr_deriv (by simp [ga]; ring)) J.i (I n)
    --> this : ∫ (x : ℝ), ↑n * ga (n - 1) x - ga (n + 1) x = 0
    linarith [J.e]
  refine ⟨I n, ?_⟩
  --> ⊢ ∫ (x : ℝ), ga n x = dd n * √(2 * π)
  induction n using Nat.twoStepInduction with
  --> ⊢ ∫ (x : ℝ), ga 0 x = dd 0 * √(2 * π)
  | zero => simp only [ga, pow_zero, one_mul, dd, integral_gaussian]; congr 1; /-> ⊢ π / (1 / 2) = 2 * π -/ ring
  --> ⊢ ∫ (x : ℝ), ga 1 x = dd 1 * √(2 * π)
  | one => simp [R, dd]
  --> h : ∫ (x : ℝ), ga n x = dd n * √(2 * π);  a✝ : ∫ (x : ℝ), ga (n + 1) x = dd (n + 1) * √(2 * π)
  --> ⊢ ∫ (x : ℝ), ga (n + 2) x = dd (n + 2) * √(2 * π)
  | more n h _ => rw [R]; /-> ⊢ ↑(n + 1) * ∫ (x : ℝ), ga (n + 1 - 1) x = dd (n + 2) * √(2 * π) -/ simp [h, dd, mul_assoc]
lemma sph_mo (a b c) : sph (mo a b c) = 4 * π / df (a+b+c) * (dd a * dd b * dd c) := by
  have H : HI (fun x : Space => ∏ i, ga (![a,b,c] i) (x i)) (∏ i, dd (![a,b,c] i) * √(2 * π)) :=
    ⟨(PiLp.volume_preserving_ofLp _).integrable_comp_of_integrable (Integrable.fintype_prod fun i => (gaI (![a,b,c] i)).i), by
      --> ⊢ ∫ (x : Space), ∏ i, ga (![a, b, c] i) (x.ofLp i) = ∏ i, dd (![a, b, c] i) * √(2 * π)
      rw [← (PiLp.volume_preserving_toLp (Fin 3)).integral_comp (MeasurableEquiv.toLp 2 _).measurableEmbedding]
      --> ⊢ ∫ (x : Fin 3 → ℝ), ∏ i, ga (![a, b, c] i) ((WithLp.toLp 2 x).ofLp i) ∂volume = ∏ i, dd (![a, b, c] i) * √(2 * π)
      exact (integral_fintype_prod_volume_eq_prod fun i => ga (![a,b,c] i)).trans (by simp only [(gaI _).e])⟩
  have J := H.cg (g := fun x => mo a b c x * exp (-(1/2) * ‖x‖ ^ 2)) fun x => by simp [Fin.prod_univ_three, ga, mo, nsq, mul_add, exp_add]; /-> x : Space  ⊢ x.ofLp 0 ^ a * rexp (-(2⁻¹ * x.ofLp 0 ^ 2)) * (x.ofLp 1 ^ b * rexp (-(2⁻¹ * x.ofLp 1 ^ 2))) * (x.ofLp 2 ^ c * rexp (-(2⁻¹ * x.ofLp 2 ^ 2))) = x.ofLp 0 ^ a * x.ofLp 1 ^ b * x.ofLp 2 ^ c * (rexp (-(2⁻¹ * x.ofLp 0 ^ 2)) * rexp (-(2⁻¹ * x.ofLp 1 ^ 2)) * rexp (-(2⁻¹ * x.ofLp 2 ^ 2))) -/ ring
  --> J : HI (fun x => mo a b c x * rexp (-(1 / 2) * ‖x‖ ^ 2)) (∏ i, dd (![a, b, c] i) * √(2 * π))
  have P := polar2 (A := mo a b c) (g := ga (a+b+c+2)) J.i fun w r h => by rw [nsm w h, mo_smul, ga]; /-> w : ↑Sp;  r : ℝ;  h : 0 < r  ⊢ r ^ 2 * (r ^ (a + b + c) * mo a b c ↑w * rexp (-(1 / 2) * r ^ 2)) = r ^ (a + b + c + 2) * rexp (-(1 / 2) * r ^ 2) * mo a b c ↑w -/ ring
  --> P : ∫ (x : Space), mo a b c x * rexp (-(1 / 2) * ‖x‖ ^ 2) = (∫ (r : ℝ) in Set.Ioi 0, ga (a + b + c + 2) r) * sph (mo a b c)
  have s0 : 0 < √(2 * π) := by positivity
  have s2 := sq_sqrt two_pi_pos.le
  --> s2 : √(2 * π) ^ 2 = 2 * π
  rw [J.e, Fin.prod_univ_three] at P
  --> P : dd (![a, b, c] 0) * √(2 * π) * (dd (![a, b, c] 1) * √(2 * π)) * (dd (![a, b, c] 2) * √(2 * π)) = …
  change dd a * _ * (dd b * _) * (dd c * _) = _ at P
  --> P : dd a * √(2 * π) * (dd b * √(2 * π)) * (dd c * √(2 * π)) = …
  by_cases e : (a+b+c) % 2 = 0
  --> e : (a + b + c) % 2 = 0
  · have := integral_comp_abs (f := ga (a+b+c+2))
    --> this : ∫ (x : ℝ), ga (a + b + c + 2) |x| = 2 * ∫ (x : ℝ) in Set.Ioi 0, ga (a + b + c + 2) x
    rw [ic (g := ga (a+b+c+2)) fun x => by rw [ga, ga, sq_abs, Even.pow_abs (Nat.even_iff.2 (by omega))], (gaI _).e, dd1 _ e] at this
    --> this : df (a + b + c) * √(2 * π) = 2 * ∫ (x : ℝ) in Set.Ioi 0, ga (a + b + c + 2) x
    rw [div_mul_eq_mul_div, eq_div_iff (df0 _).ne']; apply mul_left_cancel₀ s0.ne'
    --> ⊢ √(2 * π) * (sph (mo a b c) * df (a + b + c)) = √(2 * π) * (4 * π * (dd a * dd b * dd c))
    linear_combination sph (mo a b c) * this - 2 * P + 2 * dd a * dd b * dd c * √(2 * π) * s2
  --> e : ¬(a + b + c) % 2 = 0
  · have : 0 < ∫ r in Set.Ioi 0, ga (a+b+c+2) r := by
      have := integral_rpow_mul_exp_neg_mul_rpow (p := 2) (q := (a+b+c+2:ℕ)) (b := 1/2) two_pos (lt_of_lt_of_le (by norm_num) (Nat.cast_nonneg _)) (by norm_num)
      --> this : ∫ (x : ℝ) in Set.Ioi 0, x ^ ↑(a + b + c + 2) * rexp (-(1 / 2) * x ^ 2) = (1 / 2) ^ (-(↑(a + b + c + 2) + 1) / 2) * (1 / 2) * Gamma ((↑(a + b + c + 2) + 1) / 2)
      simp only [rpow_natCast, rpow_two] at this; simp only [ga, this]; /-> this : ∫ (x : ℝ) in Set.Ioi 0, x ^ (a + b + c + 2) * rexp (-(1 / 2) * x ^ 2) = …  ⊢ 0 < (1 / 2) ^ (-(↑(a + b + c + 2) + 1) / 2) * (1 / 2) * Gamma ((↑(a + b + c + 2) + 1) / 2) -/ positivity
    obtain h | h | h : a % 2 = 1 ∨ b % 2 = 1 ∨ c % 2 = 1 := by omega
    all_goals simpa [dd0 _ h, this.ne'] using P
lemma sph_rot (R : Space ≃ₗᵢ[ℝ] Space) {A : F1} (c : Continuous A) : sph (fun x => A (R x)) = sph A := …  -- left out, as it's proved elsewhere
lemma beta1 (h : ℕ) : ∃ C : ℝ, ∀ n, dd n / df (n + 2 * h) = C * ∫ t in (-1:ℝ)..1, t ^ n * (1 - t ^ 2) ^ h := by
  induction h with
  | zero =>
    --> ⊢ ∃ C, ∀ (n : ℕ), dd n / df (n + 2 * 0) = C * ∫ (t : ℝ) in -1..1, t ^ n * (1 - t ^ 2) ^ 0
    refine ⟨1/2, fun n => ?_⟩
    --> n : ℕ  ⊢ dd n / df (n + 2 * 0) = 1 / 2 * ∫ (t : ℝ) in -1..1, t ^ n * (1 - t ^ 2) ^ 0
    rcases Nat.mod_two_eq_zero_or_one n with e | e
    --> e : n % 2 = 0
    · have := df0 n; rw [← dd1 n e, dd] at this; have := right_ne_zero_of_mul this.ne'
      --> this✝ : 0 < (↑n + 1) * dd n;  this : dd n ≠ 0
      simp [← dd1 n e, dd, pow_succ, (Nat.even_iff.2 e).neg_one_pow]; field_simp; /-> ⊢ 2 = 1 + 1 -/ ring
    --> e : n % 2 = 1
    · simp [dd0 n e, pow_succ, (Nat.odd_iff.2 e).neg_one_pow]
  | succ h ih =>
    --> ih : ∃ C, ∀ (n : ℕ), dd n / df (n + 2 * h) = C * ∫ (t : ℝ) in -1..1, t ^ n * (1 - t ^ 2) ^ h
    --> ⊢ ∃ C, ∀ (n : ℕ), dd n / df (n + 2 * (h + 1)) = C * ∫ (t : ℝ) in -1..1, t ^ n * (1 - t ^ 2) ^ (h + 1)
    obtain ⟨C, e⟩ := ih
    --> C : ℝ;  e : ∀ (n : ℕ), dd n / df (n + 2 * h) = C * ∫ (t : ℝ) in -1..1, t ^ n * (1 - t ^ 2) ^ h
    refine ⟨(2 * h + 2:ℝ)⁻¹ * C, fun n => ?_⟩
    --> n : ℕ
    --> ⊢ dd n / df (n + 2 * (h + 1)) = (2 * ↑h + 2)⁻¹ * C * ∫ (t : ℝ) in -1..1, t ^ n * (1 - t ^ 2) ^ (h + 1)
    simp only [show ∀ t : ℝ, t ^ n * (1 - t ^ 2) ^ (h+1) = t ^ n * (1 - t ^ 2) ^ h - t ^ (n+2) * (1 - t ^ 2) ^ h from fun t => by generalize_proofs; rw [pow_succ _ h]; generalize (1 - t ^ 2) ^ h = z; /-> t z : ℝ  ⊢ t ^ n * (z * (1 - t ^ 2)) = t ^ n * z - t ^ (n + 2) * z -/ ring]
    --> ⊢ dd n / df (n + 2 * (h + 1)) = (2 * ↑h + 2)⁻¹ * C * ∫ (t : ℝ) in -1..1, t ^ n * (1 - t ^ 2) ^ h - t ^ (n + 2) * (1 - t ^ 2) ^ h
    rw [intervalIntegral.integral_sub (Continuous.intervalIntegrable (by fun_prop) _ _) (Continuous.intervalIntegrable (by fun_prop) _ _), mul_assoc, mul_sub, ← e, ← e, add_right_comm n 2, show n + 2 * (h+1) = n + 2 * h + 2 from rfl, df, dd]
    --> ⊢ dd n / ((↑(n + 2 * h) + 3) * df (n + 2 * h)) = (2 * ↑h + 2)⁻¹ * (dd n / df (n + 2 * h) - (↑n + 1) * dd n / ((↑(n + 2 * h) + 3) * df (n + 2 * h)))
    have := df0 (n + 2 * h); push_cast; field_simp; /-> this : 0 < df (n + 2 * h)  ⊢ dd n * 2 * (↑h + 1) = dd n * (↑n + 2 * ↑h + 3 - (↑n + 1)) -/ ring
lemma zon1 {f : ℝ → ℝ} (c : Continuous f) (z : ∀ j ≤ 8, ∫ t in (-1:ℝ)..1, t ^ j * f t = 0) (a b k) (d : a + b + k ≤ 8) : sph (fun x => mo a b k x * f (x 2)) = 0 := by
  have II {f : ℝ → ℝ} (c : Continuous f) : IntervalIntegrable f volume (-1) 1 := c.intervalIntegrable _ _
  obtain ⟨q, qc, q0, q1⟩ : ∃ q : ℝ → ℝ, Continuous q ∧ ∫ t in (-1:ℝ)..1, q t * f t = 0 ∧ ∀ n, sph (mo a b (k+n)) = ∫ t in (-1:ℝ)..1, q t * t ^ n := by
    obtain h | h | h : a % 2 = 1 ∨ b % 2 = 1 ∨ 2 ∣ a + b := by omega
    iterate 2 exact ⟨0, continuous_const, by simp, by simp [sph_mo, dd0 _ h]⟩
    obtain ⟨h, e⟩ := h
    --> h : ℕ;  e : a + b = 2 * h
    obtain ⟨C, B⟩ := beta1 h
    --> C : ℝ;  B : ∀ (n : ℕ), dd n / df (n + 2 * h) = C * ∫ (t : ℝ) in -1..1, t ^ n * (1 - t ^ 2) ^ h
    refine ⟨fun t => 4 * π * dd a * dd b * C * (t ^ k * (1 - t ^ 2) ^ h), by fun_prop, ?_, fun n => ?_⟩
    --> ⊢ ∫ (t : ℝ) in -1..1, (fun t => 4 * π * dd a * dd b * C * (t ^ k * (1 - t ^ 2) ^ h)) t * f t = 0
    · have (t : ℝ) : t ^ k * (1 - t ^ 2) ^ h * f t = ∑ i ∈ range (h+1), ((-1) ^ i * h.choose i) * (t ^ (k + 2 * i) * f t) := by
        rw [sub_eq_neg_add, add_pow, mul_sum, sum_mul]; refine sc fun i => ?_; rw [neg_pow]; /-> i : ℕ  ⊢ t ^ k * ((-1) ^ i * (t ^ 2) ^ i * 1 ^ (h - i) * ↑(h.choose i)) * f t = … -/ ring
      simp only [mul_assoc (_ * C), this, intervalIntegral.integral_const_mul]
      --> ⊢ 4 * π * dd a * dd b * C * ∫ (x : ℝ) in -1..1, ∑ i ∈ range (h + 1), (-1) ^ i * ↑(h.choose i) * (x ^ (k + 2 * i) * f x) = 0
      rw [intervalIntegral.integral_finsetSum fun _ _ => II (by fun_prop), sum_eq_zero fun i hi => by rw [intervalIntegral.integral_const_mul, z _ (by simp at hi; omega), mul_zero], mul_zero]
    --> n : ℕ
    --> ⊢ sph (mo a b (k + n)) = ∫ (t : ℝ) in -1..1, (fun t => 4 * π * dd a * dd b * C * (t ^ k * (1 - t ^ 2) ^ h)) t * t ^ n
    · have := B (k+n)
      --> this : dd (k + n) / df (k + n + 2 * h) = C * ∫ (t : ℝ) in -1..1, t ^ (k + n) * (1 - t ^ 2) ^ h
      simp only [mul_assoc (_ * C), intervalIntegral.integral_const_mul, mul_right_comm (_ ^ k), ← pow_add]
      --> ⊢ sph (mo a b (k + n)) = 4 * π * dd a * dd b * C * ∫ (x : ℝ) in -1..1, x ^ (k + n) * (1 - x ^ 2) ^ h
      rw [sph_mo, e, add_comm (2 * h)]; /-> ⊢ 4 * π / df (k + n + 2 * h) * (dd a * dd b * dd (k + n)) = … -/ linear_combination 4 * π * dd a * dd b * this
  let L (f : ℝ → ℝ) := sph (fun x => mo a b k x * f (x 2)) - ∫ t in (-1:ℝ)..1, q t * f t
  have La {f g : ℝ → ℝ} (_ : Continuous f) (_ : Continuous g) : L (fun t => f t + g t) = L f + L g := by
    simp only [L, mul_add, sph]; rw [integral_add (spI (f := fun x => mo a b k x * f (x 2)) (by fun_prop)) (spI (f := fun x => mo a b k x * g (x 2)) (by fun_prop)), intervalIntegral.integral_add (II (by fun_prop)) (II (by fun_prop))]; /-> ⊢ ∫ (a_1 : ↑Sp), mo a b k ↑a_1 * f ((↑a_1).ofLp 2) ∂sm + ∫ (a_1 : ↑Sp), mo a b k ↑a_1 * g ((↑a_1).ofLp 2) ∂sm - ((∫ (x : ℝ) in -1..1, q x * f x) + ∫ (x : ℝ) in -1..1, q x * g x) = (∫ (w : ↑Sp), mo a b k ↑w * f ((↑w).ofLp 2) ∂sm - ∫ (t : ℝ) in -1..1, q t * f t) + (∫ (w : ↑Sp), mo a b k ↑w * g ((↑w).ofLp 2) ∂sm - ∫ (t : ℝ) in -1..1, q t * g t) -/ ring
  have Lp (p : Polynomial ℝ) : L p.eval = 0 := by
    induction p using Polynomial.induction_on' with
    --> r : Polynomial ℝ;  u : (L fun x => Polynomial.eval x p) = 0;  v : (L fun x => Polynomial.eval x r) = 0
    --> ⊢ (L fun x => Polynomial.eval x (p + r)) = 0
    | add p r u v => simp only [Polynomial.eval_add]; /-> ⊢ (L fun x => Polynomial.eval x p + Polynomial.eval x r) = 0 -/ rw [La p.continuous r.continuous, u, v, add_zero]
    --> n : ℕ;  t : ℝ  ⊢ (L fun x => Polynomial.eval x ((Polynomial.monomial n) t)) = 0
    | monomial n t => simp only [L, Polynomial.eval_monomial, mul_left_comm _ t, sph_cm, intervalIntegral.integral_const_mul, ← q1]; rw [sub_eq_zero]; congr 2; ext x; unfold mo; /-> x : Space  ⊢ x.ofLp 0 ^ a * x.ofLp 1 ^ b * x.ofLp 2 ^ k * x.ofLp 2 ^ n = x.ofLp 0 ^ a * x.ofLp 1 ^ b * x.ofLp 2 ^ (k + n) -/ ring
  have : ∀ e > 0, |L f| ≤ e * (sph (fun x => |mo a b k x|) + ∫ t in (-1:ℝ)..1, |q t|) := fun e he => by
    --> e : ℝ;  he : e > 0  ⊢ |L f| ≤ e * ((sph fun x => |mo a b k x|) + ∫ (t : ℝ) in -1..1, |q t|)
    obtain ⟨p, hp⟩ := exists_polynomial_near_of_continuousOn (-1) 1 f c.continuousOn e he
    --> p : Polynomial ℝ;  hp : ∀ x ∈ Set.Icc (-1) 1, |Polynomial.eval x p - f x| < e
    have := La (f := fun t => f t - p.eval t) (by fun_prop) p.continuous
    --> this : (L fun t => f t - Polynomial.eval t p + Polynomial.eval t p) = (L fun t => f t - Polynomial.eval t p) + L fun x => Polynomial.eval x p
    simp only [sub_add_cancel, Lp, add_zero] at this
    --> this : (L fun t => f t) = L fun t => f t - Polynomial.eval t p
    have B (y) (t) (h : t ∈ Set.Icc (-1:ℝ) 1) : ‖y * (f t - p.eval t)‖ ≤ e * |y| := by rw [norm_eq_abs, abs_mul, abs_sub_comm, mul_comm]; /-> ⊢ |Polynomial.eval t p - f t| * |y| ≤ e * |y| -/ grw [(hp t h).le]
    rw [this, mul_add, ← sph_cm, ← intervalIntegral.integral_const_mul]
    --> ⊢ |L fun t => f t - Polynomial.eval t p| ≤ (sph fun x => e * |mo a b k x|) + ∫ (x : ℝ) in -1..1, e * |q x|
    refine (abs_sub _ _).trans (add_le_add ?_ ?_) <;> rw [← norm_eq_abs]
    --> ⊢ ‖sph fun x => mo a b k x * (fun t => f t - Polynomial.eval t p) (x.ofLp 2)‖ ≤ sph fun x => e * |mo a b k x|
    · exact norm_integral_le_of_norm_le (spI (f := fun x => e * |mo a b k x|) (by fun_prop)) (.of_forall fun w => B _ _ (abs_le.1 ((cle _ _).trans (spn w).le)))
    --> ⊢ ‖∫ (t : ℝ) in -1..1, q t * (fun t => f t - Polynomial.eval t p) t‖ ≤ ∫ (x : ℝ) in -1..1, e * |q x|
    · exact intervalIntegral.norm_integral_le_of_norm_le (by norm_num) (.of_forall fun t h => B _ _ ⟨h.1.le, h.2⟩) (II (by fun_prop))
  simpa [L, q0] using ge_of_tendsto (x := 𝓝[>] (0:ℝ)) ((tendsto_id.mul_const _).mono_left nhdsWithin_le_nhds) (eventually_nhdsWithin_of_forall this)
lemma zon2 {f : ℝ → ℝ} (c : Continuous f) (z : ∀ j ≤ 8, ∫ t in (-1:ℝ)..1, t ^ j * f t = 0) {A} (h : A ∈ Pol 8) (y : Sp) : sph (fun x => A x * f (inner ℝ y.1 x)) = 0 := by
  obtain ⟨R, e⟩ : ∃ R : Space ≃ₗᵢ[ℝ] Space, R (ee 2) = y := ⟨_, Submodule.reflection_sub (by simp [ee])⟩
  have := (Pol.smooth h).continuous
  --> this : Continuous A
  have ie (k) (x : Space) : inner ℝ (ee k) x = x k := by simp [ee, EuclideanSpace.inner_single_left]
  rw [← sph_rot R (by fun_prop), ← e]; simp only [R.inner_map_map, ie]
  --> ⊢ (sph fun x => A (R x) * f (x.ofLp 2)) = 0
  have P (k n) : (fun x => R x k ^ n) ∈ Pol n := mcg (Pol.lin (R.symm (ee k)) n) fun x => by rw [← R.inner_map_map, R.apply_symm_apply, ie]
  have m : (fun x => A (R x)) ∈ Pol 8 := Pol.le (S := (Pol 8).comap (LinearMap.funLeft ℝ ℝ R)) (fun a b c d => Pol.mono d (Pol.mul (Pol.mul (P 0 a) (P 1 b)) (P 2 c))) h
  have I {A} (h : A ∈ Pol 8) := spI (f := fun x => A x * f (x 2)) ((Pol.smooth h).continuous.mul (by fun_prop))
  --> I : ∀ {A : Space → ℝ}, A ∈ Pol 8 → Integrable (fun w => A ↑w * f ((↑w).ofLp 2)) sm
  exact LF.span (S := Pol 8) (l := fun A => sph fun x => A x * f (x 2)) ⟨fun a b => by simp only [Pi.add_apply, add_mul]; exact integral_add (I a) (I b), fun c _ _ => by simp [mul_assoc, sph_cm]⟩ le_rfl (fun _ ⟨a, b, k, d, e⟩ => e ▸ zon1 c z a b k d) _ m
def Pc (l m : ℕ) : ℝ := if (l + m) % 2 = 0 ∧ m ≤ l then (-1) ^ ((l - m) / 2) * l.choose ((l - m) / 2) * (l + m).choose l / 2 ^ l else 0
def Pl (l : ℕ) (t : ℝ) := ∑ m ∈ range 9, Pc l m * t ^ m
@[fun_prop] lemma Pl_c (l) : Continuous (Pl l) := by unfold Pl; fun_prop
def ka (e l : ℕ) : ℝ := if e = 0 then 1 else 1 / (1 - 2 * l)
def kb (e l : ℕ) : ℝ := if e = 0 then 0 else 1 / (2 * l + 3)
def k0 (e l : ℕ) (r s : ℝ) := (min r s / max r s) ^ l * (max r s ^ e / max r s)
def kk (e l : ℕ) (r s : ℝ) := ka e l * k0 e l r s + kb e l * k0 e (l+2) r s
lemma legm {e} (he : e = 0 ∨ e = 2) {r s : ℝ} (h : 0 < r) (k : r < s) {j} (hj : j ≤ 8) {f : ℝ → ℝ} (c : Continuous f) (hf : ∀ t ≤ 1, f t = √(r^2 + s^2 - 2*r*s*t) ^ e / √(r^2 + s^2 - 2*r*s*t)) :
    ∫ t in (-1:ℝ)..1, t ^ j * f t = ∫ t in (-1:ℝ)..1, t ^ j * ∑ l ∈ range 9, kk e l r s * Pl l t := by
  have s0 := h.trans k
  --> s0 : 0 < s
  have := intervalIntegral.integral_comp_mul_deriv (a := s + r) (b := s - r) (g := fun t => t ^ j * f t) (f := fun u => (-u^2 + (r^2+s^2)) / (2*r*s)) (f' := fun u => -u / (r*s)) (fun u _ => (((hasDerivAt_pow 2 u).neg.add_const _).div_const _).congr_deriv (by simp; ring)) (by fun_prop) (by fun_prop)
  --> this : ∫ (x : ℝ) in s + r..s - r, ((fun t => t ^ j * f t) ∘ fun u => (-u ^ 2 + (r ^ 2 + s ^ 2)) / (2 * r * s)) x * (-x / (r * s)) = ∫ (x : ℝ) in (-(s + r) ^ 2 + (r ^ 2 + s ^ 2)) / (2 * r * s)..(-(s - r) ^ 2 + (r ^ 2 + s ^ 2)) / (2 * r * s), x ^ j * f x
  rw [show (-(s+r)^2 + (r^2+s^2)) / (2*r*s) = -1 by field_simp; ring, show (-(s-r)^2 + (r^2+s^2)) / (2*r*s) = 1 by field_simp; ring] at this
  --> this : … = ∫ (x : ℝ) in -1..1, x ^ j * f x
  rw [← this, intervalIntegral.integral_congr (g := fun u => -(r*s)⁻¹ / (2*r*s) ^ j * ∑ i ∈ range (j+1), ((-1) ^ i * (r^2+s^2) ^ (j-i) * j.choose i) * u ^ (2*i+e)) fun u hu => by
    --> u : ℝ;  hu : u ∈ Set.uIcc (s + r) (s - r)
    --> ⊢ ((fun t => t ^ j * f t) ∘ fun u => (-u ^ 2 + (r ^ 2 + s ^ 2)) / (2 * r * s)) u * (-u / (r * s)) = (fun u => -(r * s)⁻¹ / (2 * r * s) ^ j * ∑ i ∈ range (j + 1), (-1) ^ i * (r ^ 2 + s ^ 2) ^ (j - i) * ↑(j.choose i) * u ^ (2 * i + e)) u
    rw [Set.uIcc_of_ge (by linarith)] at hu
    --> hu : u ∈ Set.Icc (s - r) (s + r)
    have u0 : 0 < u := by linarith [hu.1]
    dsimp only [Function.comp]
    --> ⊢ ((-u ^ 2 + (r ^ 2 + s ^ 2)) / (2 * r * s)) ^ j * f ((-u ^ 2 + (r ^ 2 + s ^ 2)) / (2 * r * s)) * (-u / (r * s)) = …
    rw [hf _ (by rw [div_le_one (by positivity)]; nlinarith [hu.1]), show r^2 + s^2 - 2*r*s*((-u^2 + (r^2+s^2)) / (2*r*s)) = u ^ 2 by field_simp; ring, sqrt_sq u0.le, div_pow, add_pow]
    --> ⊢ (∑ m ∈ range (j + 1), (-u ^ 2) ^ m * (r ^ 2 + s ^ 2) ^ (j - m) * ↑(j.choose m)) / (2 * r * s) ^ j * (u ^ e / u) * (-u / (r * s)) = …
    simp only [sum_div, sum_mul, mul_sum]; refine sc fun i => ?_; rw [neg_pow, pow_add u, pow_mul]; /-> i : ℕ  ⊢ (-1) ^ i * (u ^ 2) ^ i * (r ^ 2 + s ^ 2) ^ (j - i) * ↑(j.choose i) / (2 * r * s) ^ j * (u ^ e / u) * (-u / (r * s)) = -(r * s)⁻¹ / (2 * r * s) ^ j * (… * ((u ^ 2) ^ i * u ^ e)) -/ field_simp]
  --> ⊢ ∫ (x : ℝ) in s + r..s - r, -(r * s)⁻¹ / (2 * r * s) ^ j * ∑ i ∈ range (j + 1), (-1) ^ i * (r ^ 2 + s ^ 2) ^ (j - i) * ↑(j.choose i) * x ^ (2 * i + e) = …
  have (t : ℝ) : t ^ j * ∑ l ∈ range 9, kk e l r s * Pl l t = ∑ m ∈ range 9, (∑ l ∈ range 9, kk e l r s * Pc l m) * t ^ (j+m) := by
    simp only [Pl, mul_sum, sum_mul]; rw [sum_comm]; /-> ⊢ ∑ y ∈ range 9, ∑ x ∈ range 9, t ^ j * (kk e x r s * (Pc x y * t ^ y)) = ∑ x ∈ range 9, ∑ i ∈ range 9, kk e i r s * Pc i x * t ^ (j + x) -/ sring
  simp only [this]
  --> ⊢ … = ∫ (t : ℝ) in -1..1, ∑ m ∈ range 9, (∑ l ∈ range 9, kk e l r s * Pc l m) * t ^ (j + m)
  rw [intervalIntegral.integral_const_mul]
  --> ⊢ -(r * s)⁻¹ / (2 * r * s) ^ j * ∫ (x : ℝ) in s + r..s - r, … = …
  iterate 2 rw [intervalIntegral.integral_finsetSum fun _ _ => Continuous.intervalIntegrable (by fun_prop) _ _]
  --> ⊢ -(r * s)⁻¹ / (2 * r * s) ^ j * ∑ i ∈ range (j + 1), ∫ (x : ℝ) in s + r..s - r, … = ∑ i ∈ range 9, ∫ (x : ℝ) in -1..1, (∑ l ∈ range 9, kk e l r s * Pc l i) * x ^ (j + i)
  simp only [intervalIntegral.integral_const_mul, integral_pow, kk, k0, min_eq_left k.le, max_eq_right k.le]
  --> ⊢ -(r * s)⁻¹ / (2 * r * s) ^ j * ∑ x ∈ range (j + 1), (-1) ^ x * (r ^ 2 + s ^ 2) ^ (j - x) * ↑(j.choose x) * (((s - r) ^ (2 * x + e + 1) - (s + r) ^ (2 * x + e + 1)) / (↑(2 * x + e) + 1)) = ∑ x ∈ range 9, (∑ x_1 ∈ range 9, (ka e x_1 * ((r / s) ^ x_1 * (s ^ e / s)) + kb e x_1 * ((r / s) ^ (x_1 + 2) * (s ^ e / s))) * Pc x_1 x) * ((1 ^ (j + x + 1) - (-1) ^ (j + x + 1)) / (↑(j + x) + 1))
  conv_rhs => simp only [sum_range_succ, sum_range_zero, Pc, Nat.choose_eq_descFactorial_div_factorial]; norm_num [Nat.descFactorial, Nat.factorial]
  clear * - he hj h s0
  rcases he with rfl | rfl <;> interval_cases j <;> simp only [sum_range_succ, sum_range_zero, ka, kb] <;> norm_num [Nat.choose] <;> field_simp <;> ring
def PB (l : ℕ) (B : F1) : F1 := fun x => sph fun y => B y * Pl l (inner ℝ x y)
lemma funk {e} (he : e = 0 ∨ e = 2) {r s : ℝ} (h : 0 < r) (k : 0 < s) (n : s ≠ r) {B} (hB : B ∈ Pol 8) (x : Sp) :
    sph (fun y => B y * (‖s • y - r • x.1‖ ^ e / ‖s • y - r • x.1‖)) = ∑ l ∈ range 9, kk e l r s * PB l B x := by
  let f (t : ℝ) := √(r^2 + s^2 - 2*r*s*min t 1) ^ e / √(r^2 + s^2 - 2*r*s*min t 1)
  have c : Continuous f := .div (by fun_prop) (by fun_prop) fun t => (sqrt_pos.2 (by nlinarith [mul_self_pos.2 (sub_ne_zero.2 n), mul_pos h k, min_le_right t 1])).ne'
  have cB := (Pol.smooth hB).continuous
  --> cB : Continuous B
  have Z := zon2 (f := fun t => f t - ∑ l ∈ range 9, kk e l r s * Pl l t) (c.sub (by fun_prop)) (fun j hj => by
    --> j : ℕ;  hj : j ≤ 8  ⊢ ∫ (t : ℝ) in -1..1, t ^ j * (f t - ∑ l ∈ range 9, kk e l r s * Pl l t) = 0
    simp only [mul_sub]; rw [intervalIntegral.integral_sub (Continuous.intervalIntegrable (by exact (continuous_pow _).mul c) _ _) (Continuous.intervalIntegrable (by fun_prop) _ _), sub_eq_zero]
    --> ⊢ ∫ (x : ℝ) in -1..1, x ^ j * f x = ∫ (x : ℝ) in -1..1, x ^ j * ∑ l ∈ range 9, kk e l r s * Pl l x
    rcases n.lt_or_gt with n | n
    --> n : s < r
    · rw [legm he k n hj c fun t ht => by simp only [f, min_eq_left ht, add_comm, mul_right_comm 2 r]]; /-> ⊢ ∫ (t : ℝ) in -1..1, t ^ j * ∑ l ∈ range 9, kk e l s r * Pl l t = … -/ simp only [kk, k0, min_comm, max_comm]
    --> n : r < s
    · exact legm he h n hj c fun t ht => by simp only [f, min_eq_left ht]) hB x
  --> Z : (sph fun x_1 => B x_1 * (f (inner ℝ (↑x) x_1) - ∑ l ∈ range 9, kk e l r s * Pl l (inner ℝ (↑x) x_1))) = 0
  simp only [mul_sub] at Z
  --> Z : (sph fun x_1 => B x_1 * f (inner ℝ (↑x) x_1) - B x_1 * …) = 0
  rw [sph, integral_sub (spI (f := fun y => B y * f (inner ℝ x.1 y)) (cB.mul (c.comp (by fun_prop)))) (spI (f := fun y => B y * ∑ l ∈ range 9, kk e l r s * Pl l (inner ℝ x.1 y)) (by fun_prop)), sub_eq_zero] at Z
  --> Z : ∫ (a : ↑Sp), B ↑a * f (inner ℝ ↑x ↑a) ∂sm = ∫ (a : ↑Sp), B ↑a * ∑ l ∈ range 9, kk e l r s * Pl l (inner ℝ ↑x ↑a) ∂sm
  refine (ic fun y => ?_).trans (Z.trans (sph_lin (f := fun y => B y * ∑ l ∈ range 9, kk e l r s * Pl l (inner ℝ x.1 y)) _ _ (by fun_prop) fun y => by rw [mul_sum]; /-> y : Space  ⊢ ∑ i ∈ range 9, B y * (kk e i r s * Pl i (inner ℝ (↑x) y)) = ∑ i ∈ range 9, kk e i r s * (B y * Pl i (inner ℝ (↑x) y)) -/ sring))
  --> y : ↑Sp  ⊢ (fun y => B y * (‖s • y - r • ↑x‖ ^ e / ‖s • y - r • ↑x‖)) ↑y = B ↑y * f (inner ℝ ↑x ↑y)
  have : r^2 + s^2 - 2*r*s*min (inner ℝ x.1 y.1) 1 = ‖s • y.1 - r • x.1‖ ^ 2 := by
    rw [min_eq_left (by simpa using real_inner_le_norm x.1 y.1), norm_sub_sq_real, nsm _ h, nsm _ k, real_inner_smul_left, real_inner_smul_right, real_inner_comm]; /-> ⊢ r ^ 2 + s ^ 2 - 2 * r * s * inner ℝ ↑y ↑x = s ^ 2 - 2 * (s * (r * inner ℝ ↑y ↑x)) + r ^ 2 -/ ring
  simp only [f, this, sqrt_sq (norm_nonneg _)]
def mom (A : F1) (a b c) := sph fun x => A x * mo a b c x
lemma PB_eq (l) {B : F1} (c : Continuous B) : PB l B = fun x => ∑ m ∈ range 9, ∑ i ∈ range (m+1), ∑ j ∈ range (i+1), (Pc l m * m.choose i * i.choose j * mom B j (i-j) (m-i)) * mo j (i-j) (m-i) x := by
  ext x
  --> x : Space  ⊢ PB l B x = …
  simp only [PB, Pl, inn, add_pow, mul_sum, sum_mul]
  --> ⊢ (sph fun y => ∑ x_1 ∈ range 9, ∑ x_2 ∈ range (x_1 + 1), ∑ i ∈ range (x_2 + 1), B y * (Pc l x_1 * ((x.ofLp 0 * y.ofLp 0) ^ i * (x.ofLp 1 * y.ofLp 1) ^ (x_2 - i) * ↑(x_2.choose i) * (x.ofLp 2 * y.ofLp 2) ^ (x_1 - x_2) * ↑(x_1.choose x_2)))) = …
  iterate 3 (rw [sph_sum (by fun_prop)]; refine sc fun _ => ?_)
  --> ⊢ (sph fun y => B y * (Pc l x✝² * ((x.ofLp 0 * y.ofLp 0) ^ x✝ * (x.ofLp 1 * y.ofLp 1) ^ (x✝¹ - x✝) * ↑(x✝¹.choose x✝) * (x.ofLp 2 * y.ofLp 2) ^ (x✝² - x✝¹) * ↑(x✝².choose x✝¹)))) = Pc l x✝² * ↑(x✝².choose x✝¹) * ↑(x✝¹.choose x✝) * mom B x✝ (x✝¹ - x✝) (x✝² - x✝¹) * mo x✝ (x✝¹ - x✝) (x✝² - x✝¹) x
  rw [mul_right_comm, mom, ← sph_cm]; /-> ⊢ … = sph fun x_1 => … * mo x✝ (x✝¹ - x✝) (x✝² - x✝¹) x * (B x_1 * mo x✝ (x✝¹ - x✝) (x✝² - x✝¹) x_1) -/ exact sph_cg fun y => by simp only [mo, mul_pow]; /-> y : Space  ⊢ B y * (Pc l x✝² * (x.ofLp 0 ^ x✝ * y.ofLp 0 ^ x✝ * (x.ofLp 1 ^ (x✝¹ - x✝) * y.ofLp 1 ^ (x✝¹ - x✝)) * ↑(x✝¹.choose x✝) * (x.ofLp 2 ^ (x✝² - x✝¹) * y.ofLp 2 ^ (x✝² - x✝¹)) * ↑(x✝².choose x✝¹))) = … * (x.ofLp 0 ^ x✝ * x.ofLp 1 ^ (x✝¹ - x✝) * x.ofLp 2 ^ (x✝² - x✝¹)) * (B y * (y.ofLp 0 ^ x✝ * y.ofLp 1 ^ (x✝¹ - x✝) * y.ofLp 2 ^ (x✝² - x✝¹))) -/ ring
def Ang (l) (A B : F1) := ∑ m ∈ range 9, Pc l m * ∑ i ∈ range (m+1), ∑ j ∈ range (i+1), (m.choose i * i.choose j : ℝ) * mom A j (i-j) (m-i) * mom B j (i-j) (m-i)
lemma Ang_eq (l) {A B : F1} (a : Continuous A) (c : Continuous B) : sph (fun x => A x * PB l B x) = Ang l A B := by
  simp only [PB_eq l c, Ang, mul_sum]
  --> ⊢ (sph fun x => ∑ x_1 ∈ range 9, ∑ x_2 ∈ range (x_1 + 1), ∑ i ∈ range (x_2 + 1), A x * (Pc l x_1 * ↑(x_1.choose x_2) * ↑(x_2.choose i) * mom B i (x_2 - i) (x_1 - x_2) * mo i (x_2 - i) (x_1 - x_2) x)) = ∑ x ∈ range 9, ∑ x_1 ∈ range (x + 1), ∑ i ∈ range (x_1 + 1), Pc l x * (↑(x.choose x_1) * ↑(x_1.choose i) * mom A i (x_1 - i) (x - x_1) * mom B i (x_1 - i) (x - x_1))
  iterate 3 (rw [sph_sum (by fun_prop)]; refine sc fun _ => ?_)
  --> ⊢ (sph fun x => A x * (Pc l x✝² * ↑(x✝².choose x✝¹) * ↑(x✝¹.choose x✝) * mom B x✝ (x✝¹ - x✝) (x✝² - x✝¹) * mo x✝ (x✝¹ - x✝) (x✝² - x✝¹) x)) = Pc l x✝² * (↑(x✝².choose x✝¹) * ↑(x✝¹.choose x✝) * mom A x✝ (x✝¹ - x✝) (x✝² - x✝¹) * mom B x✝ (x✝¹ - x✝) (x✝² - x✝¹))
  simp only [mul_left_comm (A _), sph_cm, mom]; /-> ⊢ ((… * sph fun x => B x * mo x✝ (x✝¹ - x✝) (x✝² - x✝¹) x) * sph fun x => A x * mo x✝ (x✝¹ - x✝) (x✝² - x✝¹) x) = Pc l x✝² * ((… * sph fun x => A x * mo x✝ (x✝¹ - x✝) (x✝² - x✝¹) x) * sph fun x => B x * mo x✝ (x✝¹ - x✝) (x✝² - x✝¹) x) -/ ring
def JJ (p N : ℕ) : ℝ := ∫ t in (0:ℝ)..1, t ^ p / (1 + t) ^ N
lemma JI (p N : ℕ) : IntervalIntegrable (fun t : ℝ => t ^ p / (1 + t) ^ N) volume 0 1 := ContinuousOn.intervalIntegrable_of_Icc zero_le_one (.div (by fun_prop) (by fun_prop) fun t h => by have := h.1; positivity)
lemma J0 (p) : JJ p 0 = 1 / (p + 1) := by simp [JJ]
lemma J1 : JJ 0 1 = log 2 := by simp [JJ, intervalIntegral.integral_comp_add_left fun t : ℝ => t⁻¹]; norm_num
lemma J2 (p N) : JJ (p+1) (N+1) = JJ p N - JJ p (N+1) := by
  unfold JJ; rw [← intervalIntegral.integral_sub (JI _ _) (JI _ _)]
  refine intervalIntegral.integral_congr fun t h => ?_
  have : 0 ≤ t := by simpa using h.1
  simp only [pow_succ]; field_simp; ring
lemma J3 (p N : ℕ) : N * JJ p (N+1) - (N - p - 1) * JJ p N = 1 / 2 ^ N := by
  have a := (JI p (N+1)).const_mul N; have b := (JI p N).const_mul (N - p - 1)
  --> a : IntervalIntegrable (fun x => ↑N * (x ^ p / (1 + x) ^ (N + 1))) volume 0 1
  --> b : IntervalIntegrable (fun x => (↑N - ↑p - 1) * (x ^ p / (1 + x) ^ N)) volume 0 1
  simp only [JJ, ← intervalIntegral.integral_const_mul]
  --> ⊢ (∫ (x : ℝ) in 0..1, ↑N * (x ^ p / (1 + x) ^ (N + 1))) - ∫ (x : ℝ) in 0..1, (↑N - ↑p - 1) * (x ^ p / (1 + x) ^ N) = 1 / 2 ^ N
  rw [← intervalIntegral.integral_sub a b, intervalIntegral.integral_eq_sub_of_hasDerivAt (f := fun t => t ^ (p+1) / (1 + t) ^ N) (fun t h => ?_) (a.sub b)]
  --> ⊢ 1 ^ (p + 1) / (1 + 1) ^ N - 0 ^ (p + 1) / (1 + 0) ^ N = 1 / 2 ^ N
  · norm_num
  --> t : ℝ;  h : t ∈ Set.uIcc 0 1
  --> ⊢ HasDerivAt (fun t => t ^ (p + 1) / (1 + t) ^ N) (↑N * (t ^ p / (1 + t) ^ (N + 1)) - (↑N - ↑p - 1) * (t ^ p / (1 + t) ^ N)) t
  have : 0 ≤ t := by simpa using h.1
  refine ((hasDerivAt_pow _ t).div (((hasDerivAt_id' t).const_add 1).fun_pow N) (by positivity)).congr_deriv ?_
  --> ⊢ (↑(p + 1) * t ^ (p + 1 - 1) * (1 + t) ^ N - t ^ (p + 1) * (↑N * (1 + t) ^ (N - 1) * 1)) / ((1 + t) ^ N) ^ 2 = ↑N * (t ^ p / (1 + t) ^ (N + 1)) - …
  cases N <;> simp [pow_succ]
  --> a : IntervalIntegrable (fun x => ↑0 * (x ^ p / (1 + x) ^ (0 + 1))) volume 0 1
  --> b : IntervalIntegrable (fun x => (↑0 - ↑p - 1) * (x ^ p / (1 + x) ^ 0)) volume 0 1
  --> ⊢ (↑p + 1) * t ^ p = -((-↑p - 1) * t ^ p)
  · ring_nf
  --> a : IntervalIntegrable (fun x => ↑(n✝ + 1) * (x ^ p / (1 + x) ^ (n✝ + 1 + 1))) volume 0 1
  --> b : IntervalIntegrable (fun x => (↑(n✝ + 1) - ↑p - 1) * (x ^ p / (1 + x) ^ (n✝ + 1))) volume 0 1
  --> ⊢ ((↑p + 1) * t ^ p * ((1 + t) ^ n✝ * (1 + t)) - t ^ p * t * ((↑n✝ + 1) * (1 + t) ^ n✝)) / ((1 + t) ^ n✝ * (1 + t) * ((1 + t) ^ n✝ * (1 + t))) = (↑n✝ + 1) * (t ^ p / ((1 + t) ^ n✝ * (1 + t) * (1 + t))) - (↑n✝ + 1 - ↑p - 1) * (t ^ p / ((1 + t) ^ n✝ * (1 + t)))
  · field_simp; /-> ⊢ t ^ p * ((↑p + 1) * (1 + t) - t * (↑n✝ + 1)) = t ^ p * (↑n✝ + 1 - (1 + t) * (↑n✝ + 1 - ↑p - 1)) -/ ring
lemma half (a b l e : ℕ) : ∫ r in Set.Ioi (0:ℝ), ∫ s in Set.Ioi (0:ℝ), (if s < r then r^(a+2) * s^(b+2) * exp (-52 * (r+s)) * k0 e l r s else 0) = (a+b+4+e).factorial / 52 ^ (a+b+4+e+1) * JJ (b+2+l) (a+b+4+e+1) := by
  generalize hN : a+b+4+e = N
  --> N : ℕ;  hN : a + b + 4 + e = N  ⊢ … = ↑N.factorial / 52 ^ (N + 1) * JJ (b + 2 + l) (N + 1)
  rw [ioi (g := fun r => ∫ t in Set.Ioc (0:ℝ) 1, t ^ (b+2+l) * (r ^ N * exp (-(52 * (1+t)) * r))) fun r h => ?_, integral_integral_swap, JJ, intervalIntegral.integral_of_le zero_le_one, ← integral_const_mul]
  --> ⊢ ∫ (y : ℝ) in Set.Ioc 0 1, ∫ (x : ℝ) in Set.Ioi 0, y ^ (b + 2 + l) * (x ^ N * rexp (-(52 * (1 + y)) * x)) = ∫ (a : ℝ) in Set.Ioc 0 1, ↑N.factorial / 52 ^ (N + 1) * (a ^ (b + 2 + l) / (1 + a) ^ (N + 1)) ∂volume
  · refine setIntegral_congr_fun measurableSet_Ioc fun t h => ?_
    --> t : ℝ;  h : t ∈ Set.Ioc 0 1
    --> ⊢ ∫ (x : ℝ) in Set.Ioi 0, t ^ (b + 2 + l) * (x ^ N * rexp (-(52 * (1 + t)) * x)) = ↑N.factorial / 52 ^ (N + 1) * (t ^ (b + 2 + l) / (1 + t) ^ (N + 1))
    have := h.1
    --> this : 0 < t
    rw [integral_const_mul, gam _ (by positivity), mul_pow]; /-> ⊢ t ^ (b + 2 + l) * (↑N.factorial / (52 ^ (N + 1) * (1 + t) ^ (N + 1))) = … -/ field_simp
  --> ⊢ Integrable (Function.uncurry fun r t => t ^ (b + 2 + l) * (r ^ N * rexp (-(52 * (1 + t)) * r))) ((volume.restrict (Set.Ioi 0)).prod (volume.restrict (Set.Ioc 0 1)))
  · refine (Integrable.mul_prod (gamI N (c := 52) (by norm_num)) (continuous_pow (b+2+l)).integrableOn_Ioc).mono' (Continuous.aestronglyMeasurable (by fun_prop)) ?_
    --> ⊢ ∀ᵐ (a : ℝ × ℝ) ∂(volume.restrict (Set.Ioi 0)).prod (volume.restrict (Set.Ioc 0 1)), ‖Function.uncurry (fun r t => …) a‖ ≤ a.1 ^ N * rexp (-52 * a.1) * a.2 ^ (b + 2 + l)
    rw [Measure.prod_restrict]; filter_upwards [ae_restrict_mem (measurableSet_Ioi.prod measurableSet_Ioc)] with ⟨r, t⟩ ⟨(a : 0 < r), (b : 0 < t), _⟩
    --> hN : a✝ + b✝ + 4 + e = N;  r t : ℝ;  a : 0 < r;  b : 0 < t;  right✝ : (r, t).2 ≤ 1
    --> ⊢ ‖Function.uncurry (fun r t => t ^ (b✝ + 2 + l) * …) (r, t)‖ ≤ (r, t).1 ^ N * rexp (-52 * (r, t).1) * (r, t).2 ^ (b✝ + 2 + l)
    dsimp; rw [abs_of_pos (by positivity), mul_comm]; gcongr; /-> ⊢ 52 ≤ 52 * (1 + t) -/ linarith
  --> r : ℝ;  h : 0 < r
  --> ⊢ (∫ (s : ℝ) in Set.Ioi 0, …) = ∫ (t : ℝ) in Set.Ioc 0 1, t ^ (b + 2 + l) * (r ^ N * rexp (-(52 * (1 + t)) * r))
  · rw [ic (g := (Set.Iio r).indicator fun s => r^(a+2) * s^(b+2) * exp (-52 * (r+s)) * k0 e l r s) fun s => by simp [Set.indicator], setIntegral_indicator measurableSet_Iio, Set.Ioi_inter_Iio, ← integral_Ioc_eq_integral_Ioo, ← intervalIntegral.integral_of_le h.le]
    --> ⊢ ∫ (x : ℝ) in 0..r, r ^ (a + 2) * x ^ (b + 2) * rexp (-52 * (r + x)) * k0 e l r x = …
    have := intervalIntegral.smul_integral_comp_mul_left (a := 0) (b := 1) (fun s => r^(a+2) * s^(b+2) * exp (-52 * (r+s)) * k0 e l r s) r
    --> this : r • ∫ (x : ℝ) in 0..1, r ^ (a + 2) * (r * x) ^ (b + 2) * rexp (-52 * (r + r * x)) * k0 e l r (r * x) = ∫ (x : ℝ) in r * 0..r * 1, r ^ (a + 2) * x ^ (b + 2) * rexp (-52 * (r + x)) * k0 e l r x
    rw [mul_zero, mul_one] at this
    --> this : … = ∫ (x : ℝ) in 0..r, …
    rw [← this, intervalIntegral.integral_of_le zero_le_one, ← integral_smul]
    --> ⊢ ∫ (a_1 : ℝ) in Set.Ioc 0 1, r • (r ^ (a + 2) * (r * a_1) ^ (b + 2) * rexp (-52 * (r + r * a_1)) * k0 e l r (r * a_1)) ∂volume = …
    refine setIntegral_congr_fun measurableSet_Ioc fun t k => ?_
    --> t : ℝ;  k : t ∈ Set.Ioc 0 1
    --> ⊢ r • (r ^ (a + 2) * (r * t) ^ (b + 2) * rexp (-52 * (r + r * t)) * k0 e l r (r * t)) = …
    have : r * t ≤ r := mul_le_of_le_one_right h.le k.2
    simp only [k0, min_eq_right this, max_eq_left this, smul_eq_mul, ← hN, mul_div_cancel_left₀ _ h.ne']; field_simp; /-> ⊢ r ^ (a + 2) * (r * t) ^ (b + 2) * t ^ l * r ^ e = t ^ (b + 2 + l) * r ^ (a + b + 4 + e) -/ ring
def R0 (e l a b : ℕ) := (a+b+4+e).factorial / 52 ^ (a+b+4+e+1) * (JJ (b+2+l) (a+b+4+e+1) + JJ (a+2+l) (a+b+4+e+1))
def R1 (e l a b : ℕ) := ka e l * R0 e l a b + kb e l * R0 e (l+2) a b
def pl (N : ℕ) (c : ℕ → ℝ) (r : ℝ) := ∑ n ∈ range N, c n * r ^ n
lemma Tame.pl (N c) : Tame fun x : Space => pl N c ‖x‖ := by unfold _root_.pl; /-> ⊢ Tame fun x => ∑ n ∈ range N, c n * ‖x‖ ^ n -/ tame
section
@[reducible] def msP : MeasureSpace ℝ := ⟨volume.restrict (Set.Ioi 0)⟩
attribute [local instance 2000] msP
local instance sfP : SigmaFinite (@volume ℝ msP) := Restrict.sigmaFinite (@volume ℝ Real.measureSpace) _
lemma posP : ∀ᵐ r : ℝ, 0 < r := ae_restrict_mem measurableSet_Ioi
lemma neP (r : ℝ) : ∀ᵐ s : ℝ, s ≠ r := ae_restrict_of_ae ((@volume ℝ Real.measureSpace).ae_ne r)
lemma rad0 (e l a b) : HI (fun z : ℝ × ℝ => z.1^(a+2) * z.2^(b+2) * exp (-52 * (z.1+z.2)) * k0 e l z.1 z.2) (R0 e l a b) := by
  have H (a b) : HI (fun z : ℝ × ℝ => if z.2 < z.1 then z.1^(a+2) * z.2^(b+2) * exp (-52 * (z.1+z.2)) * k0 e l z.1 z.2 else 0) ((a+b+4+e).factorial / 52 ^ (a+b+4+e+1) * JJ (b+2+l) (a+b+4+e+1)) := by
    refine (fun I => ⟨I, (integral_prod _ I).trans (half a b l e)⟩) ?_
    --> ⊢ Integrable … volume
    refine (Integrable.mul_prod (gamI (a+1+e) (c := 52) (by norm_num)) (gamI (b+2) (c := 52) (by norm_num))).mono' (Measurable.ite (measurableSet_lt measurable_snd measurable_fst) (by unfold k0; fun_prop) measurable_const).aestronglyMeasurable ?_
    --> ⊢ ∀ᵐ (a_1 : ℝ × ℝ) ∂(volume.restrict (Set.Ioi 0)).prod (volume.restrict (Set.Ioi 0)), ‖if a_1.2 < a_1.1 then a_1.1 ^ (a + 2) * a_1.2 ^ (b + 2) * rexp (-52 * (a_1.1 + a_1.2)) * k0 e l a_1.1 a_1.2 else 0‖ ≤ a_1.1 ^ (a + 1 + e) * rexp (-52 * a_1.1) * (a_1.2 ^ (b + 2) * rexp (-52 * a_1.2))
    rw [Measure.prod_restrict]; filter_upwards [ae_restrict_mem (measurableSet_Ioi.prod measurableSet_Ioi)] with ⟨r, s⟩ ⟨(a : 0 < r), (b : 0 < s)⟩
    --> r s : ℝ;  a : 0 < r;  b : 0 < s
    --> ⊢ ‖if (r, s).2 < (r, s).1 then (r, s).1 ^ (a✝ + 2) * (r, s).2 ^ (b✝ + 2) * rexp (-52 * ((r, s).1 + (r, s).2)) * k0 e l (r, s).1 (r, s).2 else 0‖ ≤ (r, s).1 ^ (a✝ + 1 + e) * rexp (-52 * (r, s).1) * ((r, s).2 ^ (b✝ + 2) * rexp (-52 * (r, s).2))
    dsimp only; split_ifs with h
    --> h : s < r
    --> ⊢ ‖r ^ (a✝ + 2) * s ^ (b✝ + 2) * rexp (-52 * (r + s)) * k0 e l r s‖ ≤ r ^ (a✝ + 1 + e) * rexp (-52 * r) * (s ^ (b✝ + 2) * rexp (-52 * s))
    · rw [k0, min_eq_right h.le, max_eq_left h.le, norm_of_nonneg (by positivity)]; grw [(div_le_one a).2 h.le]
      --> ⊢ … * (1 ^ l * (r ^ e / r)) ≤ …
      rw [mul_add, exp_add, one_pow]; apply le_of_eq; field_simp; /-> ⊢ r ^ (a✝ + 2) * r ^ e = r * r ^ (a✝ + 1 + e) -/ ring
    --> h : ¬s < r  ⊢ ‖0‖ ≤ r ^ (a✝ + 1 + e) * rexp (-52 * r) * (s ^ (b✝ + 2) * rexp (-52 * s))
    · rw [norm_zero]; /-> ⊢ 0 ≤ r ^ (a✝ + 1 + e) * rexp (-52 * r) * (s ^ (b✝ + 2) * rexp (-52 * s)) -/ positivity
  refine (((H a b).add ⟨(H b a).i.swap, (integral_prod_swap _).trans (H b a).e⟩).ae ?_).val (by rw [R0, add_comm b a]; /-> ⊢ ↑(a + b + 4 + e).factorial / 52 ^ (a + b + 4 + e + 1) * JJ (b + 2 + l) (a + b + 4 + e + 1) + ↑(a + b + 4 + e).factorial / 52 ^ (a + b + 4 + e + 1) * JJ (a + 2 + l) (a + b + 4 + e + 1) = ↑(a + b + 4 + e).factorial / 52 ^ (a + b + 4 + e + 1) * (JJ (b + 2 + l) (a + b + 4 + e + 1) + JJ (a + 2 + l) (a + b + 4 + e + 1)) -/ ring)
  --> ⊢ ∀ᵐ (x : ℝ × ℝ), (if x.2 < x.1 then x.1 ^ (a + 2) * x.2 ^ (b + 2) * rexp (-52 * (x.1 + x.2)) * k0 e l x.1 x.2 else 0) + ((fun z => if z.2 < z.1 then z.1 ^ (b + 2) * z.2 ^ (a + 2) * rexp (-52 * (z.1 + z.2)) * k0 e l z.1 z.2 else 0) ∘ Prod.swap) x = x.1 ^ (a + 2) * x.2 ^ (b + 2) * rexp (-52 * (x.1 + x.2)) * k0 e l x.1 x.2
  filter_upwards [show ∀ᵐ z : ℝ × ℝ, z.2 ≠ z.1 from (Measure.ae_prod_iff_ae_ae (measurableSet_eq_fun measurable_snd measurable_fst).compl).2 (.of_forall neP)] with z h
  --> z : ℝ × ℝ;  h : z.2 ≠ z.1
  --> ⊢ (if z.2 < z.1 then z.1 ^ (a + 2) * z.2 ^ (b + 2) * rexp (-52 * (z.1 + z.2)) * k0 e l z.1 z.2 else 0) + … z = z.1 ^ (a + 2) * z.2 ^ (b + 2) * rexp (-52 * (z.1 + z.2)) * k0 e l z.1 z.2
  rcases h.lt_or_gt with h | h <;> simp [h, h.not_gt, k0, min_comm, max_comm, add_comm, mul_comm]
def den (N : ℕ) (A : F1) (c : ℕ → ℝ) : F1 := fun x => A (hat x) * (pl N c ‖x‖ * exp (-52 * ‖x‖))
lemma two {e} (he : e = 0 ∨ e = 2) {A B} (hA : A ∈ Pol 8) (hB : B ∈ Pol 8) (N c d) {v} (I : HI (fun z : S2 => r12 z ^ e / r12 z * (den N A c z.1 * den N B d z.2)) v) :
    v = ∑ l ∈ range 9, Ang l A B * qf N (R1 e l) c d := by
  have cA := (Pol.smooth hA).continuous; have cB := (Pol.smooth hB).continuous
  --> cA : Continuous A;  cB : Continuous B
  let F (l) (z : ℝ × ℝ) := pl N c z.1 * pl N d z.2 * (z.1^2 * z.2^2 * exp (-52 * (z.1+z.2)) * kk e l z.1 z.2)
  have R (l) : HI (F l) (qf N (R1 e l) c d) := ((HI.sr (n := N) fun a _ => HI.sr (n := N) fun b _ => (((rad0 e l a b).mul (ka e l)).add ((rad0 e (l+2) a b).mul (kb e l))).mul (c a * d b)).cg fun z => by
    --> l : ℕ;  z : ℝ × ℝ
    --> ⊢ ∑ i ∈ range N, ∑ i_1 ∈ range N, c i * d i_1 * (ka e l * (z.1 ^ (i + 2) * z.2 ^ (i_1 + 2) * rexp (-52 * (z.1 + z.2)) * k0 e l z.1 z.2) + kb e l * (z.1 ^ (i + 2) * z.2 ^ (i_1 + 2) * rexp (-52 * (z.1 + z.2)) * k0 e (l + 2) z.1 z.2)) = F l z
    simp only [F, pl]; rw [sum_mul_sum]; simp only [sum_mul, kk]; sring).val (by unfold qf R1; /-> l : ℕ  ⊢ ∑ i ∈ range N, ∑ i_1 ∈ range N, c i * d i_1 * (ka e l * R0 e l i i_1 + kb e l * R0 e (l + 2) i i_1) = ∑ i ∈ range N, ∑ j ∈ range N, c i * (ka e l * R0 e l i j + kb e l * R0 e (l + 2) i j) * d j -/ sring)
  rw [← I.fub.e, polar I.fub.i, ← (HI.sr fun l _ => (R l).fub.mul (Ang l A B)).e]
  --> ⊢ (∫ (r : ℝ) in Set.Ioi 0, r ^ 2 * sph fun w => ∫ (y : Space), r12 (r • w, y) ^ e / r12 (r • w, y) * (den N A c (r • w, y).1 * den N B d (r • w, y).2)) = ∫ (x : ℝ), ∑ i ∈ range 9, Ang i A B * ∫ (y : ℝ), F i (x, y)
  refine integral_congr_ae (μ := @volume ℝ msP) ?_
  --> ⊢ (fun r => …) =ᵐ[volume] fun x => …
  filter_upwards [posP, ae_all_iff.2 fun l => (R l).i.prod_right_ae] with r h J
  --> r : ℝ;  h : 0 < r;  J : ∀ (i : ℕ), Integrable (fun y => F i (r, y)) volume
  --> ⊢ (r ^ 2 * sph fun w => ∫ (y : Space), r12 (r • w, y) ^ e / r12 (r • w, y) * (den N A c (r • w) * den N B d y)) = ∑ i ∈ range 9, Ang i A B * ∫ (y : ℝ), F i (r, y)
  simp only [← Ang_eq _ cA cB, mul_comm (sph _)]
  --> ⊢ … = ∑ x ∈ range 9, (∫ (y : ℝ), F x (r, y)) * sph fun x_1 => A x_1 * PB x B x_1
  rw [← sph_lin _ _ (fun l => by rw [PB_eq l cB]; fun_prop) fun _ => rfl, ← sph_cm]
  --> ⊢ (sph fun x => r ^ 2 * ∫ (y : Space), r12 (r • x, y) ^ e / r12 (r • x, y) * (den N A c (r • x) * den N B d y)) = sph fun x => ∑ i ∈ range 9, (∫ (y : ℝ), F i (r, y)) * (A x * PB i B x)
  refine ic fun x => ?_
  --> x : ↑Sp  ⊢ (fun x => …) ↑x = (fun x => …) ↑x
  have K := (((((Tame.const (r ^ 2 * den N A c (r • x.1))).mul ((Tame.dist (r • x.1)).pow e)).mul (.hat cB)).mul (.pl N d)).dec e1D).singA (r • x.1)
  --> K : Sq fun x_1 => ‖x_1 - r • ↑x‖⁻¹ * (r ^ 2 * den N A c (r • ↑x) * ‖x_1 - r • ↑x‖ ^ e * B (hat x_1) * pl N d ‖x_1‖ * e1 x_1)
  dsimp only
  --> ⊢ r ^ 2 * ∫ (y : Space), r12 (r • ↑x, y) ^ e / r12 (r • ↑x, y) * (den N A c (r • ↑x) * den N B d y) = ∑ i ∈ range 9, (∫ (y : ℝ), F i (r, y)) * (A ↑x * PB i B ↑x)
  rw [← integral_const_mul, polar ((imul K e1D.sq).congr (.of_forall fun y => by simp only [den, r12, e1]; rw [show -52 * ‖y‖ = -26 * ‖y‖ + -26 * ‖y‖ by ring, exp_add]; /-> y : Space  ⊢ ‖y - r • ↑x‖⁻¹ * (r ^ 2 * (A (hat (r • ↑x)) * (pl N c ‖r • ↑x‖ * rexp (-52 * ‖r • ↑x‖))) * ‖y - r • ↑x‖ ^ e * B (hat y) * pl N d ‖y‖ * rexp (-26 * ‖y‖)) * rexp (-26 * ‖y‖) = r ^ 2 * (‖y - r • ↑x‖ ^ e / ‖y - r • ↑x‖ * (A (hat (r • ↑x)) * (pl N c ‖r • ↑x‖ * rexp (-52 * ‖r • ↑x‖)) * (B (hat y) * (pl N d ‖y‖ * (rexp (-26 * ‖y‖) * rexp (-26 * ‖y‖)))))) -/ ring))]
  --> ⊢ (∫ (r_1 : ℝ) in Set.Ioi 0, r_1 ^ 2 * sph fun w => r ^ 2 * (r12 (r • ↑x, r_1 • w) ^ e / r12 (r • ↑x, r_1 • w) * (den N A c (r • ↑x) * den N B d (r_1 • w)))) = …
  refine Eq.trans (integral_congr_ae (μ := @volume ℝ msP) ?_) ((HI.sr (n := 9) fun l _ => (HI.of (J l)).mul (A x * PB l B x)).e.trans (by sring))
  --> ⊢ (fun r_1 => …) =ᵐ[volume] fun a => ∑ i ∈ range 9, A ↑x * PB i B ↑x * F i (r, a)
  filter_upwards [posP, neP r] with s k n
  --> s : ℝ;  k : 0 < s;  n : s ≠ r
  --> ⊢ (s ^ 2 * sph fun w => r ^ 2 * (r12 (r • ↑x, s • w) ^ e / r12 (r • ↑x, s • w) * (den N A c (r • ↑x) * den N B d (s • w)))) = ∑ i ∈ range 9, A ↑x * PB i B ↑x * F i (r, s)
  trans (A x * pl N c r * pl N d s * r^2 * s^2 * exp (-52 * (r+s))) * ∑ l ∈ range 9, kk e l r s * PB l B x
  --> ⊢ … = A ↑x * pl N c r * pl N d s * r ^ 2 * s ^ 2 * rexp (-52 * (r + s)) * ∑ l ∈ range 9, kk e l r s * PB l B ↑x
  · rw [← funk he h k n hB, ← sph_cm, ← sph_cm]; /-> ⊢ (sph fun x_1 => s ^ 2 * (r ^ 2 * (r12 (r • ↑x, s • x_1) ^ e / r12 (r • ↑x, s • x_1) * (den N A c (r • ↑x) * den N B d (s • x_1))))) = sph fun x_1 => … * (B x_1 * (‖s • x_1 - r • ↑x‖ ^ e / ‖s • x_1 - r • ↑x‖)) -/ exact ic fun y => by simp only [den, r12, hsm _ h, hsm _ k, nsm _ h, nsm _ k, mul_add, exp_add]; /-> y : ↑Sp  ⊢ s ^ 2 * (r ^ 2 * (‖s • ↑y - r • ↑x‖ ^ e / ‖s • ↑y - r • ↑x‖ * (A ↑x * (pl N c r * rexp (-52 * r)) * (B ↑y * (pl N d s * rexp (-52 * s)))))) = … * (rexp (-52 * r) * rexp (-52 * s)) * (B ↑y * (‖s • ↑y - r • ↑x‖ ^ e / ‖s • ↑y - r • ↑x‖)) -/ ring
  --> ⊢ A ↑x * pl N c r * pl N d s * r ^ 2 * s ^ 2 * rexp (-52 * (r + s)) * ∑ l ∈ range 9, kk e l r s * PB l B ↑x = …
  · simp only [mul_sum, F]; /-> ⊢ ∑ i ∈ range 9, … * (kk e i r s * PB i B ↑x) = ∑ x_1 ∈ range 9, A ↑x * PB x_1 B ↑x * (pl N c r * pl N d s * (r ^ 2 * s ^ 2 * rexp (-52 * (r + s)) * kk e x_1 r s)) -/ sring
end
def orb (N : ℕ) (A : F1) (c : ℕ → ℝ) : F1 := fun x => A (hat x) * (pl N c ‖x‖ * e1 x)
lemma orbD {A : F1} (h : Continuous A) (N c) : Dec (orb N A c) := (Tame.hat h).dec ((Tame.pl N c).dec e1D)
lemma e11 (x) : exp (-52 * ‖x‖) = e1 x * e1 x := by rw [e1, ← exp_add]; congr 1; /-> ⊢ -52 * ‖x‖ = -26 * ‖x‖ + -26 * ‖x‖ -/ ring
def conv (N : ℕ) (c d : ℕ → ℝ) (n : ℕ) := ∑ i ∈ range N, ∑ j ∈ range N, if i + j = n then c i * d j else 0
lemma orb_mul (N A B c d x) : orb N A c x * orb N B d x = den (2*N) (A * B) (conv N c d) x := by
  have (r : ℝ) : pl (2*N) (conv N c d) r = pl N c r * pl N d r := by
    simp only [pl]; rw [sum_mul_sum]; simp only [conv, sum_mul]; rw [sum_comm]; refine sr fun i _ => ?_
    --> i : ℕ;  x✝ : i < N
    --> ⊢ ∑ x ∈ range (2 * N), ∑ i_1 ∈ range N, (if i + i_1 = x then c i * d i_1 else 0) * r ^ x = ∑ j ∈ range N, c i * r ^ i * (d j * r ^ j)
    rw [sum_comm]; refine sr fun j _ => ?_
    --> j : ℕ;  x✝ : j < N
    --> ⊢ ∑ x ∈ range (2 * N), (if i + j = x then c i * d j else 0) * r ^ x = c i * r ^ i * (d j * r ^ j)
    simp [show i + j < 2 * N by omega]; /-> ⊢ c i * d j * r ^ (i + j) = c i * r ^ i * (d j * r ^ j) -/ ring
  simp only [orb, den, this, e11, Pi.mul_apply]; /-> ⊢ A (hat x) * (pl N c ‖x‖ * e1 x) * (B (hat x) * (pl N d ‖x‖ * e1 x)) = A (hat x) * B (hat x) * (pl N c ‖x‖ * pl N d ‖x‖ * (e1 x * e1 x)) -/ ring
lemma kr_orb {e} (he : e = 0 ∨ e = 2) {A B A' B'} (a : A ∈ Pol 4) (b : B ∈ Pol 4) (a' : A' ∈ Pol 4) (b' : B' ∈ Pol 4) (N c d c' d') :
    kr e (tp (orb N A c) (orb N B d)) (tp (orb N A' c') (orb N B' d')) = ∑ l ∈ range 9, Ang l (A * A') (B * B') * qf (2*N) (R1 e l) (conv N c c') (conv N d d') :=
  have D {A} (a : A ∈ Pol 4) := orbD (Pol.smooth a).continuous N
  two (A := A * A') (B := B * B') he (Pol.mul (d := 4) (e := 4) a a') (Pol.mul (d := 4) (e := 4) b b') (2*N) (conv N c c') (conv N d d') ((krI e (tpD (D a c) (D b d)) (tpD (D a' c') (D b' d'))).cg fun z => by rw [← orb_mul, ← orb_mul]; simp only [tp]; /-> ⊢ r12 z ^ e / r12 z * (orb N A c z.1 * orb N B d z.2 * (orb N A' c' z.1 * orb N B' d' z.2)) = r12 z ^ e / r12 z * (orb N A c z.1 * orb N A' c' z.1 * (orb N B d z.2 * orb N B' d' z.2)) -/ ring)
def ow (w N : ℕ) (A : F1) (c : ℕ → ℝ) : F1 := fun x => ‖x‖⁻¹ * (‖x‖ ^ w * orb N A c x)
lemma owS {A : F1} (h : Continuous A) (w N c) : Sq (ow w N A c) := ((Tame.norm.pow w).dec (orbD h N c)).sing
lemma ow1 (N A c) : orb N A c =ᵐ[volume] ow 1 N A c := cof ((ne0 0).mono fun x h => by simp [ow, h])
lemma ow2 (N A c) : nr (orb N A c) =ᵐ[volume] ow 2 N A c := cof ((ne0 0).mono fun x h => by simp [ow, nr, sq, mul_assoc, h])
lemma ip_ow {A B : F1} (a : Continuous A) (b : Continuous B) (u v N c d) : ip (ow u N A c) (ow v N B d) = sph (A * B) * qf N (fun i j => (i+j+(u+v)).factorial / 52 ^ (i+j+(u+v)+1)) c d := by
  rw [ip, polar2 (A := A * B) (g := fun r => ∑ i ∈ range N, ∑ j ∈ range N, c i * d j * (r ^ (i+j+(u+v)) * exp (-52 * r))) (imul (owS a _ _ _) (owS b _ _ _)) fun w r h => ?_, mul_comm]
  --> ⊢ sph (A * B) * ∫ (r : ℝ) in Set.Ioi 0, ∑ i ∈ range N, ∑ j ∈ range N, c i * d j * (r ^ (i + j + (u + v)) * rexp (-52 * r)) = …
  · congr 1
    --> ⊢ ∫ (r : ℝ) in Set.Ioi 0, ∑ i ∈ range N, ∑ j ∈ range N, c i * d j * (r ^ (i + j + (u + v)) * rexp (-52 * r)) = qf N (fun i j => ↑(i + j + (u + v)).factorial / 52 ^ (i + j + (u + v) + 1)) c d
    have I (i j) := Integrable.const_mul (gamI (i+j+(u+v)) (c := 52) (by norm_num)) (c i * d j)
    --> I : ∀ (i j : ℕ), Integrable (fun x => c i * d j * (x ^ (i + j + (u + v)) * rexp (-52 * x))) (volume.restrict (Set.Ioi 0))
    rw [integral_finsetSum _ fun i _ => integrable_finsetSum _ fun j _ => I i j]; refine sc fun i => ?_
    --> i : ℕ
    --> ⊢ ∫ (a : ℝ) in Set.Ioi 0, ∑ i_1 ∈ range N, c i * d i_1 * (a ^ (i + i_1 + (u + v)) * rexp (-52 * a)) = ∑ j ∈ range N, c i * … i j * d j
    rw [integral_finsetSum _ fun j _ => I i j]; refine sc fun j => ?_
    --> j : ℕ  ⊢ ∫ (a : ℝ) in Set.Ioi 0, c i * d j * (a ^ (i + j + (u + v)) * rexp (-52 * a)) = …
    rw [integral_const_mul, gam _ (by norm_num)]; /-> ⊢ c i * d j * (↑(i + j + (u + v)).factorial / 52 ^ (i + j + (u + v) + 1)) = … -/ ring
  --> w : ↑Sp;  r : ℝ;  h : 0 < r
  --> ⊢ r ^ 2 * (ow u N A c (r • ↑w) * ow v N B d (r • ↑w)) = (∑ i ∈ range N, ∑ j ∈ range N, c i * d j * (r ^ (i + j + (u + v)) * rexp (-52 * r))) * (A * B) ↑w
  have := e11 (r • w.1); rw [nsm w h] at this
  --> this : rexp (-52 * r) = e1 (r • ↑w) * e1 (r • ↑w)
  simp only [ow, orb, nsm w h, hsm w h, this, pl, Pi.mul_apply, mul_sum, sum_mul]; rw [sum_comm]
  --> ⊢ ∑ y ∈ range N, ∑ x ∈ range N, r ^ 2 * (r⁻¹ * (r ^ u * (A ↑w * (c y * r ^ y * e1 (r • ↑w)))) * (r⁻¹ * (r ^ v * (B ↑w * (d x * r ^ x * e1 (r • ↑w)))))) = ∑ x ∈ range N, ∑ i ∈ range N, c x * d i * (r ^ (x + i + (u + v)) * (e1 (r • ↑w) * e1 (r • ↑w))) * (A ↑w * B ↑w)
  refine sc fun i => sc fun j => ?_; field_simp; /-> i j : ℕ  ⊢ r ^ u * A ↑w * c i * r ^ i * e1 (r • ↑w) ^ 2 * r ^ v * B ↑w * d j * r ^ j = A ↑w * c i * e1 (r • ↑w) ^ 2 * B ↑w * d j * r ^ (i + j + (u + v)) -/ ring
end
end FileC
section FileF
open MeasureTheory Finset Filter Topology Real
noncomputable section
abbrev LN := List ℕ
def LS : ℕ → ℕ → Finset LN | 0, _ => {[]} | k+1, m => (range m).biUnion fun a => (LS k a).image (List.cons a)
lemma LS0 (m) (f : LN → ℝ) : ∑ x ∈ LS 0 m, f x = f [] := by simp [LS]
lemma LS1 (k m) (f : LN → ℝ) : ∑ x ∈ LS (k+1) m, f x = ∑ a ∈ range m, ∑ x ∈ LS k a, f (a :: x) := by
  rw [LS, sum_biUnion]
  --> ⊢ ∑ x ∈ range m, ∑ i ∈ image (List.cons x) (LS k x), f i = ∑ a ∈ range m, ∑ x ∈ LS k a, f (a :: x)
  · exact sc fun a => sum_image (by simp [Set.InjOn])
  --> ⊢ (↑(range m)).PairwiseDisjoint fun a => image (List.cons a) (LS k a)
  · intro a _ b _ h; /-> a : ℕ;  a✝¹ : a ∈ ↑(range m);  b : ℕ;  a✝ : b ∈ ↑(range m);  h : a ≠ b  ⊢ Function.onFun Disjoint (fun a => image (List.cons a) (LS k a)) a b -/ simp [Function.onFun, Finset.disjoint_left, h.symm]
lemma LS2 (k m) (f : LN → ℝ) : ∑ x ∈ LS (k+1) (m+1), f x = ∑ x ∈ LS (k+1) m, f x + ∑ x ∈ LS k m, f (m :: x) := by rw [LS1, LS1, sum_range_succ]
lemma LSm {k m x} : x ∈ LS (k+1) m ↔ ∃ a < m, ∃ y ∈ LS k a, a :: y = x := by simp [LS]
lemma LSz {m x} : x ∈ LS 0 m ↔ x = [] := by simp [LS]
lemma LSmono {m n} (h : m ≤ n) : ∀ k, LS k m ⊆ LS k n | 0 => by simp [LS] | _+1 => biUnion_subset_biUnion_of_subset_left _ (range_mono h)
attribute [irreducible] LS
lemma LSlen : ∀ {k m x}, x ∈ LS k m → x.length = k
  | 0, _, _, h => by simp [LSz.1 h]
  | k+1, _, _, h => by obtain ⟨a, _, y, h2, rfl⟩ := LSm.1 h; /-> a : ℕ;  left✝ : a < x✝;  y : LN;  h2 : y ∈ LS k a;  h : a :: y ∈ LS (k + 1) x✝  ⊢ (a :: y).length = k + 1 -/ simp [LSlen h2]
lemma LS5 {m x} : x ∈ LS 5 m ↔ ∃ a b c d f, (a < m ∧ b < a ∧ c < b ∧ d < c ∧ f < d) ∧ x = [a,b,c,d,f] := by
  simp only [LSm, LSz]; constructor
  --> ⊢ (∃ a < m, ∃ y, (∃ a_1 < a, ∃ y_1, (∃ a < a_1, ∃ y, (∃ a_2 < a, ∃ y_2, (∃ a < a_2, ∃ y, y = [] ∧ a :: y = y_2) ∧ a_2 :: y_2 = y) ∧ a :: y = y_1) ∧ a_1 :: y_1 = y) ∧ a :: y = x) → …
  · rintro ⟨a, _, _, ⟨b, _, _, ⟨c, _, _, ⟨d, _, _, ⟨f, _, _, rfl, rfl⟩, rfl⟩, rfl⟩, rfl⟩, rfl⟩; /-> a : ℕ;  left✝⁴ : a < m;  b : ℕ;  left✝³ : b < a;  c : ℕ;  left✝² : c < b;  d : ℕ;  left✝¹ : d < c;  f : ℕ;  left✝ : f < d  ⊢ ∃ a_1 b_1 c_1 d_1 f_1, (a_1 < m ∧ b_1 < a_1 ∧ c_1 < b_1 ∧ d_1 < c_1 ∧ f_1 < d_1) ∧ [a, b, c, d, f] = [a_1, b_1, c_1, d_1, f_1] -/ exact ⟨a, b, c, d, f, by omega, rfl⟩
  --> ⊢ (∃ a b c d f, …) → ∃ a < m, ∃ y, (∃ a_1 < a, ∃ y_1, (∃ a < a_1, ∃ y, (∃ a_2 < a, ∃ y_2, (∃ a < a_2, ∃ y, y = [] ∧ a :: y = y_2) ∧ a_2 :: y_2 = y) ∧ a :: y = y_1) ∧ a_1 :: y_1 = y) ∧ a :: y = x
  · rintro ⟨a, b, c, d, f, h, rfl⟩; /-> a b c d f : ℕ;  h : a < m ∧ b < a ∧ c < b ∧ d < c ∧ f < d  ⊢ ∃ a_1 < m, ∃ y, (∃ a < a_1, ∃ y_1, (∃ a_2 < a, ∃ y, (∃ a < a_2, ∃ y_2, (∃ a_3 < a, ∃ y, y = [] ∧ a_3 :: y = y_2) ∧ a :: y_2 = y) ∧ a_2 :: y = y_1) ∧ a :: y_1 = y) ∧ a_1 :: y = [a, b, c, d, f] -/ simpa using h
def Anti (e : LN → ℝ) := ∀ l a b r, e (l ++ a :: b :: r) = -e (l ++ b :: a :: r)
def dlt (T : ℕ → LN → ℝ) : LN → ℝ | [] => 0 | a :: R => T a R - dlt (fun b S => T b (a :: S)) R
def dlt2 (T : ℕ → ℕ → LN → ℝ) := dlt fun b => dlt fun a => T a b
section
variable {e e' : LN → ℝ}
lemma Anti.sa (h : Anti e) (a) : Anti fun R => e (a :: R) := fun l => h (a :: l)
lemma Anti.sw (h : Anti e) (a b r) : e (a :: b :: r) = -e (b :: a :: r) := h [] a b r
lemma Anti.key (h : Anti e) (k m) (T : ℕ → LN → ℝ) : ∑ R ∈ LS k m, ∑ a ∈ range m, e (a :: R) * T a R = ∑ x ∈ LS (k+1) m, e x * dlt T x := by
  induction m generalizing k e T with
  --> ⊢ ∑ R ∈ LS k 0, ∑ a ∈ range 0, e (a :: R) * T a R = ∑ x ∈ LS (k + 1) 0, e x * dlt T x
  | zero => simp [LS1]
  | succ m ih =>
    --> ih : ∀ {e : LN → ℝ}, Anti e → ∀ (k : ℕ) (T : ℕ → LN → ℝ), ∑ R ∈ LS k m, ∑ a ∈ range m, e (a :: R) * T a R = ∑ x ∈ LS (k + 1) m, e x * dlt T x
    --> ⊢ ∑ R ∈ LS k (m + 1), ∑ a ∈ range (m + 1), e (a :: R) * T a R = ∑ x ∈ LS (k + 1) (m + 1), e x * dlt T x
    cases k with
    --> ⊢ ∑ R ∈ LS 0 (m + 1), ∑ a ∈ range (m + 1), e (a :: R) * T a R = ∑ x ∈ LS (0 + 1) (m + 1), e x * dlt T x
    | zero => simp [LS1, LS0, dlt]
    | succ k =>
      --> ⊢ ∑ R ∈ LS (k + 1) (m + 1), … = ∑ x ∈ LS (k + 1 + 1) (m + 1), e x * dlt T x
      have z (r) : e (m :: m :: r) = 0 := by linarith [h.sw m m r]
      rw [LS2, LS2]
      --> ⊢ ∑ x ∈ LS (k + 1) m, ∑ a ∈ range (m + 1), e (a :: x) * T a x + ∑ x ∈ LS k m, ∑ a ∈ range (m + 1), e (a :: m :: x) * T a (m :: x) = ∑ x ∈ LS (k + 1 + 1) m, e x * dlt T x + ∑ x ∈ LS (k + 1) m, e (m :: x) * dlt T (m :: x)
      simp only [sum_range_succ, sum_add_distrib, dlt, mul_sub, sum_sub_distrib, z]
      --> ⊢ ∑ x ∈ LS (k + 1) m, ∑ a ∈ range m, e (a :: x) * T a x + ∑ x ∈ LS (k + 1) m, e (m :: x) * T m x + (∑ x ∈ LS k m, ∑ a ∈ range m, e (a :: m :: x) * T a (m :: x) + ∑ x ∈ LS k m, 0 * T m (m :: x)) = … + (∑ x ∈ LS (k + 1) m, e (m :: x) * T m x - ∑ x ∈ LS (k + 1) m, e (m :: x) * dlt (fun b S => T b (m :: S)) x)
      rw [← ih h, ← ih (h.sa m)]; simp [h.sw _ m]; /-> ⊢ … + -∑ x ∈ LS k m, ∑ x_1 ∈ range m, e (m :: x_1 :: x) * T x_1 (m :: x) = ∑ x ∈ LS (k + 1) m, ∑ a ∈ range m, e (a :: x) * T a x + (… - ∑ R ∈ LS k m, ∑ a ∈ range m, e (m :: a :: R) * T a (m :: R)) -/ ring
lemma Anti.key2 (h : Anti e) (k m) (T : ℕ → ℕ → LN → ℝ) : ∑ R ∈ LS k m, ∑ a ∈ range m, ∑ b ∈ range m, e (b :: a :: R) * T a b R = ∑ x ∈ LS (k+2) m, e x * dlt2 T x := by
  rw [dlt2, ← h.key, sc fun _ => sum_comm, sum_comm, sum_comm (s := LS _ _)]; /-> ⊢ ∑ y ∈ range m, ∑ x ∈ LS k m, ∑ x_1 ∈ range m, e (y :: x_1 :: x) * T x_1 y x = ∑ y ∈ range m, ∑ x ∈ LS (k + 1) m, e (y :: x) * dlt (fun a => T a y) x -/ exact sc fun b => (h.sa b).key _ _ _
lemma dlt_eq (T x) : dlt T x = ∑ j ∈ range x.length, (-1) ^ j * T (x.getD j 0) (x.eraseIdx j) := by
  induction x generalizing T with
  --> ⊢ dlt T [] = ∑ j ∈ range [].length, (-1) ^ j * T ([].getD j 0) ([].eraseIdx j)
  | nil => rfl
  --> a : ℕ;  R : List ℕ
  --> ih : ∀ (T : ℕ → LN → ℝ), dlt T R = ∑ j ∈ range R.length, (-1) ^ j * T (R.getD j 0) (R.eraseIdx j)
  --> ⊢ dlt T (a :: R) = ∑ j ∈ range (a :: R).length, (-1) ^ j * T ((a :: R).getD j 0) ((a :: R).eraseIdx j)
  | cons a R ih => simp [dlt, ih, sum_range_succ', pow_succ]; /-> ⊢ T a R - ∑ x ∈ range R.length, (-1) ^ x * T (R[x]?.getD 0) (a :: R.eraseIdx x) = -∑ x ∈ range R.length, (-1) ^ x * T (R[x]?.getD 0) (a :: R.eraseIdx x) + T a R -/ ring
lemma dlt_cm (c : ℝ) (T : ℕ → LN → ℝ) (x) : dlt (fun a R => c * T a R) x = c * dlt T x := by simp only [dlt_eq, mul_sum]; /-> ⊢ ∑ j ∈ range (List.length x), (-1) ^ j * (c * T (List.getD x j 0) (List.eraseIdx x j)) = ∑ i ∈ range (List.length x), c * ((-1) ^ i * T (List.getD x i 0) (List.eraseIdx x i)) -/ sring
lemma dlt_sum {ι} (s : Finset ι) (T : ι → ℕ → LN → ℝ) (x) : dlt (fun a R => ∑ i ∈ s, T i a R) x = ∑ i ∈ s, dlt (T i) x := by simp only [dlt_eq, mul_sum]; /-> ⊢ ∑ x_1 ∈ range (List.length x), ∑ i ∈ s, (-1) ^ x_1 * T i (List.getD x x_1 0) (List.eraseIdx x x_1) = ∑ x_1 ∈ s, ∑ j ∈ range (List.length x), (-1) ^ j * T x_1 (List.getD x j 0) (List.eraseIdx x j) -/ exact sum_comm
lemma Anti.diag (h : Anti e) (d : ℕ → ℝ) (x) : dlt (fun a R => d a * e (a :: R)) x = (x.map d).sum * e x := by
  induction x generalizing e with
  --> ⊢ dlt (fun a R => d a * e (a :: R)) [] = (List.map d []).sum * e []
  | nil => simp [dlt]
  | cons a R ih =>
    --> a : ℕ;  R : List ℕ
    --> ih : ∀ {e : LN → ℝ}, Anti e → dlt (fun a R => d a * e (a :: R)) R = (List.map d R).sum * e R
    --> ⊢ dlt (fun a R => d a * e (a :: R)) (a :: R) = (List.map d (a :: R)).sum * e (a :: R)
    simp only [dlt, h.sw _ a, show ∀ x y : ℝ, x * -y = -1 * (x * y) by simp, dlt_cm, ih (h.sa a)]; simp; /-> ⊢ d a * e (a :: R) + (List.map d R).sum * e (a :: R) = (d a + (List.map d R).sum) * e (a :: R) -/ ring
lemma Anti.cnt (h : Anti e) (h' : Anti e') (k m) : ∑ R ∈ LS k m, ∑ a ∈ range m, e (a :: R) * e' (a :: R) = (k+1) * ∑ x ∈ LS (k+1) m, e x * e' x := by
  rw [h.key, mul_sum]; refine sum_congr rfl fun x hx => ?_
  --> x : LN;  hx : x ∈ LS (k + 1) m  ⊢ e x * dlt (fun a R => e' (a :: R)) x = (↑k + 1) * (e x * e' x)
  have := h'.diag (fun _ => 1) x; simp [LSlen hx] at this; rw [this]; /-> this : dlt (fun a R => e' (a :: R)) x = (↑k + 1) * e' x  ⊢ e x * ((↑k + 1) * e' x) = (↑k + 1) * (e x * e' x) -/ ring
def bbox (k n : ℕ) : Finset (Fin k → ℕ) := Fintype.piFinset fun _ => range n
lemma box_ins {k} (i : Fin (k+1)) (n) (f : (Fin (k+1) → ℕ) → ℝ) : ∑ t ∈ bbox (k+1) n, f t = ∑ a ∈ range n, ∑ t ∈ bbox k n, f (i.insertNth a t) := by
  rw [← sum_product']; symm
  --> ⊢ ∑ x ∈ range n ×ˢ bbox k n, f (i.insertNth x.1 x.2) = ∑ t ∈ bbox (k + 1) n, f t
  exact sum_equiv (Fin.insertNthEquiv (fun _ => ℕ) i) (by simp [bbox, Fin.forall_iff_succAbove i]) fun _ _ => rfl
lemma Anti.box (h : Anti e) (h' : Anti e') (k n) : ∑ t ∈ bbox k n, e (List.ofFn t) * e' (List.ofFn t) = k.factorial * ∑ x ∈ LS k n, e x * e' x := by
  induction k generalizing e e' with
  --> ⊢ ∑ t ∈ bbox 0 n, e (List.ofFn t) * e' (List.ofFn t) = ↑(Nat.factorial 0) * ∑ x ∈ LS 0 n, e x * e' x
  | zero => simp [bbox, LS0]
  | succ k ih =>
    --> ih : ∀ {e e' : LN → ℝ}, Anti e → Anti e' → ∑ t ∈ bbox k n, e (List.ofFn t) * e' (List.ofFn t) = ↑k.factorial * ∑ x ∈ LS k n, e x * e' x
    --> ⊢ ∑ t ∈ bbox (k + 1) n, e (List.ofFn t) * e' (List.ofFn t) = ↑(k + 1).factorial * ∑ x ∈ LS (k + 1) n, e x * e' x
    simp only [box_ins 0, Fin.insertNth_zero', List.ofFn_cons, fun a => ih (h.sa a) (h'.sa a)]
    --> ⊢ ∑ x ∈ range n, ↑k.factorial * ∑ x_1 ∈ LS k n, e (x :: x_1) * e' (x :: x_1) = …
    rw [← mul_sum, sum_comm, h.cnt h', Nat.factorial_succ]; push_cast; /-> ⊢ ↑k.factorial * ((↑k + 1) * ∑ x ∈ LS (k + 1) n, e x * e' x) = (↑k + 1) * ↑k.factorial * ∑ x ∈ LS (k + 1) n, e x * e' x -/ ring
abbrev M4 := ℕ → ℕ → ℕ → ℕ → ℝ
abbrev M2 := ℕ → ℕ → ℝ
def qq (n : ℕ) (W : M4) (x y : M2) := ∑ a ∈ range n, ∑ b ∈ range n, ∑ c ∈ range n, ∑ d ∈ range n, x a b * W a b c d * y c d
def ME1 (h : M2) (x y : LN) := dlt (fun a R => dlt (fun c S => if S = R then h a c else 0) y) x
def ME2 (W : M4) (x y : LN) := dlt2 (fun b a R => dlt2 (fun d c S => if S = R then W a b c d else 0) y) x
def o1 (m : ℕ) (h : M2) (e e' : LN → ℝ) (R : LN) := qf m h (fun a => e (a :: R)) fun a => e' (a :: R)
def o2 (m : ℕ) (W : M4) (e e' : LN → ℝ) (R : LN) := qq m W (fun a b => e (a :: b :: R)) fun a b => e' (a :: b :: R)
lemma Anti.me1 (h : Anti e) (h' : Anti e') (k m A) : ∑ R ∈ LS k m, o1 m A e e' R = ∑ y ∈ LS (k+1) m, e' y * ∑ x ∈ LS (k+1) m, e x * ME1 A x y := by
  simp only [ME1, ← h.key, mul_sum, o1, qf]; rw [sum_comm (s := LS (k+1) m)]; refine sum_congr rfl fun R hR => ?_
  --> R : LN;  hR : R ∈ LS k m
  --> ⊢ ∑ x ∈ range m, ∑ x_1 ∈ range m, e (x :: R) * A x x_1 * e' (x_1 :: R) = ∑ x ∈ LS (k + 1) m, ∑ i ∈ range m, e' x * (e (i :: R) * dlt (fun c S => if S = R then A i c else 0) x)
  rw [sum_comm (s := LS _ _)]; refine sc fun a => ?_
  --> a : ℕ
  --> ⊢ ∑ x ∈ range m, e (a :: R) * A a x * e' (x :: R) = ∑ x ∈ LS (k + 1) m, e' x * (e (a :: R) * dlt (fun c S => if S = R then A a c else 0) x)
  simp only [mul_left_comm (e' _), ← mul_sum, ← h'.key]; simp [hR, mul_sum]; /-> ⊢ ∑ x ∈ range m, e (a :: R) * A a x * e' (x :: R) = ∑ i ∈ range m, e (a :: R) * (e' (i :: R) * A a i) -/ sring
lemma Anti.me2 (h : Anti e) (h' : Anti e') (k m A) : ∑ R ∈ LS k m, o2 m A e e' R = ∑ y ∈ LS (k+2) m, e' y * ∑ x ∈ LS (k+2) m, e x * ME2 A x y := by
  simp only [ME2, ← h.key2, mul_sum, o2, qq]; rw [sum_comm (s := LS (k+2) m)]; refine sum_congr rfl fun R hR => ?_
  --> R : LN;  hR : R ∈ LS k m
  --> ⊢ ∑ x ∈ range m, ∑ x_1 ∈ range m, ∑ x_2 ∈ range m, ∑ x_3 ∈ range m, e (x :: x_1 :: R) * A x x_1 x_2 x_3 * e' (x_2 :: x_3 :: R) = ∑ x ∈ LS (k + 2) m, ∑ x_1 ∈ range m, ∑ i ∈ range m, e' x * (e (i :: x_1 :: R) * dlt2 (fun d c S => if S = R then A i x_1 c d else 0) x)
  rw [sum_comm]
  --> ⊢ ∑ y ∈ range m, ∑ x ∈ range m, ∑ x_1 ∈ range m, ∑ x_2 ∈ range m, e (x :: y :: R) * A x y x_1 x_2 * e' (x_1 :: x_2 :: R) = …
  iterate 2 (rw [sum_comm (s := LS _ _)]; refine sc fun a => ?_)
  --> a : ℕ
  --> ⊢ ∑ x ∈ range m, ∑ x_1 ∈ range m, e (a :: a✝ :: R) * A a a✝ x x_1 * e' (x :: x_1 :: R) = ∑ x ∈ LS (k + 2) m, e' x * (e (a :: a✝ :: R) * dlt2 (fun d c S => if S = R then A a a✝ c d else 0) x)
  simp only [mul_left_comm (e' _), ← mul_sum, ← h'.key2]; simp [hR, mul_sum]; rw [sum_comm]; /-> ⊢ ∑ y ∈ range m, ∑ x ∈ range m, e (a :: a✝ :: R) * A a a✝ x y * e' (x :: y :: R) = ∑ x ∈ range m, ∑ i ∈ range m, e (a :: a✝ :: R) * (e' (i :: x :: R) * A a a✝ i x) -/ sring
def SJ (j k m : ℕ) (f : LN → ℝ) := if j ≤ k then ∑ x ∈ LS (k-j) m, f x else 0
lemma SJ1 (j k m f) : SJ j (k+1) (m+1) f = SJ j (k+1) m f + SJ j k m fun R => f (m :: R) := by
  unfold SJ; rcases lt_trichotomy j (k+1) with h | rfl | h
  --> h : j < k + 1
  --> ⊢ (if j ≤ k + 1 then ∑ x ∈ LS (k + 1 - j) (m + 1), f x else 0) = (if j ≤ k + 1 then ∑ x ∈ LS (k + 1 - j) m, f x else 0) + if j ≤ k then ∑ x ∈ LS (k - j) m, (fun R => f (m :: R)) x else 0
  · simp [h.le, Nat.le_of_lt_succ h, show k + 1 - j = k - j + 1 by omega, LS2]
  --> ⊢ (if k + 1 ≤ k + 1 then ∑ x ∈ LS (k + 1 - (k + 1)) (m + 1), f x else 0) = (if k + 1 ≤ k + 1 then ∑ x ∈ LS (k + 1 - (k + 1)) m, f x else 0) + if k + 1 ≤ k then ∑ x ∈ LS (k - (k + 1)) m, (fun R => f (m :: R)) x else 0
  · simp [LS0]
  --> h : k + 1 < j
  --> ⊢ (if j ≤ k + 1 then ∑ x ∈ LS (k + 1 - j) (m + 1), f x else 0) = (if j ≤ k + 1 then ∑ x ∈ LS (k + 1 - j) m, f x else 0) + if j ≤ k then ∑ x ∈ LS (k - j) m, (fun R => f (m :: R)) x else 0
  · simp [h.not_ge, show ¬ j ≤ k by omega]
def Fm (c : ℝ) (h : M2) (W : M4) (k m : ℕ) (e : LN → ℝ) := c * SJ 0 k m (fun x => e x * e x) + SJ 1 k m (o1 14 h e e) + 1/2 * SJ 2 k m (o2 14 W e e)
lemma Fm_eq (a : Anti e) (c h W k) : Fm c h W k 14 e = c * ∑ x ∈ LS k 14, e x * e x + ∑ y ∈ LS k 14, e y * ∑ x ∈ LS k 14, e x * ME1 h x y + 1/2 * ∑ y ∈ LS k 14, e y * ∑ x ∈ LS k 14, e x * ME2 W x y := by
  match k with
  --> ⊢ Fm c h W 0 14 e = c * ∑ x ∈ LS 0 14, e x * e x + ∑ y ∈ LS 0 14, e y * ∑ x ∈ LS 0 14, e x * ME1 h x y + 1 / 2 * ∑ y ∈ LS 0 14, e y * ∑ x ∈ LS 0 14, e x * ME2 W x y
  | 0 => simp [Fm, SJ, LS0, ME1, ME2, dlt2, dlt]
  --> ⊢ Fm c h W 1 14 e = c * ∑ x ∈ LS 1 14, e x * e x + ∑ y ∈ LS 1 14, e y * ∑ x ∈ LS 1 14, e x * ME1 h x y + 1 / 2 * ∑ y ∈ LS 1 14, e y * ∑ x ∈ LS 1 14, e x * ME2 W x y
  | 1 => simp [Fm, SJ, a.me1 a]; /-> ⊢ ∑ y ∈ LS 1 14, e y * ∑ x ∈ LS 1 14, e x * ME2 W x y = 0 -/ simp [LS1, LS0, ME2, dlt2, dlt]
  --> ⊢ Fm c h W (k + 2) 14 e = c * ∑ x ∈ LS (k + 2) 14, e x * e x + ∑ y ∈ LS (k + 2) 14, e y * ∑ x ∈ LS (k + 2) 14, e x * ME1 h x y + 1 / 2 * ∑ y ∈ LS (k + 2) 14, e y * ∑ x ∈ LS (k + 2) 14, e x * ME2 W x y
  | k+2 => simp [Fm, SJ, a.me1 a, a.me2 a]
def Smal (c : ℝ) (h : M2) (W : M4) (P : LN → ℝ) (m : ℕ) := ∀ k ≤ 5, ∀ e, Anti e → 0 ≤ Fm c h W k m e + if k = 5 then ∑ x ∈ LS k 14, P x * (e x * e x) else 0
lemma Smal.up {c h W P} (H : Smal c h W P 14) {m} (hm : 14 ≤ m) : Smal c h W P m := by
  induction m, hm using Nat.le_induction with
  --> ⊢ Smal c h W P 14
  | base => exact H
  | succ m _ ih =>
    --> ih : Smal c h W P m  ⊢ Smal c h W P (m + 1)
    intro k hk e a
    --> k : ℕ;  hk : k ≤ 5;  e : LN → ℝ;  a : Anti e
    --> ⊢ 0 ≤ Fm c h W k (m + 1) e + if k = 5 then ∑ x ∈ LS k 14, P x * (e x * e x) else 0
    cases k with
    --> hk : 0 ≤ 5  ⊢ 0 ≤ Fm c h W 0 (m + 1) e + if 0 = 5 then ∑ x ∈ LS 0 14, P x * (e x * e x) else 0
    | zero => simpa [Fm, SJ, LS0] using ih 0 hk e a
    | succ k =>
      --> hk : k + 1 ≤ 5
      --> ⊢ 0 ≤ Fm c h W (k + 1) (m + 1) e + if k + 1 = 5 then ∑ x ∈ LS (k + 1) 14, P x * (e x * e x) else 0
      have A := ih _ hk e a; have B := ih k (by omega) _ (a.sa m)
      --> A : 0 ≤ Fm c h W (k + 1) m e + if k + 1 = 5 then ∑ x ∈ LS (k + 1) 14, P x * (e x * e x) else 0
      --> B : 0 ≤ (Fm c h W k m fun R => e (m :: R)) + if k = 5 then ∑ x ∈ LS k 14, P x * (e (m :: x) * e (m :: x)) else 0
      rw [if_neg (by omega)] at B
      --> B : 0 ≤ (Fm c h W k m fun R => e (m :: R)) + 0
      have e1 : (fun R => o1 14 h e e (m :: R)) = o1 14 h (fun R => e (m :: R)) fun R => e (m :: R) := by ext R; /-> R : List ℕ  ⊢ o1 14 h e e (m :: R) = o1 14 h (fun R => e (m :: R)) (fun R => e (m :: R)) R -/ simp [o1, qf, a.sw _ m]
      have e2 : (fun R => o2 14 W e e (m :: R)) = o2 14 W (fun R => e (m :: R)) fun R => e (m :: R) := by ext R; /-> R : List ℕ  ⊢ o2 14 W e e (m :: R) = o2 14 W (fun R => e (m :: R)) (fun R => e (m :: R)) R -/ simp only [o2, fun x y => (a.sa x).sw y m, a.sw _ m, neg_neg]
      simp only [Fm, SJ1, e1, e2] at A B ⊢; linarith
end
abbrev TT := ℕ → LN → ℝ
def tN (n : ℕ) (e f : TT) := ∑ z ∈ range n, ∑ x ∈ LS 5 n, e z x * f z x
def tU (n : ℕ) (A : M2) (e f : TT) := ∑ z ∈ range n, ∑ R ∈ LS 4 n, o1 125 A (e z) (f z) R
def tD (n : ℕ) (A : M2) (e f : TT) := ∑ x ∈ LS 5 n, qf 125 A (fun z => e z x) fun z => f z x
def tUU (n : ℕ) (W : M4) (e f : TT) := ∑ z ∈ range n, ∑ R ∈ LS 3 n, o2 125 W (e z) (f z) R
def tUD (n : ℕ) (W : M4) (e f : TT) := ∑ R ∈ LS 4 n, qq 125 W (fun a z => e z (a :: R)) fun a z => f z (a :: R)
lemma qq_add (n) (A B : M4) (x y) : qq n (fun a b c d => A a b c d + B a b c d) x y = qq n A x y + qq n B x y := by simp only [qq, ← sum_add_distrib]; /-> ⊢ ∑ x_1 ∈ range n, ∑ x_2 ∈ range n, ∑ x_3 ∈ range n, ∑ x_4 ∈ range n, x x_1 x_2 * (A x_1 x_2 x_3 x_4 + B x_1 x_2 x_3 x_4) * y x_3 x_4 = ∑ x_1 ∈ range n, ∑ x_2 ∈ range n, ∑ x_3 ∈ range n, ∑ x_4 ∈ range n, (x x_1 x_2 * A x_1 x_2 x_3 x_4 * y x_3 x_4 + x x_1 x_2 * B x_1 x_2 x_3 x_4 * y x_3 x_4) -/ sring
lemma qq_sub (n) (A B : M4) (x y) : qq n (fun a b c d => A a b c d - B a b c d) x y = qq n A x y - qq n B x y := by simp only [qq, ← sum_sub_distrib]; /-> ⊢ ∑ x_1 ∈ range n, ∑ x_2 ∈ range n, ∑ x_3 ∈ range n, ∑ x_4 ∈ range n, x x_1 x_2 * (A x_1 x_2 x_3 x_4 - B x_1 x_2 x_3 x_4) * y x_3 x_4 = ∑ x_1 ∈ range n, ∑ x_2 ∈ range n, ∑ x_3 ∈ range n, ∑ x_4 ∈ range n, (x x_1 x_2 * A x_1 x_2 x_3 x_4 * y x_3 x_4 - x x_1 x_2 * B x_1 x_2 x_3 x_4 * y x_3 x_4) -/ sring
lemma qq_mul (n t) (A : M4) (x y) : qq n (fun a b c d => t * A a b c d) x y = t * qq n A x y := by simp only [qq, mul_sum]; /-> ⊢ ∑ x_1 ∈ range n, ∑ x_2 ∈ range n, ∑ x_3 ∈ range n, ∑ x_4 ∈ range n, x x_1 x_2 * (t * A x_1 x_2 x_3 x_4) * y x_3 x_4 = ∑ x_1 ∈ range n, ∑ x_2 ∈ range n, ∑ x_3 ∈ range n, ∑ i ∈ range n, t * (x x_1 x_2 * A x_1 x_2 x_3 i * y x_3 i) -/ sring
lemma qq_l (n) (A : M2) (x y) : qq n (fun a b c d => A a c * dl b d) x y = ∑ b ∈ range n, qf n A (x · b) (y · b) := by
  rw [qq, sum_comm]; /-> ⊢ ∑ y_1 ∈ range n, ∑ x_1 ∈ range n, ∑ c ∈ range n, ∑ d ∈ range n, x x_1 y_1 * (A x_1 c * dl y_1 d) * y c d = … -/ exact sr fun b h => by simp [dl, h, qf]
lemma qq_r (n) (A : M2) (x y) : qq n (fun a b c d => A b d * dl a c) x y = ∑ a ∈ range n, qf n A (x a) (y a) := sr fun b h => by simp [dl, h, qf]
lemma qq_cg {n A B x y x' y'} (h : ∀ a < n, ∀ b < n, ∀ c < n, ∀ d < n, A a b c d = B a b c d) (hx : ∀ a < n, ∀ b < n, x a b = x' a b) (hy : ∀ a < n, ∀ b < n, y a b = y' a b) : qq n A x y = qq n B x' y' :=
  sr fun a i => sr fun b j => sr fun c k => sr fun d l => by rw [h a i b j c k d l, hx a i b j, hy c k d l]
lemma qqA {n A B x y} (h : ∀ a < n, ∀ b < n, ∀ c < n, ∀ d < n, A a b c d = B a b c d) : qq n A x y = qq n B x y := qq_cg h (fun _ _ _ _ => rfl) fun _ _ _ _ => rfl
def PQ (n : ℕ) (k : ℝ) (y z : M2) (Y : M4) (c : M2) := k * ∑ a ∈ range n, ∑ b ∈ range n, c a b * c a b + ∑ b ∈ range n, qf 125 y (c · b) (c · b) + ∑ a ∈ range n, qf 125 z (c a) (c a) + qq 125 Y c c
def PS (n : ℕ) (A : M2) := ∀ x, 0 ≤ qf n A x x
lemma PQ_up {n k y z Y c} (hn : 125 ≤ n) (k0 : 0 ≤ k) (hy : PS 125 fun a b => k * dl a b + (y:M2) a b) (hz : PS 125 fun a b => k * dl a b + (z:M2) a b) (h : 0 ≤ PQ 125 k y z Y c) : 0 ≤ PQ n k y z Y c := by
  induction n, hn using Nat.le_induction with
  --> ⊢ 0 ≤ PQ 125 k y z Y c
  | base => exact h
  | succ n hn ih =>
    --> ih : 0 ≤ PQ n k y z Y c  ⊢ 0 ≤ PQ (n + 1) k y z Y c
    have a := hy (c · n); have b := hz (c n)
    --> a : 0 ≤ qf 125 (fun a b => k * dl a b + y a b) (fun x => c x n) fun x => c x n
    --> b : 0 ≤ qf 125 (fun a b => k * dl a b + z a b) (c n) (c n)
    rw [qf_add, qf_mul, qf_dl] at a b
    --> a : 0 ≤ k * ∑ i ∈ range 125, c i n * c i n + qf 125 y (fun x => c x n) fun x => c x n
    --> b : 0 ≤ k * ∑ i ∈ range 125, c n i * c n i + qf 125 z (c n) (c n)
    have L (x : ℕ → ℝ) := mul_le_mul_of_nonneg_left (sum_le_sum_of_subset_of_nonneg (range_mono hn) fun i _ _ => mul_self_nonneg (x i)) k0
    --> L : ∀ (x : ℕ → ℝ), k * ∑ i ∈ range 125, x i * x i ≤ k * ∑ i ∈ range n, x i * x i
    simp only [PQ, sum_range_succ _ n, sum_add_distrib] at ih ⊢
    --> ih : 0 ≤ (k * ∑ a ∈ range n, ∑ b ∈ range n, c a b * c a b + ∑ b ∈ range n, qf 125 y (fun x => c x b) fun x => c x b) + ∑ a ∈ range n, qf 125 z (c a) (c a) + qq 125 Y c c
    --> ⊢ 0 ≤ k * (∑ x ∈ range n, ∑ b ∈ range n, c x b * c x b + ∑ x ∈ range n, c x n * c x n + (∑ b ∈ range n, c n b * c n b + c n n * c n n)) + ((∑ b ∈ range n, qf 125 y (fun x => c x b) fun x => c x b) + qf 125 y (fun x => c x n) fun x => c x n) + (∑ a ∈ range n, qf 125 z (c a) (c a) + qf 125 z (c n) (c n)) + qq 125 Y c c
    linarith [L (c · n), L (c n), mul_nonneg k0 (mul_self_nonneg (c n n))]
def cut (m : ℕ) (A : M2) : M2 := fun a b => if a < m then if b < m then A a b else 0 else 0
lemma sum_if {m n} (h : m ≤ n) (f : ℕ → ℝ) : ∑ i ∈ range n, (if i < m then f i else 0) = ∑ i ∈ range m, f i := by
  rw [sum_cut h fun i k => if_neg k.not_gt]; exact sr fun i k => if_pos k
lemma qf_cut {m n} (h : m ≤ n) (A x y) : qf n (cut m A) x y = qf m A x y := by simp [qf, cut, sum_if h]
lemma qq_cut {m n} (h : m ≤ n) (W : M4) (x y) : qq n (fun a b c d => cut m (fun _ _ => cut m (W a b) c d) a b) x y = qq m W x y := by simp [qq, cut, sum_if h]
lemma qf_dg (n) (d x y : ℕ → ℝ) : qf n (fun a b => d a * dl a b) x y = ∑ a ∈ range n, x a * (d a * y a) := sr fun i hi => by simp [dl, hi, mul_assoc]
def c5 (d : ℕ → ℝ) (a : ℕ) := if a < 125 then d a else 0
def DD (du dn : ℕ → ℝ) (z : ℕ) (x : LN) := (x.map (c5 du)).sum + c5 dn z + 116
lemma c5s {n} (h : 125 ≤ n) (d x : ℕ → ℝ) : qf 125 (fun a b => d a * dl a b) x x = ∑ a ∈ range n, x a * (c5 d a * x a) := by simp [qf_dg, c5, sum_if h]
section
variable {n : ℕ} {e f : TT}
lemma cntD (a : ∀ z, Anti (e z)) (b : ∀ z, Anti (f z)) (A) : ∑ R ∈ LS 4 n, ∑ a ∈ range n, qf 125 A (fun z => e z (a :: R)) (fun z => f z (a :: R)) = 5 * tD n A e f := by
  simp only [tD, qf]; rw [sc fun _ => sum_comm, sum_comm, sum_comm (s := LS _ _), mul_sum]; refine sc fun i => ?_
  --> i : ℕ
  --> ⊢ ∑ x ∈ LS 4 n, ∑ x_1 ∈ range n, ∑ x_2 ∈ range 125, e i (x_1 :: x) * A i x_2 * f x_2 (x_1 :: x) = 5 * ∑ x ∈ LS 5 n, ∑ x_1 ∈ range 125, e i x * A i x_1 * f x_1 x
  rw [sc fun _ => sum_comm, sum_comm, sum_comm (s := LS 5 _), mul_sum]; refine sc fun j => ?_
  --> j : ℕ
  --> ⊢ ∑ x ∈ LS 4 n, ∑ x_1 ∈ range n, e i (x_1 :: x) * A i j * f j (x_1 :: x) = 5 * ∑ x ∈ LS 5 n, e i x * A i j * f j x
  simp only [mul_right_comm _ (A i j), ← sum_mul, (a i).cnt (b j)]; norm_num; /-> ⊢ (5 * ∑ x ∈ LS 5 n, e i x * f j x) * A i j = 5 * ((∑ i_1 ∈ LS 5 n, e i i_1 * f j i_1) * A i j) -/ ring
lemma cntU {e} (a : Anti e) (A) : ∑ R ∈ LS 3 n, ∑ b ∈ range n, qf 125 A (fun a => e (a :: b :: R)) (fun a => e (a :: b :: R)) = 4 * ∑ R ∈ LS 4 n, o1 125 A e e R := by
  simp only [o1, qf]; rw [sc fun _ => sum_comm, sum_comm, sum_comm (s := LS _ _), mul_sum]; refine sc fun i => ?_
  --> i : ℕ
  --> ⊢ ∑ x ∈ LS 3 n, ∑ x_1 ∈ range n, ∑ x_2 ∈ range 125, e (i :: x_1 :: x) * A i x_2 * e (x_2 :: x_1 :: x) = 4 * ∑ x ∈ LS 4 n, ∑ x_1 ∈ range 125, e (i :: x) * A i x_1 * e (x_1 :: x)
  rw [sc fun _ => sum_comm, sum_comm, sum_comm (s := LS 4 _), mul_sum]; refine sc fun j => ?_
  --> j : ℕ
  --> ⊢ ∑ x ∈ LS 3 n, ∑ x_1 ∈ range n, e (i :: x_1 :: x) * A i j * e (j :: x_1 :: x) = 4 * ∑ x ∈ LS 4 n, e (i :: x) * A i j * e (j :: x)
  simp only [mul_right_comm _ (A i j), ← sum_mul, (a.sa i).cnt (a.sa j)]; norm_num; /-> ⊢ (4 * ∑ x ∈ LS 4 n, e (i :: x) * e (j :: x)) * A i j = 4 * ((∑ i_1 ∈ LS 4 n, e (i :: i_1) * e (j :: i_1)) * A i j) -/ ring
lemma stage1 (hn : 125 ≤ n) (a : ∀ z, Anti (e z)) {ku kd c hs : ℝ} {y hU hD hS wS : M2} {Wu Wd WS : M4} {du dn : ℕ → ℝ} {P : LN → ℝ}
    (p1 : ∀ c : M2, (∀ a b, c a b = -c b a) → 0 ≤ PQ n ku y y (fun a b c d => Wu a b c d - cut 14 (fun _ _ => cut 14 (WS a b) c d) a b) c)
    (p2 : ∀ c, 0 ≤ PQ n kd (fun a b => hU a b - du a * dl a b - 4 * y a b - cut 14 hS a b) (fun a b => 1/5 * (hD a b - dn a * dl a b - hs * (dl a 0 * dl b 0))) (fun a b c d => Wd a b c d - cut 14 wS a c * (dl b 0 * dl d 0)) c)
    (s : ∀ z, Smal (c + dl z 0 * hs) (fun a b => hS a b + dl z 0 * wS a b) WS (fun x => dl z 0 * P x) 14) :
    ∑ z ∈ range n, ∑ x ∈ LS 5 n, DD du dn z x * (e z x * e z x) ≤ (c + 10 * ku + 5 * kd + 116) * tN n e e + tU n hU e e + tD n hD e e + 1/2 * tUU n Wu e e + tUD n Wd e e + ∑ x ∈ LS 5 14, P x * (e 0 x * e 0 x) := by
  have l : 14 ≤ 125 := by norm_num
  have n0 : 0 < n := by omega
  have A := sum_nonneg (s := range n) fun z _ => sum_nonneg (s := LS 3 n) fun R _ => p1 (fun a b => e z (a :: b :: R)) fun _ _ => (a z).sw _ _ _
  --> A : 0 ≤ ∑ i ∈ range n, ∑ i_1 ∈ LS 3 n, PQ n ku y y (fun a b c d => Wu a b c d - cut 14 (fun x x_1 => cut 14 (WS a b) c d) a b) fun a b => e i (a :: b :: i_1)
  have B := sum_nonneg (s := LS 4 n) fun R _ => p2 fun a z => e z (a :: R)
  --> B : 0 ≤ ∑ i ∈ LS 4 n, PQ n kd (fun a b => hU a b - du a * dl a b - 4 * y a b - cut 14 hS a b) (fun a b => 1 / 5 * (hD a b - dn a * dl a b - hs * (dl a 0 * dl b 0))) (fun a b c d => Wd a b c d - cut 14 wS a c * (dl b 0 * dl d 0)) fun a z => e z (a :: i)
  have C := sum_nonneg (s := range n) fun z _ => (s z).up (l.trans hn) 5 le_rfl _ (a z)
  --> C : 0 ≤ ∑ i ∈ range n, (Fm (c + dl i 0 * hs) (fun a b => hS a b + dl i 0 * wS a b) WS 5 n (e i) + if 5 = 5 then ∑ x ∈ LS 5 14, (fun x => dl i 0 * P x) x * (e i x * e i x) else 0)
  have q (z R b) : qf 125 y (fun a => e z (b :: a :: R)) (fun a => e z (b :: a :: R)) = qf 125 y (fun a => e z (a :: b :: R)) (fun a => e z (a :: b :: R)) := by simp [qf, (a z).sw b]
  have N1 (z) : ∑ R ∈ LS 3 n, ∑ a ∈ range n, ∑ b ∈ range n, e z (a :: b :: R) * e z (a :: b :: R) = 20 * ∑ x ∈ LS 5 n, e z x * e z x := by
    rw [sum_comm, sc fun b => ((a z).sa b).cnt ((a z).sa b) 3 n, ← mul_sum, sum_comm, (a z).cnt (a z)]; norm_num; /-> ⊢ 4 * (5 * ∑ x ∈ LS 5 n, e z x * e z x) = 20 * ∑ x ∈ LS 5 n, e z x * e z x -/ ring
  have N2 : ∑ R ∈ LS 4 n, ∑ a ∈ range n, ∑ z ∈ range n, e z (a :: R) * e z (a :: R) = 5 * tN n e e := by
    rw [sc fun _ => sum_comm, sum_comm, sc fun z => (a z).cnt (a z) 4 n, ← mul_sum]; /-> ⊢ (↑4 + 1) * ∑ i ∈ range n, ∑ x ∈ LS (4 + 1) n, e i x * e i x = 5 * tN n e e -/ norm_num [tN]
  have w (A : M2) (x) : qq 125 (fun a b c d => A a c * (dl b 0 * dl d 0)) x x = qf 125 A (x · 0) (x · 0) := by simp [qq, qf, dl]
  have w' (x) : qf 125 (fun a b => dl a 0 * dl b 0) x x = x 0 * x 0 := by simp [qf, dl]
  simp only [PQ, q, sum_add_distrib, ← mul_sum, N1, cntU (a _), qq_sub, qq_cut l, sum_sub_distrib] at A
  --> A : 0 ≤ ku * (20 * ∑ i ∈ range n, ∑ x ∈ LS 5 n, e i x * e i x) + 4 * ∑ i ∈ range n, ∑ R ∈ LS 4 n, o1 125 y (e i) (e i) R + 4 * ∑ i ∈ range n, ∑ R ∈ LS 4 n, o1 125 y (e i) (e i) R + ((∑ x ∈ range n, ∑ x_1 ∈ LS 3 n, qq 125 Wu (fun a b => e x (a :: b :: x_1)) fun a b => e x (a :: b :: x_1)) - ∑ x ∈ range n, ∑ x_1 ∈ LS 3 n, qq 14 WS (fun a b => e x (a :: b :: x_1)) fun a b => e x (a :: b :: x_1))
  simp only [PQ, sum_add_distrib, ← mul_sum, N2, cntD a a] at B
  --> B : 0 ≤ (kd * (5 * tN n e e) + ∑ x ∈ LS 4 n, ∑ x_1 ∈ range n, qf 125 … (fun x_2 => e x_1 (x_2 :: x)) fun x_2 => e x_1 (x_2 :: x)) + 5 * tD n … e e + ∑ x ∈ LS 4 n, qq 125 … (fun a z => e z (a :: x)) fun a z => e z (a :: x)
  rw [sum_comm] at B
  --> B : 0 ≤ (kd * (5 * tN n e e) + ∑ y_1 ∈ range n, ∑ x ∈ LS 4 n, qf 125 … (fun x_1 => e y_1 (x_1 :: x)) fun x_1 => e y_1 (x_1 :: x)) + … + …
  simp only [tD, qf_sub, qf_mul, qq_sub, w, w', qf_cut l, c5s hn, sum_sub_distrib, ← mul_sum, (a _).key, (a _).diag] at B
  rw [sum_comm (s := LS 5 n)] at B
  have d0 (f : ℕ → ℝ) : ∑ z ∈ range n, dl z 0 * f z = f 0 := by simp [dl, n0]
  simp only [Fm, SJ, Nat.reduceLeDiff, if_true, Nat.reduceSub, o1, qf_add, qf_mul, add_mul, mul_assoc, sum_add_distrib, ← mul_sum, d0] at C
  --> C : 0 ≤ c * ∑ i ∈ range n, ∑ x ∈ LS 5 n, e i x * e i x + hs * ∑ x ∈ LS 5 n, e 0 x * e 0 x + ((∑ x ∈ range n, ∑ x_1 ∈ LS 4 n, qf 14 hS (fun a => e x (a :: x_1)) fun a => e x (a :: x_1)) + ∑ i ∈ LS 4 n, qf 14 wS (fun a => e 0 (a :: i)) fun a => e 0 (a :: i)) + 1 / 2 * ∑ i ∈ range n, ∑ x ∈ LS 3 n, o2 14 WS (e i) (e i) x + ∑ i ∈ LS 5 14, P i * (e 0 i * e 0 i)
  simp only [mul_left_comm (e _ _)] at B
  simp only [DD, add_mul, sum_add_distrib, ← mul_sum, tN, tU, tD, tUU, tUD, o1, o2] at A B C ⊢
  --> A : 0 ≤ ((… + 4 * ∑ i ∈ range n, ∑ R ∈ LS 4 n, qf 125 y (fun a => e i (a :: R)) fun a => e i (a :: R)) + 4 * ∑ i ∈ range n, ∑ R ∈ LS 4 n, qf 125 y (fun a => e i (a :: R)) fun a => e i (a :: R)) + …
  --> C : 0 ≤ (… + 1 / 2 * ∑ i ∈ range n, ∑ x ∈ LS 3 n, qq 14 WS (fun a b => e i (a :: b :: x)) fun a b => e i (a :: b :: x)) + …
  --> ⊢ (long)
  linarith
lemma fold (a : ∀ z, Anti (e z)) (b : ∀ z, Anti (f z)) (A B : M2) (W : M4) : tUD 125 (fun a b c d => W a b c d + A a c * dl b d + 1/5 * (B b d * dl a c)) e f = tU 125 A e f + tD 125 B e f + tUD 125 W e f := by
  simp only [tUD, qq_add, qq_mul, qq_l, qq_r, sum_add_distrib, ← mul_sum, cntD a b, tU, o1]; rw [sum_comm]; /-> ⊢ ((∑ x ∈ LS 4 125, qq 125 W (fun a z => e z (a :: x)) fun a z => f z (a :: x)) + ∑ y ∈ range 125, ∑ x ∈ LS 4 125, qf 125 A (fun x_1 => e y (x_1 :: x)) fun x_1 => f y (x_1 :: x)) + 1 / 5 * (5 * tD 125 B e f) = (∑ z ∈ range 125, ∑ R ∈ LS 4 125, qf 125 A (fun a => e z (a :: R)) fun a => f z (a :: R)) + tD 125 B e f + ∑ x ∈ LS 4 125, qq 125 W (fun a z => e z (a :: x)) fun a z => f z (a :: x) -/ ring
lemma gather (a : ∀ z, Anti (e z)) (b : ∀ z, Anti (f z)) {y w} (hy : y ∈ LS 5 125) (hw : w < 125) (h : ∀ z < 125, ∀ x ∈ LS 5 125, f z x = if x = y then dl z w else 0) (U W : M4) :
    1/2 * tUU 125 U e f + tUD 125 W e f = ∑ z ∈ range 125, ∑ x ∈ LS 5 125, e z x * (dl z w / 2 * ME2 U x y + ME1 (fun a c => W a z c w) x y) := by
  have S (z) (hz : z < 125) (F : LN → ℝ) : ∑ x ∈ LS 5 125, f z x * F x = dl z w * F y := by rw [sum_congr rfl fun x hx => by rw [h z hz x hx]]; /-> ⊢ ∑ x ∈ LS 5 125, (if x = y then dl z w else 0) * F x = dl z w * F y -/ simp [hy]
  have (R : LN) : qq 125 W (fun a z => e z (a :: R)) (fun a z => f z (a :: R)) = ∑ z ∈ range 125, ∑ v ∈ range 125, o1 125 (fun a c => W a z c v) (e z) (f v) R := by
    simp only [qq, o1, qf]; rw [sum_comm]; /-> ⊢ ∑ y ∈ range 125, ∑ x ∈ range 125, ∑ x_1 ∈ range 125, ∑ x_2 ∈ range 125, e y (x :: R) * W x y x_1 x_2 * f x_2 (x_1 :: R) = ∑ x ∈ range 125, ∑ v ∈ range 125, ∑ x_1 ∈ range 125, ∑ x_2 ∈ range 125, e x (x_1 :: R) * W x_1 x x_2 v * f v (x_2 :: R) -/ exact sc fun z => by rw [sc fun _ => sum_comm, sum_comm]
  simp only [tUU, tUD, this]; rw [sum_comm (s := LS 4 _), mul_sum, ← sum_add_distrib]; refine sr fun z hz => ?_
  --> z : ℕ;  hz : z < 125
  --> ⊢ 1 / 2 * ∑ R ∈ LS 3 125, o2 125 U (e z) (f z) R + ∑ x ∈ LS 4 125, ∑ v ∈ range 125, o1 125 (fun a c => W a z c v) (e z) (f v) x = …
  rw [(a z).me2 (b z), S z hz, sum_comm, sr fun v hv => ((a z).me1 (b v) 4 _ _).trans (S v hv _)]
  --> ⊢ 1 / 2 * (dl z w * ∑ x ∈ LS (3 + 2) 125, e z x * ME2 U x y) + ∑ i ∈ range 125, dl i w * ∑ x ∈ LS (4 + 1) 125, e z x * ME1 (fun a c => W a z c i) x y = …
  have (F : ℕ → ℝ) : ∑ v ∈ range 125, dl v w * F v = F w := by simp [dl, hw]
  rw [this]; simp only [mul_sum, ← sum_add_distrib]; /-> ⊢ ∑ x ∈ LS (3 + 2) 125, (1 / 2 * (dl z w * (e z x * ME2 U x y)) + e z x * ME1 (fun a c => W a z c w) x y) = … -/ sring
end
end
end FileF
section FileT
open MeasureTheory Finset Filter Topology Real
noncomputable section
abbrev Xn (k : ℕ) := Fin k → Space
notation "Fn " k:max => Xn k → ℝ
notation "F6" => Xn 6 → ℝ
structure Fr (p : ℕ → F1) : Prop where
  sq : ∀ i, Sq (p i)
  par : ∀ f, Sq f → HasSum (fun i => ip f (p i) * ip f (p i)) (ip f f)
lemma ON.ext {M} {p : ℕ → F1} (on : ON M p) : ∃ q, Fr q ∧ ∀ i < M, q i = p i := by
  obtain ⟨b, -, -, hb⟩ : ∃ b : ℕ → Lp ℝ 2 (volume : Measure Space), True ∧ True ∧ ∀ f, HasSum (fun i => inner ℝ f (b i) * inner ℝ (b i) f) (inner ℝ f f) := by
    obtain ⟨w, b, -⟩ := exists_hilbertBasis ℝ (Lp ℝ 2 (volume : Measure Space))
    --> w : Set ↥(Lp ℝ 2 volume);  b : HilbertBasis ↑w ℝ ↥(Lp ℝ 2 volume)
    have : Fact ((2:ENNReal) ≠ ⊤) := ⟨by simp⟩
    have : Countable w := Pairwise.countable_of_isOpen_disjoint (s := fun i => Metric.ball (b i) (1/2)) (fun i j h => Metric.ball_disjoint_ball (by
      --> i j : ↑w;  h : i ≠ j  ⊢ 1 / 2 + 1 / 2 ≤ dist (b i) (b j)
      have := norm_sub_sq_real (b i) (b j)
      --> this : ‖b i - b j‖ ^ 2 = ‖b i‖ ^ 2 - 2 * inner ℝ (b i) (b j) + ‖b j‖ ^ 2
      rw [b.orthonormal.1, b.orthonormal.1, b.orthonormal.2 h] at this
      --> this : ‖b i - b j‖ ^ 2 = 1 ^ 2 - 2 * 0 + 1 ^ 2
      rw [dist_eq_norm]; nlinarith [norm_nonneg (b i - b j)])) (fun _ => Metric.isOpen_ball) fun _ => by simp
    obtain ⟨u, hu⟩ := exists_injective_nat w
    --> u : ↑w → ℕ;  hu : Function.Injective u
    refine ⟨Function.extend u b 0, trivial, trivial, fun f => (hu.hasSum_iff fun x hx => by simp [Function.extend_apply' _ _ _ hx]).1 ?_⟩
    --> f : ↥(Lp ℝ 2 volume)
    --> ⊢ HasSum ((fun i => inner ℝ f (Function.extend u (⇑b) 0 i) * inner ℝ (Function.extend u (⇑b) 0 i) f) ∘ u) (inner ℝ f f)
    simpa only [Function.comp_def, hu.extend_apply] using b.hasSum_inner_mul_inner f f
  refine ⟨fun i => if i < M then p i else _root_.rem M p (b (i - M)), ⟨fun i => by split_ifs with h; exacts [on.sq i h, on.rsq (Lp.memLp _)], fun f a => ?_⟩, fun i h => if_pos h⟩
  --> f : Space → ℝ;  a : Sq f
  --> ⊢ HasSum (fun i => ip f (if i < M then p i else _root_.rem M p ↑↑(b (i - M))) * ip f (if i < M then p i else _root_.rem M p ↑↑(b (i - M)))) (ip f f)
  rw [← hasSum_nat_add_iff' M, sr fun i h => by rw [if_pos h], ← on.rem a a, ← ip_lp (on.rsq a) (on.rsq a)]
  --> ⊢ HasSum (fun n => ip f (if n + M < M then p (n + M) else _root_.rem M p ↑↑(b (n + M - M))) * ip f (if n + M < M then p (n + M) else _root_.rem M p ↑↑(b (n + M - M)))) (inner ℝ (MemLp.toLp (_root_.rem M p f) ⋯) (MemLp.toLp (_root_.rem M p f) ⋯))
  refine (hb _).congr_fun fun i => ?_
  --> i : ℕ
  --> ⊢ ip f (if i + M < M then p (i + M) else _root_.rem M p ↑↑(b (i + M - M))) * ip f (if i + M < M then p (i + M) else _root_.rem M p ↑↑(b (i + M - M))) = inner ℝ (MemLp.toLp (_root_.rem M p f) ⋯) (b i) * inner ℝ (b i) (MemLp.toLp (_root_.rem M p f) ⋯)
  have B := Lp.memLp (b i)
  --> B : MemLp (↑↑(b i)) 2 volume
  have := ip_lp (on.rsq a) B; rw [Lp.toLp_coeFn] at this
  --> this : inner ℝ (MemLp.toLp (_root_.rem M p f) ⋯) (b i) = ip (_root_.rem M p f) ↑↑(b i)
  rw [real_inner_comm _ (b i), this, if_neg (by omega), Nat.add_sub_cancel, _root_.rem, _root_.rem, (ipF.r a).sub B (lc_mem _ on.sq), (ipF.l B).sub a (lc_mem _ on.sq), (ipF.r a).lc _ on.sq, (ipF.l B).lc _ on.sq]
  --> ⊢ (ip f ↑↑(b i) - ∑ i_1 ∈ range M, ip (↑↑(b i)) (p i_1) * ip f (p i_1)) * (ip f ↑↑(b i) - ∑ i_1 ∈ range M, ip (↑↑(b i)) (p i_1) * ip f (p i_1)) = (ip f ↑↑(b i) - ∑ i_1 ∈ range M, ip f (p i_1) * ip (p i_1) ↑↑(b i)) * (ip f ↑↑(b i) - ∑ i_1 ∈ range M, ip f (p i_1) * ip (p i_1) ↑↑(b i))
  simp only [ipc (p _), mul_comm]
section
variable {k : ℕ} (i : Fin (k+1))
def ins (r : Xn k) (y : Space) : Xn (k+1) := i.insertNth y r
def insE : Xn k × Space ≃ᵐ Xn (k+1) := MeasurableEquiv.prodComm.trans (MeasurableEquiv.piFinSuccAbove (fun _ => Space) i).symm
lemma insM : MeasurePreserving (insE i) := (volume_preserving_piFinSuccAbove (fun _ => Space) i).symm.comp Measure.measurePreserving_swap
def sl (f : Fn (k+1)) (r : Xn k) : F1 := fun y => f (ins i r y)
def ct (p : F1) (f : Fn (k+1)) : Fn k := fun r => ip (sl i f r) p
def tn (g : Fin k → F1) : Fn k := fun x => ∏ j, g j (x j)
@[simp] lemma ins_same (r y) : ins i r y i = y := by simp [ins]
@[simp] lemma ins_ab (r y j) : ins i r y (i.succAbove j) = r j := by simp [ins]
lemma ins_n (z : Xn k × Space) : ‖z‖ ≤ ‖ins i z.1 z.2‖ := max_le ((pi_norm_le_iff_of_nonneg (norm_nonneg _)).2 fun j => by simpa using norm_le_pi_norm (ins i z.1 z.2) (i.succAbove j)) (by simpa using norm_le_pi_norm (ins i z.1 z.2) i)
variable {f g : Fn (k+1)}
lemma Dec.ins (a : Dec f) : Dec fun z : Xn k × Space => f (ins i z.1 z.2) := a.comp (insE i).measurable (ins_n i)
lemma Dec.slc (a : Dec f) (r) : Dec (_root_.sl i f r) := (a.ins i).comp (u := fun y => (r, y)) (by fun_prop) fun y => norm_snd_le (r, y)
lemma HI.ins {v} (h : HI f v) : HI (fun z : Xn k × Space => f (ins i z.1 z.2)) v := ⟨(insM i).integrable_comp_of_integrable h.i, ((insM i).integral_comp' f).trans h.e⟩
lemma ipS (a : Sq f) (b : Sq g) : HI (fun r => ip (sl i f r) (sl i g r)) (ip f g) := ((HI.ip a b).ins i).fub
lemma slS (a : Sq f) : ∀ᵐ r, Sq (sl i f r) := sq_sl (a.comp_measurePreserving (insM i))
lemma ctS {p} (a : Sq f) (b : Sq p) : Sq (ct i p f) := sq_ct (a.comp_measurePreserving (insM i)) b
lemma aeS {P : Xn (k+1) → Prop} (h : ∀ᵐ x, P x) : ∀ᵐ r, ∀ᵐ y, P (ins i r y) := Measure.ae_ae_of_ae_prod ((insM i).quasiMeasurePreserving.ae h)
lemma ct_add {p} (a : Sq f) (b : Sq g) (c : Sq p) : ct i p (f + g) =ᵐ[volume] ct i p f + ct i p g := by
  filter_upwards [slS i a, slS i b] with r a b; /-> r : Xn k;  a : Sq (sl i f r);  b : Sq (sl i g r)  ⊢ ct i p (f + g) r = (ct i p f + ct i p g) r -/ exact (ipF.l c).add a b
lemma ct_smul (p) (c : ℝ) (f) : ct i p (c • f) = c • ct i p f := by ext r; /-> r : Xn k  ⊢ ct i p (c • f) r = (c • ct i p f) r -/ simp [ct, ip, sl, mul_assoc, integral_const_mul]
lemma LM.ct {V : Type} [AddCommGroup V] [Module ℝ V] {S : Submodule ℝ V} {D : V → Fn (k+1)} (h : LM S D) {p} (c : Sq p) : LM S fun f => ct i p (D f) :=
  ⟨fun a => ctS i (h.sq a) c, fun a b => EventuallyEq.trans ((aeS i (h.add a b)).mono fun _ e => ipae e .rfl) (ct_add i (h.sq a) (h.sq b) c), fun c f => by rw [h.smul, ct_smul]⟩
lemma tn_ins (g : Fin (k+1) → F1) (r y) : tn g (ins i r y) = g i y * tn (fun j => g (i.succAbove j)) r := by simp [tn, Fin.prod_univ_succAbove _ i]
lemma tnS {g : Fin k → F1} (h : ∀ j, Sq (g j)) : Sq (tn g) := sq_of (Finset.aestronglyMeasurable_fun_prod _ fun j _ => (h j).1.comp_quasiMeasurePreserving (Measure.quasiMeasurePreserving_eval _ j)) (by simp only [tn, ← prod_mul_distrib]; /-> ⊢ Integrable (fun x => ∏ x_1, g x_1 (x x_1) * g x_1 (x x_1)) volume -/ exact Integrable.fintype_prod fun j => imul (h j) (h j))
lemma tn_ip (g h : Fin k → F1) : ip (tn g) (tn h) = ∏ j, ip (g j) (h j) := by simp only [ip, tn, ← prod_mul_distrib]; exact integral_fintype_prod_volume_eq_prod fun j x => g j x * h j x
def TC (p : ℕ → F1) (f : Fn k) (t : Fin k → ℕ) := ip f (tn fun j => p (t j))
variable {p : ℕ → F1}
lemma TC_ins (s : ∀ i, Sq (p i)) (h : Sq f) (a t) : TC p (ct i (p a) f) t = TC p f (i.insertNth a t) :=
  (ic fun r => by simp only [ct, ip, ← integral_mul_const]; exact ic fun y => by simp [sl, tn_ins, mul_assoc]).trans (ipS i h (tnS fun _ => s _)).e
end
section
variable {p : ℕ → F1} {k : ℕ}
lemma Fr.parN (h : Fr p) {f : Fn k} (a : Sq f) : HasSum (fun t => TC p f t * TC p f t) (ip f f) := by
  induction k with
  --> f : Xn 0 → ℝ
  | zero => convert! hasSum_fintype (fun t => TC p f t * TC p f t); /-> ⊢ ip f f = ∑ b, TC p f b * TC p f b -/ simp [TC, ip, tn, integral_unique, volume_pi, measureReal_def]
  | succ k ih =>
    --> ih : ∀ {f : Xn k → ℝ}, Sq f → HasSum (fun t => TC p f t * TC p f t) (ip f f);  f : Xn (k + 1) → ℝ
    have s (n) := ctS 0 a (h.sq n)
    --> s : ∀ (n : ℕ), Sq (ct 0 (p n) f)
    have A := (slS 0 a).mono fun r => h.par _
    --> A : ∀ᵐ (x : Xn k), HasSum (fun i => ip (sl 0 f x) (p i) * ip (sl 0 f x) (p i)) (ip (sl 0 f x) (sl 0 f x))
    have H : HasSum (fun n => ip (ct 0 (p n) f) (ct 0 (p n) f)) (ip f f) := (ipS 0 a a).e ▸ hasSum_integral_of_dominated_convergence (fun n r => ct 0 (p n) f r * ct 0 (p n) f r) (fun n => (imul (s n) (s n)).1) (fun n => .of_forall fun r => (abs_mul_self _).le) (A.mono fun _ h => h.summable) ((ipS 0 a a).i.congr (A.mono fun _ h => h.tsum_eq.symm)) A
    have J (n) := ih (s n)
    --> J : ∀ (n : ℕ), HasSum (fun t => TC p (ct 0 (p n) f) t * TC p (ct 0 (p n) f) t) (ip (ct 0 (p n) f) (ct 0 (p n) f))
    simp only [TC_ins 0 h.sq a] at J
    --> J : ∀ (n : ℕ), HasSum (fun t => TC p f (Fin.insertNth 0 n t) * TC p f (Fin.insertNth 0 n t)) (ip (ct 0 (p n) f) (ct 0 (p n) f))
    rw [← (Fin.insertNthEquiv (fun _ => ℕ) 0).hasSum_iff]
    --> ⊢ HasSum ((fun t => TC p f t * TC p f t) ∘ ⇑(Fin.insertNthEquiv (fun x => ℕ) 0)) (ip f f)
    have S := ((summable_prod_of_nonneg (f := fun z : ℕ × _ => TC p f (Fin.insertNth 0 z.1 z.2) * TC p f (Fin.insertNth 0 z.1 z.2)) fun _ => mul_self_nonneg _).2 ⟨fun n => (J n).summable, by simpa only [(J _).tsum_eq] using H.summable⟩).hasSum
    --> S : HasSum (fun z => TC p f (Fin.insertNth 0 z.1 z.2) * TC p f (Fin.insertNth 0 z.1 z.2)) (∑' (b : ℕ × (Fin k → ℕ)), TC p f (Fin.insertNth 0 b.1 b.2) * TC p f (Fin.insertNth 0 b.1 b.2))
    rw [H.unique (S.prod_fiberwise J)]; /-> ⊢ HasSum … (∑' (b : ℕ × (Fin k → ℕ)), TC p f (Fin.insertNth 0 b.1 b.2) * TC p f (Fin.insertNth 0 b.1 b.2)) -/ exact S
def bx (p : ℕ → F1) (n : ℕ) (f g : Fn k) := ∑ t ∈ bbox k n, TC p f t * TC p g t
lemma Fr.lim (h : Fr p) {f g : Fn k} (a : Sq f) (b : Sq g) : Tendsto (fun n => bx p n f g) atTop (𝓝 (ip f g)) := by
  have H := (((h.parN (a.add b)).sub (h.parN a)).sub (h.parN b)).div_const 2
  --> H : HasSum (fun i => (TC p (f + g) i * TC p (f + g) i - TC p f i * TC p f i - TC p g i * TC p g i) / 2) ((ip (f + g) (f + g) - ip f f - ip g g) / 2)
  have : HasSum (fun t => TC p f t * TC p g t) (ip f g) := by
    convert! H using 1
    --> ⊢ (fun t => TC p f t * TC p g t) = fun i => (TC p (f + g) i * TC p (f + g) i - TC p f i * TC p f i - TC p g i * TC p g i) / 2
    · ext t; simp only [TC]; rw [(ipF.l (tnS fun _ => h.sq _)).add a b]; /-> t : Fin k → ℕ  ⊢ ip f (tn fun j => p (t j)) * ip g (tn fun j => p (t j)) = ((ip f (tn fun x => p (t x)) + ip g (tn fun x => p (t x))) * (ip f (tn fun x => p (t x)) + ip g (tn fun x => p (t x))) - ip f (tn fun j => p (t j)) * ip f (tn fun j => p (t j)) - ip g (tn fun j => p (t j)) * ip g (tn fun j => p (t j))) / 2 -/ ring
    --> ⊢ ip f g = (ip (f + g) (f + g) - ip f f - ip g g) / 2
    · rw [ipF.add a b]; /-> ⊢ ip f g = (ip f f + 2 * ip f g + ip g g - ip f f - ip g g) / 2 -/ ring
  exact Tendsto.comp (g := fun s => ∑ t ∈ s, TC p f t * TC p g t) (f := bbox k) this (tendsto_atTop_finset_of_monotone (f := bbox k) (fun _ _ h => Fintype.piFinset_subset _ _ fun _ => range_mono h) fun t => ⟨univ.sup t + 1, Fintype.mem_piFinset.2 fun i => mem_range_succ_iff.2 (le_sup (mem_univ i))⟩)
def Spn (p : ℕ → F1) (k : ℕ) : Submodule ℝ (Fn k) := .span ℝ {f | ∃ t : Fin k → ℕ, (∀ j, t j < 125) ∧ f = tn fun j => p (t j)}
lemma Spn.le {S : Submodule ℝ (Fn k)} (h : ∀ t : Fin k → ℕ, (∀ j, t j < 125) → (tn fun j => p (t j)) ∈ S) : Spn p k ≤ S := Submodule.span_le.2 fun _ ⟨t, a, e⟩ => e ▸ h t a
lemma Spn.mem {t : Fin k → ℕ} (h : ∀ j, t j < 125) : (tn fun j => p (t j)) ∈ Spn p k := Submodule.subset_span ⟨t, h, rfl⟩
structure Bas (p : ℕ → F1) : Prop extends Fr p where
  on : ON 125 p
  h1 : ∀ i < 125, p i ∈ H1S
lemma Bas.spS (h : Bas p) {f : Fn k} (a : f ∈ Spn p k) : Sq f := Spn.le (S := SqS) (fun _ _ => tnS fun _ => h.sq _) a
lemma Bas.tt (h : Bas p) {s t : Fin k → ℕ} (a : ∀ j, s j < 125) (b : ∀ j, t j < 125) : TC p (tn fun j => p (s j)) t = if s = t then 1 else 0 := by
  simp only [TC, tn_ip, h.on.on _ (a _) _ (b _), dl]; rw [Fintype.prod_boole]; /-> ⊢ (if ∀ (i : Fin k), s i = t i then 1 else 0) = if s = t then 1 else 0 -/ simp [funext_iff]
lemma Bas.fin (h : Bas p) {f g : Fn k} (a : Sq f) (b : g ∈ Spn p k) : ip f g = bx p 125 f g := by
  have := ((ipF.r a).plus ((LF.sums (bbox k 125) fun t _ => (ipF.l (tnS fun j => h.sq (t j))).times (TC p f t)).times (-1))).span (fun _ => h.spS) (by
    --> ⊢ ∀ v ∈ {f | ∃ t, (∀ (j : Fin k), t j < 125) ∧ f = tn fun j => p (t j)}, ip f v + -1 * ∑ i ∈ bbox k 125, TC p f i * ip v (tn fun j => p (i j)) = 0
    rintro _ ⟨s, hs, rfl⟩
    --> s : Fin k → ℕ;  hs : ∀ (j : Fin k), s j < 125
    --> ⊢ ip f (tn fun j => p (s j)) + -1 * ∑ i ∈ bbox k 125, TC p f i * ip (tn fun j => p (s j)) (tn fun j => p (i j)) = 0
    rw [sum_congr rfl (g := fun t => TC p f t * if s = t then 1 else 0) fun t ht => by exact congrArg _ (h.tt hs (by simpa [bbox] using ht))]; simp [bbox, hs, TC]) g b
  --> this : ip f g + -1 * ∑ i ∈ bbox k 125, TC p f i * ip g (tn fun j => p (i j)) = 0
  simp only [bx, TC] at *; /-> this : ip f g + -1 * ∑ i ∈ bbox k 125, ip f (tn fun j => p (i j)) * ip g (tn fun j => p (i j)) = 0  ⊢ ip f g = ∑ t ∈ bbox k 125, ip f (tn fun j => p (t j)) * ip g (tn fun j => p (t j)) -/ linarith
lemma Bas.spl (h : Bas p) (i : Fin (k+1)) {f} (a : f ∈ Spn p (k+1)) : (∀ b < 125, ct i (p b) f ∈ Spn p k) ∧ ∀ r, sl i f r = lc 125 (fun b => ct i (p b) f r) p := by
  have : ∃ c : ℕ → Fn k, (∀ b, c b ∈ Spn p k) ∧ ∀ r y, f (ins i r y) = ∑ b ∈ range 125, c b r * p b y := by
    induction a using Submodule.span_induction with
    --> a : f ∈ {f | ∃ t, (∀ (j : Fin (k + 1)), t j < 125) ∧ f = tn fun j => p (t j)}
    | mem f a => obtain ⟨t, ht, rfl⟩ := a; /-> t : Fin (k + 1) → ℕ;  ht : ∀ (j : Fin (k + 1)), t j < 125  ⊢ ∃ c, (∀ (b : ℕ), c b ∈ Spn p k) ∧ ∀ (r : Xn k) (y : Space), tn (fun j => p (t j)) (ins i r y) = ∑ b ∈ range 125, c b r * p b y -/ exact ⟨fun b => dl b (t i) • tn fun j => p (t (i.succAbove j)), fun b => Submodule.smul_mem _ _ (Spn.mem fun _ => ht _), fun r y => by simp only [tn_ins, Pi.smul_apply]; /-> r : Xn k;  y : Space  ⊢ p (t i) y * tn (fun j => p (t (i.succAbove j))) r = ∑ x ∈ range 125, dl x (t i) • tn (fun j => p (t (i.succAbove j))) r * p x y -/ simp [dl, ht, mul_comm]⟩
    --> ⊢ ∃ c, (∀ (b : ℕ), c b ∈ Spn p k) ∧ ∀ (r : Xn k) (y : Space), 0 (ins i r y) = ∑ b ∈ range 125, c b r * p b y
    | zero => exact ⟨0, by simp⟩
    --> g : Xn (k + 1) → ℝ
    --> hx✝ : f ∈ Submodule.span ℝ {f | ∃ t, (∀ (j : Fin (k + 1)), t j < 125) ∧ f = tn fun j => p (t j)}
    --> hy✝ : g ∈ Submodule.span ℝ {f | ∃ t, (∀ (j : Fin (k + 1)), t j < 125) ∧ f = tn fun j => p (t j)}
    --> a : ∃ c, (∀ (b : ℕ), c b ∈ Spn p k) ∧ ∀ (r : Xn k) (y : Space), f (ins i r y) = ∑ b ∈ range 125, c b r * p b y
    --> b : ∃ c, (∀ (b : ℕ), c b ∈ Spn p k) ∧ ∀ (r : Xn k) (y : Space), g (ins i r y) = ∑ b ∈ range 125, c b r * p b y
    --> ⊢ ∃ c, (∀ (b : ℕ), c b ∈ Spn p k) ∧ ∀ (r : Xn k) (y : Space), (f + g) (ins i r y) = ∑ b ∈ range 125, c b r * p b y
    | add f g _ _ a b => obtain ⟨c, c1, c2⟩ := a; obtain ⟨d, d1, d2⟩ := b; /-> c : ℕ → Xn k → ℝ;  c1 : ∀ (b : ℕ), c b ∈ Spn p k;  c2 : ∀ (r : Xn k) (y : Space), f (ins i r y) = ∑ b ∈ range 125, c b r * p b y;  d : ℕ → Xn k → ℝ;  d1 : ∀ (b : ℕ), d b ∈ Spn p k;  d2 : ∀ (r : Xn k) (y : Space), g (ins i r y) = ∑ b ∈ range 125, d b r * p b y -/ exact ⟨c + d, fun b => add_mem (c1 b) (d1 b), by simp [c2, d2, add_mul, sum_add_distrib]⟩
    --> t : ℝ
    --> hx✝ : f ∈ Submodule.span ℝ {f | ∃ t, (∀ (j : Fin (k + 1)), t j < 125) ∧ f = tn fun j => p (t j)}
    --> a : ∃ c, (∀ (b : ℕ), c b ∈ Spn p k) ∧ ∀ (r : Xn k) (y : Space), f (ins i r y) = ∑ b ∈ range 125, c b r * p b y
    --> ⊢ ∃ c, (∀ (b : ℕ), c b ∈ Spn p k) ∧ ∀ (r : Xn k) (y : Space), (t • f) (ins i r y) = ∑ b ∈ range 125, c b r * p b y
    | smul t f _ a => obtain ⟨c, c1, c2⟩ := a; /-> c : ℕ → Xn k → ℝ;  c1 : ∀ (b : ℕ), c b ∈ Spn p k;  c2 : ∀ (r : Xn k) (y : Space), f (ins i r y) = ∑ b ∈ range 125, c b r * p b y -/ exact ⟨t • c, fun b => Submodule.smul_mem _ _ (c1 b), by simp [c2, mul_sum, mul_assoc]⟩
  obtain ⟨c, c1, c2⟩ := this
  --> c : ℕ → Xn k → ℝ;  c1 : ∀ (b : ℕ), c b ∈ Spn p k
  --> c2 : ∀ (r : Xn k) (y : Space), f (ins i r y) = ∑ b ∈ range 125, c b r * p b y
  have e (r) : sl i f r = lc 125 (c · r) p := funext fun y => by rw [lc_ap]; /-> r : Xn k;  y : Space  ⊢ sl i f r y = ∑ i ∈ range 125, c i r * p i y -/ exact c2 r y
  have E (b) (hb : b < 125) : ct i (p b) f = c b := funext fun r => by rw [ct, e, h.on.co _ hb]
  exact ⟨fun b hb => E b hb ▸ c1 b, fun r => (e r).trans (sum_congr rfl fun b hb => by dsimp only; /-> r : Xn k;  b : ℕ;  hb : b ∈ range 125  ⊢ c b r • p b = ct i (p b) f r • p b -/ rw [E b (mem_range.1 hb)])⟩
end
def Good {k} (x : Xn k) := ∀ i, x i ≠ 0
lemma aeGd {k} : ∀ᵐ x : Xn k, Good x := ae_all_iff.2 fun i => (Measure.quasiMeasurePreserving_eval (fun _ : Fin k => (volume : Measure Space)) i).ae (p := (· ≠ 0)) (cof (ne0 0))
def dv (v : Xn 6) (f : F6) : F6 := fun x => fderiv ℝ f x v
def ev (i : Fin 6) (k : Fin 3) : Xn 6 := Pi.single i (ee k)
structure Nice (f : F6) : Prop where
  dec : Dec f
  d : ∀ x, Good x → DifferentiableAt ℝ f x
  sq : ∀ v, Sq (dv v f)
lemma Nice.s {f} (a : Nice f) : Sq f := a.dec.sq
lemma dv_add {f g} (a : Nice f) (b : Nice g) (v) : dv v (f + g) =ᵐ[volume] dv v f + dv v g := aeGd.mono fun x h => by simp [dv, fderiv_add (a.d x h) (b.d x h)]
lemma dv_smul (v) (c : ℝ) (f) : dv v (c • f) = c • dv v f := by ext x; /-> x : Xn 6  ⊢ dv v (c • f) x = (c • dv v f) x -/ simp [dv, fderiv_const_smul_field]
def NS : Submodule ℝ F6 := mkS Nice ⟨.zero, fun _ _ => differentiableAt_const _, fun v => by unfold dv; /-> ⊢ Sq fun x => (fderiv ℝ 0 x) v -/ simp [Sq]⟩
  (fun a b => ⟨a.dec.add b.dec, fun x h => (a.d x h).add (b.d x h), fun v => ((a.sq v).add (b.sq v)).ae_eq (dv_add a b v).symm⟩)
  fun c _ a => ⟨a.dec.cm c, fun x h => (a.d x h).const_smul c, fun v => by rw [dv_smul]; /-> ⊢ Sq (c • dv v x✝) -/ exact (a.sq v).const_smul c⟩
lemma NSle : NS ≤ SqS := fun _ => Nice.s
lemma dvM (v) : LM NS (dv v) := ⟨fun a => Nice.sq a v, fun a b => dv_add a b v, dv_smul v⟩
lemma ipN : SF NS ip := ipF.mono NSle
def Ki (i : Fin 6) (f g : F6) := ∑ k, ip (dv (ev i k) f) (dv (ev i k) g)
def Ni (i : Fin 6) : F6 → F6 → ℝ := wp fun x => ‖x i‖⁻¹
def Vi (i j : Fin 6) : F6 → F6 → ℝ := wp fun x => ‖x i - x j‖⁻¹
def Pot : F6 := fun x => ∑ i, (∑ j ∈ Iio i, ‖x i - x j‖⁻¹ - 26 * ‖x i‖⁻¹)
def QQ (f g : F6) := 1/2 * ∑ i, Ki i f g + wp Pot f g
def QE (E : ℝ) (f g : F6) := QQ f g - E * ip f g
def ez (k : Fin 3) : Xn 6 := fun _ => ee k
def Dip (f g : F6) := ip f (dv (ez 2) g)
lemma NiI (i) {f : F6} (a : Dec f) : Integrable fun x : Xn 6 => ‖x i‖⁻¹ * f x :=
  ((insM i).integrable_comp_emb (insE i).measurableEmbedding).1 (((a.ins i).coul (u := fun _ => 0) measurable_const (by simp)).congr (.of_forall fun z => by show _ = ‖ins i z.1 z.2 i‖⁻¹ * f (ins i z.1 z.2); /-> ⊢ (fun z => ‖z.2 - 0‖⁻¹ * f (ins i z.1 z.2)) z = ‖ins i z.1 z.2 i‖⁻¹ * f (ins i z.1 z.2) -/ simp))
lemma ViI (i j) {f : F6} (a : Dec f) : Integrable fun x : Xn 6 => ‖x i - x j‖⁻¹ * f x := by
  induction j using Fin.succAboveCases i with
  --> ⊢ Integrable (fun x => ‖x i - x i‖⁻¹ * f x) volume
  | x => simp
  --> j : Fin 5  ⊢ Integrable (fun x => ‖x i - x (i.succAbove j)‖⁻¹ * f x) volume
  | p j => exact ((insM i).integrable_comp_emb (insE i).measurableEmbedding).1 (((a.ins i).coul (u := fun x => x j) (by fun_prop) fun x => norm_le_pi_norm x j).congr (.of_forall fun z => by show _ = ‖ins i z.1 z.2 i - ins i z.1 z.2 _‖⁻¹ * f (ins i z.1 z.2); /-> z : Xn 5 × Space  ⊢ (fun z => ‖z.2 - z.1 j‖⁻¹ * f (ins i z.1 z.2)) z = ‖ins i z.1 z.2 i - ins i z.1 z.2 (i.succAbove j)‖⁻¹ * f (ins i z.1 z.2) -/ simp))
lemma PotI {f : F6} (a : Dec f) : HI (fun x => Pot x * f x) (∑ i, (∑ j ∈ Iio i, (∫ x : Xn 6, ‖x i - x j‖⁻¹ * f x) - 26 * ∫ x : Xn 6, ‖x i‖⁻¹ * f x)) :=
  (HI.sum _ fun i _ => (HI.sum _ fun j _ => .of (ViI i j a)).sub ((HI.of (NiI i a)).mul 26)).cg fun x => by simp only [Pot, sum_mul, sub_mul, mul_assoc]
lemma QF : SF NS QQ := ((SF.sums _ fun i _ => SF.sums _ fun k _ => (dvM (ev i k)).sf).times _).plus (wpF fun _ a _ b => (PotI ((Nice.dec a).mul (Nice.dec b))).i)
lemma QEF (E) : SF NS (QE E) := QF.minus ipN E
lemma DipF : BF NS Dip := (LM.id NSle).bf (dvM _)
lemma dv_ez (k f x) : dv (ez k) f x = ∑ i, dv (ev i k) f x := by simp only [dv, ← map_sum, ev]; rw [univ_sum_single]; /-> ⊢ (fderiv ℝ f x) (ez k) = (fderiv ℝ f x) fun x => ee k -/ rfl
section
variable {f g : F6}
lemma QQI (a : Nice f) (b : Nice g) : HI (fun x => 1/2 * ∑ i, ∑ k, dv (ev i k) f x * dv (ev i k) g x + Pot x * (f x * g x)) (QQ f g) :=
  ((HI.sum _ fun _ _ => HI.sum _ fun _ _ => .ip (a.sq _) (b.sq _)).mul _).add (.of (PotI (a.dec.mul b.dec)).i)
lemma Nice.slc (a : Nice f) (i : Fin 6) : ∀ᵐ r, H1 (sl i f r) ∧ ∀ k, D k (sl i f r) =ᵐ[volume] sl i (dv (ev i k) f) r := by
  filter_upwards [aeGd, ae_all_iff.2 fun k => slS i (a.sq (ev i k))] with r h s
  --> r : Xn 5;  h : Good r;  s : ∀ (i_1 : Fin 3), Sq (sl i (dv (ev i i_1) f) r)
  have G : ∀ᶠ y in cofinite, Gr (sl i f r) (fun k => sl i (dv (ev i k) f) r) y := (ne0 0).mono fun y hy => by
    --> y : Space;  hy : y ≠ 0  ⊢ Gr (sl i f r) (fun k => sl i (dv (ev i k) f) r) y
    have d := hasFDerivAt_update (𝕜 := ℝ) (ins i r 0) (i := i) y
    --> d : HasFDerivAt (Function.update (ins i r 0) i) (ContinuousLinearMap.pi (Pi.single i (ContinuousLinearMap.id ℝ Space))) y
    rw [show Function.update (ins i r 0) i = ins i r by funext y; simp [ins]] at d
    --> d : HasFDerivAt (ins i r) (ContinuousLinearMap.pi (Pi.single i (ContinuousLinearMap.id ℝ Space))) y
    refine .of ((a.d (ins i r y) ((Fin.forall_iff_succAbove i).2 ⟨by simpa, by simpa using! h⟩)).hasFDerivAt.comp y d) fun k => ?_
    --> k : Fin 3
    --> ⊢ (fderiv ℝ f (ins i r y) ∘SL ContinuousLinearMap.pi (Pi.single i (ContinuousLinearMap.id ℝ Space))) (ee k) = sl i (dv (ev i k) f) r y
    simp only [ContinuousLinearMap.comp_apply, sl, dv]; congr 1; funext j; /-> j : Fin 6  ⊢ (ContinuousLinearMap.pi (Pi.single i (ContinuousLinearMap.id ℝ Space))) (ee k) j = ev i k j -/ by_cases e : j = i <;> simp [ev, e]
  exact ⟨.of (a.dec.slc i r) G s, fun k => cof (G.mono fun _ h => h.2 k)⟩
def Hi (i : Fin 6) (f g : F6) := 1/2 * Ki i f g - 26 * Ni i f g
lemma HiI (a : Nice f) (b : Nice g) (i : Fin 6) (ε) : HI (fun r => hf ε (sl i f r) (sl i g r)) (Hi i f g - ε * ip f g) :=
  ((((HI.sum univ fun k _ => ipS i (a.sq (ev i k)) (b.sq (ev i k))).mul (1/2)).sub (((HI.of (NiI i (a.dec.mul b.dec))).ins i).fub.mul 26)).sub ((ipS i a.s b.s).mul ε)).ae (by
    --> ⊢ ∀ᵐ (x : Xn 5), (1 / 2 * ∑ i_1, ip (sl i (dv (ev i i_1) f) x) (sl i (dv (ev i i_1) g) x) - 26 * ∫ (y : Space), ‖ins i (x, y).1 (x, y).2 i‖⁻¹ * (f (ins i (x, y).1 (x, y).2) * g (ins i (x, y).1 (x, y).2))) - ε * ip (sl i f x) (sl i g x) = hf ε (sl i f x) (sl i g x)
    filter_upwards [a.slc i, b.slc i] with r a b; simp only [hf, kin, ipae (a.2 _) (b.2 _), ins_same]; rfl)
lemma DiI (a : Nice f) (b : Nice g) (i : Fin 6) : HI (fun r => ip (sl i f r) (D 2 (sl i g r))) (ip f (dv (ev i 2) g)) := (ipS i a.s (b.sq _)).ae ((b.slc i).mono fun _ h => ipae .rfl (h.2 2).symm)
lemma Dip_sum (a : Nice f) (b : Nice g) : Dip f g = ∑ i, ip f (dv (ev i 2) g) := ((HI.sum _ fun _ _ => HI.ip a.s (b.sq _)).cg fun x => by rw [dv_ez, mul_sum]).e
lemma Dip_anti (a : Nice f) (b : Nice g) : Dip f g = -Dip g f := by
  rw [Dip_sum a b, Dip_sum b a, ← neg_one_mul, mul_sum]
  --> ⊢ ∑ i, ip f (dv (ev i 2) g) = ∑ i, -1 * ip g (dv (ev i 2) f)
  refine sc fun i => (DiI a b i).eq ((DiI b a i).mul _) ?_
  --> i : Fin 6  ⊢ ∀ᵐ (x : Xn 5), ip (sl i f x) (D 2 (sl i g x)) = -1 * ip (sl i g x) (D 2 (sl i f x))
  filter_upwards [a.slc i, b.slc i] with r a b; /-> r : Xn 5;  a : H1 (sl i f r) ∧ ∀ (k : Fin 3), D k (sl i f r) =ᵐ[volume] sl i (dv (ev i k) f) r;  b : H1 (sl i g r) ∧ ∀ (k : Fin 3), D k (sl i g r) =ᵐ[volume] sl i (dv (ev i k) g) r  ⊢ ip (sl i f r) (D 2 (sl i g r)) = -1 * ip (sl i g r) (D 2 (sl i f r)) -/ rw [ipc, b.1.ibp a.1.gr 2 a.1.dec.sq (a.1.sq 2), neg_one_mul]
end
abbrev Iso := Space ≃ₗᵢ[ℝ] Space
abbrev P6 := Equiv.Perm (Fin 6)
def Am (σ : P6) (R : Iso) : Xn 6 ≃L[ℝ] Xn 6 := LinearEquiv.toContinuousLinearEquiv
  { toFun := fun x i => R (x (σ i)), invFun := fun x i => R.symm (x (σ.symm i)), map_add' := fun _ _ => funext (by simp), map_smul' := fun _ _ => funext (by simp), left_inv := fun _ => by simp, right_inv := fun _ => by simp }
lemma Am_ap (σ R x) : Am σ R x = fun i => R (x (σ i)) := rfl
lemma AmM (σ R) : MeasurePreserving (Am σ R) := (volume_preserving_pi fun _ : Fin 6 => R.measurePreserving).comp (volume_preserving_arrowCongr' σ.symm (MeasurableEquiv.refl Space) (.id _))
lemma AmI (σ R) (f : F6) : ∫ x, f (Am σ R x) = ∫ x, f x := (AmM σ R).integral_comp (Am σ R).toHomeomorph.measurableEmbedding f
def act (σ : P6) (R : Iso) : F6 →ₗ[ℝ] F6 := LinearMap.funLeft ℝ ℝ (Am σ R)
lemma act_ap (σ R f x) : act σ R f x = f fun i => R (x (σ i)) := rfl
lemma dv_act (σ R f v) : dv v (act σ R f) = act σ R (dv (Am σ R v) f) := funext fun x => congrArg (· v) ((Am σ R).comp_right_fderiv (f := f) (x := x))
lemma Am_n (σ R x) : ‖x‖ ≤ ‖Am σ R x‖ := (pi_norm_le_iff_of_nonneg (norm_nonneg _)).2 fun j => by simpa [Am_ap] using norm_le_pi_norm (Am σ R x) (σ.symm j)
lemma ip_act (σ R f g) : ip (act σ R f) (act σ R g) = ip f g := AmI σ R fun x => f x * g x
lemma Nice.act {f} (a : Nice f) (σ R) : Nice (act σ R f) := ⟨a.dec.comp (AmM σ R).measurable (Am_n σ R), fun x h => (a.d _ fun i => by simpa [Am_ap] using h (σ i)).comp x (Am σ R).differentiableAt, fun v => by rw [dv_act]; /-> ⊢ Sq ((_root_.act σ R) (dv ((Am σ R) v) f)) -/ exact (a.sq _).comp_measurePreserving (AmM σ R)⟩
lemma Am_ev (σ : P6) (R i v) : Am σ R (Pi.single (σ i) v) = Pi.single i (R v) := by funext j; /-> j : Fin 6  ⊢ (Am σ R) (Pi.single (σ i) v) j = Pi.single i (R v) j -/ by_cases e : j = i <;> simp [Am_ap, e]
def Pa : Submodule ℝ F6 := mkS (Pauli 5) (by simp [Pauli]) (fun a b i j h k x => by simp [a i j h k x, b i j h k x, add_comm]) fun c _ a i j h k x => by simp [a i j h k x]
lemma Pa.act {f} (a : f ∈ Pa) {i j : Fin 6} (h : i ≠ j) (k : i.val < 5 ↔ j.val < 5) : act (.swap i j) 1 f = -f := funext (a i j h k)
lemma dv_neg (v f) : dv v (-f) = -dv v f := by simpa using dv_smul v (-1) f
lemma pauli_red {f g} (a : Nice f) (b : Nice g) (u : f ∈ Pa) (v : g ∈ Pa) : QQ f g = 5 * Hi 0 f g + Hi 5 f g + 10 * Vi 1 0 f g + 5 * Vi 5 0 f g ∧ Dip f g = 5 * ip f (dv (ev 0 2) g) + ip f (dv (ev 5 2) g) := by
  have W (i j : Fin 6) (h : i ≠ j) (k : i.val < 5 ↔ j.val < 5) (w : F6) : wp w f g = wp (fun x => w (x ∘ Equiv.swap i j)) f g := by
    rw [wp, ← AmI (.swap i j) 1]; refine ic fun x => ?_
    --> x : Xn 6
    --> ⊢ w ((Am (Equiv.swap i j) 1) x) * (f ((Am (Equiv.swap i j) 1) x) * g ((Am (Equiv.swap i j) 1) x)) = … x * (f x * g x)
    show w (x ∘ Equiv.swap i j) * (f (x ∘ Equiv.swap i j) * g (x ∘ Equiv.swap i j)) = _
    --> ⊢ w (x ∘ ⇑(Equiv.swap i j)) * (f (x ∘ ⇑(Equiv.swap i j)) * g (x ∘ ⇑(Equiv.swap i j))) = …
    rw [u i j h k, v i j h k]; /-> ⊢ w (x ∘ ⇑(Equiv.swap i j)) * (-f x * -g x) = (fun x => w (x ∘ ⇑(Equiv.swap i j))) x * (f x * g x) -/ ring
  have d (i : Fin 6) (h : i ≠ 0) (k : i.val < 5 ↔ (0:Fin 6).val < 5) {f} (u : f ∈ Pa) (l) : act (.swap i 0) 1 (dv (ev i l) f) = -dv (ev 0 l) f := by
    rw [← dv_neg, ← Pa.act u h k, dv_act]; congr 2; /-> ⊢ ev i l = (Am (Equiv.swap i 0) 1) (ev 0 l) -/ simpa [ev] using (Am_ev (.swap i 0) 1 i (ee l)).symm
  have A (i : Fin 6) (h : i ≠ 0) (k : i.val < 5 ↔ (0:Fin 6).val < 5) : Ki i f g = Ki 0 f g ∧ Ni i f g = Ni 0 f g ∧ ip f (dv (ev i 2) g) = ip f (dv (ev 0 2) g) :=
    ⟨sc fun l => by rw [← ip_act (.swap i 0) 1, d i h k u, d i h k v]; simp [ip], by rw [Ni, W i 0 h k]; simp [Ni], by rw [← ip_act (.swap i 0) 1, d i h k v, Pa.act u h k]; /-> i : Fin 6;  h : i ≠ 0;  k : ↑i < 5 ↔ ↑0 < 5  ⊢ ip (-f) (-dv (ev 0 2) g) = ip f (dv (ev 0 2) g) -/ simp [ip]⟩
  have B : ∀ i j : Fin 6, j < i → Vi i j f g = if i = 5 then Vi 5 0 f g else Vi 1 0 f g := fun i j l => by
    --> i j : Fin 6;  l : j < i  ⊢ Vi i j f g = if i = 5 then Vi 5 0 f g else Vi 1 0 f g
    trans Vi i 0 f g
    --> ⊢ Vi i j f g = Vi i 0 f g
    · by_cases e : j = 0; /-> e : j = 0 -/ rw [e]
      --> e : ¬j = 0
      rw [Vi, W j 0 e (by omega)]; /-> ⊢ wp (fun x => ‖(x ∘ ⇑(Equiv.swap j 0)) i - (x ∘ ⇑(Equiv.swap j 0)) j‖⁻¹) f g = Vi i 0 f g -/ simp [Vi, Equiv.swap_apply_of_ne_of_ne l.ne' (show i ≠ 0 by omega)]
    --> ⊢ Vi i 0 f g = if i = 5 then Vi 5 0 f g else Vi 1 0 f g
    split_ifs with h; /-> h : i = 5  ⊢ Vi i 0 f g = Vi 5 0 f g -/ rw [h]
    --> h : ¬i = 5  ⊢ Vi i 0 f g = Vi 1 0 f g
    by_cases e : i = 1; /-> e : i = 1 -/ rw [e]
    --> e : ¬i = 1
    rw [Vi, W i 1 e (by omega)]; /-> ⊢ wp (fun x => ‖(x ∘ ⇑(Equiv.swap i 1)) i - (x ∘ ⇑(Equiv.swap i 1)) 0‖⁻¹) f g = Vi 1 0 f g -/ simp [Vi, Equiv.swap_apply_of_ne_of_ne (show 0 ≠ i by omega) (show (0:Fin 6) ≠ 1 by decide)]
  have P : wp Pot f g = ∑ i, (∑ j ∈ Iio i, Vi i j f g - 26 * Ni i f g) := (PotI (a.dec.mul b.dec)).e
  simp only [fun i => sum_congr rfl fun j (h : j ∈ Iio i) => B i j (mem_Iio.1 h), sum_const, Fin.card_Iio] at P
  --> P : wp Pot f g = ∑ x, ((↑x • if x = 5 then Vi 5 0 f g else Vi 1 0 f g) - 26 * Ni x f g)
  rw [QQ, P, Dip_sum a b]
  --> ⊢ 1 / 2 * ∑ i, Ki i f g + ∑ x, ((↑x • if x = 5 then Vi 5 0 f g else Vi 1 0 f g) - 26 * Ni x f g) = … ∧ ∑ i, ip f (dv (ev i 2) g) = …
  simp [Fin.sum_univ_six, A 1, A 2, A 3, A 4, Hi]; constructor <;> ring
section
variable (p : ℕ → F1)
def c2 (i : Fin 6) (f : F6) (a b : ℕ) : Fn 4 := ct 0 (p a) (ct i (p b) f)
def B1 (I : Fn 5 → Fn 5 → ℝ) (i : Fin 6) (A : M2) (f g : F6) := ∑ a ∈ range 125, ∑ b ∈ range 125, A a b * I (ct i (p a) f) (ct i (p b) g)
def B2 (I : Fn 4 → Fn 4 → ℝ) (i : Fin 6) (W : M4) (f g : F6) := ∑ a ∈ range 125, ∑ b ∈ range 125, ∑ c ∈ range 125, ∑ d ∈ range 125, W a b c d * I (c2 p i f a b) (c2 p i g c d)
def O1 (A : M2) (f g : F6) := 5 * B1 p ip 0 A f g + B1 p ip 5 A f g
def Op (A B : M2) (U W : M4) (f g : F6) := 5 * B1 p ip 0 A f g + B1 p ip 5 B f g + 10 * B2 p ip 1 U f g + 5 * B2 p ip 5 W f g
def ce (f : F6) : TT := fun z l => match l with | [a,b,c,d,e] => TC p f ![a,b,c,d,e,z] | _ => 0
def PBd (θ : ℝ) (W : M4) := ∀ f : F2, Dec f → (∀ᵐ x, H1 fun y => f (x, y)) → ∀ K, HI (fun x => hf (-338) (fun y => f (x, y)) (fun y => f (x, y))) K → qq 125 W (fun a b => ip f (tp (p a) (p b))) (fun a b => ip f (tp (p a) (p b))) ≤ kr 0 f f + θ * K + 1e-6 * ip f f
def s2 (i : Fin 6) (f : F6) (r : Xn 4) : F2 := fun z => f (ins i (ins 0 r z.1) z.2)
variable {p} {f g : F6} (h : Bas p)
lemma ce_anti (a : f ∈ Pa) (z) : Anti (ce p f z) := by
  have S (i j : Fin 6) (h : i ≠ j) (k : i.val < 5 ↔ j.val < 5) (s t : Fin 6 → ℕ) (e : ∀ l, s l = t (Equiv.swap i j l)) : TC p f s = -TC p f t := by
    rw [TC, ← ip_act (.swap i j) 1, Pa.act a h k, TC, ip, ip, ← integral_neg]; refine ic fun x => ?_
    --> x : Xn 6
    --> ⊢ (-f) x * (act (Equiv.swap i j) 1) (tn fun j => p (s j)) x = -(f x * tn (fun j => p (t j)) x)
    rw [Pi.neg_apply, neg_mul, act_ap, tn, tn, ← Equiv.prod_comp (Equiv.swap i j)]; /-> ⊢ -(f x * ∏ i_1, p (s ((Equiv.swap i j) i_1)) (1 (x ((Equiv.swap i j) ((Equiv.swap i j) i_1))))) = -(f x * ∏ j, p (t j) (x j)) -/ simp [e]
  intro l a b r
  --> l : List ℕ;  a b : ℕ;  r : List ℕ  ⊢ ce p f z (l ++ a :: b :: r) = -ce p f z (l ++ b :: a :: r)
  rcases l with _ | ⟨c, _ | ⟨d, _ | ⟨e, _ | ⟨_, _ | ⟨_, _ | _⟩⟩⟩⟩⟩ <;> rcases r with _ | ⟨u, _ | ⟨v, _ | ⟨w, _ | _⟩⟩⟩ <;> simp only [List.cons_append, List.nil_append, ce, neg_zero]
  --> u v w : ℕ  ⊢ TC p f ![a, b, u, v, w, z] = -TC p f ![b, a, u, v, w, z]
  · exact S 0 1 (by decide) (by decide) _ _ fun l => by fin_cases l <;> rfl
  --> c u v : ℕ  ⊢ TC p f ![c, a, b, u, v, z] = -TC p f ![c, b, a, u, v, z]
  · exact S 1 2 (by decide) (by decide) _ _ fun l => by fin_cases l <;> rfl
  --> c d u : ℕ  ⊢ TC p f ![c, d, a, b, u, z] = -TC p f ![c, d, b, a, u, z]
  · exact S 2 3 (by decide) (by decide) _ _ fun l => by fin_cases l <;> rfl
  --> c d e : ℕ  ⊢ TC p f ![c, d, e, a, b, z] = -TC p f ![c, d, e, b, a, z]
  · exact S 3 4 (by decide) (by decide) _ _ fun l => by fin_cases l <;> rfl
lemma s2D (a : Dec f) (i r) : Dec (s2 i f r) := (a.ins i).comp (u := fun z : S2 => (ins 0 r z.1, z.2)) (.prodMk ((insE 0).measurable.comp (measurable_const.prodMk measurable_fst)) measurable_snd) fun z => max_le_max ((norm_snd_le (r, z.1)).trans (ins_n 0 _)) le_rfl
lemma ViS (a : Dec f) (b : Dec g) {i : Fin 6} (e : i ≠ 0) : HI (fun r => kr 0 (s2 i f r) (s2 i g r)) (Vi i 0 f g) :=
  (((HI.of (ViI i 0 (a.mul b))).ins i).fub.ins 0).fub.cg fun r => by
    --> ⊢ ∫ (y : Space) (y_1 : Space), ‖ins i (ins 0 (r, y).1 (r, y).2, y_1).1 (ins 0 (r, y).1 (r, y).2, y_1).2 i - ins i (ins 0 (r, y).1 (r, y).2, y_1).1 (ins 0 (r, y).1 (r, y).2, y_1).2 0‖⁻¹ * (f (ins i (ins 0 (r, y).1 (r, y).2, y_1).1 (ins 0 (r, y).1 (r, y).2, y_1).2) * g (ins i (ins 0 (r, y).1 (r, y).2, y_1).1 (ins 0 (r, y).1 (r, y).2, y_1).2)) = kr 0 (s2 i f r) (s2 i g r)
    rw [← (krI 0 (s2D a i r) (s2D b i r)).fub.e]; refine ic fun x => ic fun y => ?_
    --> x y : Space
    --> ⊢ ‖ins i (ins 0 (r, x).1 (r, x).2, y).1 (ins 0 (r, x).1 (r, x).2, y).2 i - ins i (ins 0 (r, x).1 (r, x).2, y).1 (ins 0 (r, x).1 (r, x).2, y).2 0‖⁻¹ * (f (ins i (ins 0 (r, x).1 (r, x).2, y).1 (ins 0 (r, x).1 (r, x).2, y).2) * g (ins i (ins 0 (r, x).1 (r, x).2, y).1 (ins 0 (r, x).1 (r, x).2, y).2)) = r12 (x, y) ^ 0 / r12 (x, y) * (s2 i f r (x, y) * s2 i g r (x, y))
    have := ins_ab i (ins 0 r x) y 0; rw [Fin.succAbove_ne_zero_zero e] at this
    --> this : ins i (ins 0 r x) y 0 = ins 0 r x 0
    simp [this, r12, s2]
lemma B1_add (i) (A B : M2) : B1 p ip i (fun a b => A a b + B a b) f g = B1 p ip i A f g + B1 p ip i B f g := by simp only [B1, add_mul, sum_add_distrib]
lemma B1_mul (i t) (A : M2) : B1 p ip i (fun a b => t * A a b) f g = t * B1 p ip i A f g := by simp only [B1, mul_sum, mul_assoc]
lemma O1_eq (A) : O1 p A f g = Op p A A (fun _ _ _ _ => 0) (fun _ _ _ _ => 0) f g := by simp [O1, Op, B2]
include h
lemma Bas.c2S (a : Sq f) (i x y) : Sq (c2 p i f x y) := ctS 0 (ctS i a (h.sq _)) (h.sq _)
lemma Bas.OpF (A B U W) : BF NS (Op p A B U W) := by
  have L (i : Fin 6) (a) := (LM.id NSle).ct i (h.sq a)
  --> L : ∀ (i : Fin 6) (a : ℕ), LM NS fun f => ct i (p a) f
  have a (i A) : BF NS (B1 p ip i A) := .sums _ fun a _ => .sums _ fun b _ => ((L i a).bf (L i b)).times _
  have b (i W) : BF NS (B2 p ip i W) := .sums _ fun a _ => .sums _ fun b _ => .sums _ fun c _ => .sums _ fun d _ => (((L i b).ct 0 (h.sq a)).bf ((L i d).ct 0 (h.sq c))).times _
  exact ((((a 0 A).times 5).plus (a 5 B)).plus ((b 1 U).times 10)).plus ((b 5 W).times 5)
lemma Bas.I1 (a : Nice f) (b : Nice g) (i A) : HI (fun r => qf 125 A (fun a => ip (sl i f r) (p a)) fun a => ip (sl i g r) (p a)) (B1 p ip i A f g) :=
  HI.qf A (fun _ _ => ctS i a.s (h.sq _)) fun _ _ => ctS i b.s (h.sq _)
lemma Bas.I2 (u : Nice f) (v : Nice g) (i W) : HI (fun r => qq 125 W (fun a b => c2 p i f a b r) fun a b => c2 p i g a b r) (B2 p ip i W f g) :=
  HI.sr fun a _ => HI.sr fun b _ => HI.sr fun c _ => HI.sr fun d _ => ((HI.ip (h.c2S u.s i a b) (h.c2S v.s i c d)).mul (W a b c d)).cg fun _ => by ring
lemma Bas.low1 {ε A} (o : OB 125 p ε A) (a : Nice f) (i) : B1 p ip i A f f ≤ Hi i f f - ε * ip f f + 1e-6 * ip f f :=
  (h.I1 a a i A).le ((HiI a a i ε).add ((ipS i a.s a.s).mul _)) ((a.slc i).mono fun _ h => o _ h.1)
lemma Bas.low2 {θ W} (o : PBd p θ W) (a : Nice f) {i} (e : i ≠ 0) : B2 p ip i W f f ≤ Vi i 0 f f + θ * (Hi i f f - -338 * ip f f) + 1e-6 * ip f f := by
  have H := (HiI a a i (-338)).ins 0
  --> H : HI (fun z => hf (-338) (sl i f (ins 0 z.1 z.2)) (sl i f (ins 0 z.1 z.2))) (Hi i f f - -338 * ip f f)
  refine (h.I2 a a i W).le (((ViS a.dec a.dec e).add (H.fub.mul θ)).add (((ipS i a.s a.s).ins 0).fub.mul _)) ?_
  --> ⊢ ∀ᵐ (x : Xn 4), (qq 125 W (fun a b => c2 p i f a b x) fun a b => c2 p i f a b x) ≤ (kr 0 (s2 i f x) (s2 i f x) + θ * ∫ (y : Space), hf (-338) (sl i f (ins 0 (x, y).1 (x, y).2)) (sl i f (ins 0 (x, y).1 (x, y).2))) + 1e-6 * ∫ (y : Space), ip (sl i f (ins 0 (x, y).1 (x, y).2)) (sl i f (ins 0 (x, y).1 (x, y).2))
  filter_upwards [aeS 0 (a.slc i), H.i.prod_right_ae] with r u v
  --> r : Xn 4
  --> u : ∀ᵐ (y : Space), H1 (sl i f (ins 0 r y)) ∧ ∀ (k : Fin 3), D k (sl i f (ins 0 r y)) =ᵐ[volume] sl i (dv (ev i k) f) (ins 0 r y)
  --> v : Integrable (fun y => hf (-338) (sl i f (ins 0 r y)) (sl i f (ins 0 r y))) volume
  --> ⊢ (qq 125 W (fun a b => c2 p i f a b r) fun a b => c2 p i f a b r) ≤ (kr 0 (s2 i f r) (s2 i f r) + θ * ∫ (y : Space), hf (-338) (sl i f (ins 0 r y)) (sl i f (ins 0 r y))) + 1e-6 * ∫ (y : Space), ip (sl i f (ins 0 r y)) (sl i f (ins 0 r y))
  have d := s2D a.dec i r
  --> d : Dec (s2 i f r)
  have := o _ d (u.mono fun _ h => h.1) _ (.of v)
  --> this : (qq 125 W (fun a b => ip (s2 i f r) (tp (p a) (p b))) fun a b => ip (s2 i f r) (tp (p a) (p b))) ≤ (kr 0 (s2 i f r) (s2 i f r) + θ * ∫ (x : Space), hf (-338) (fun y => s2 i f r (x, y)) fun y => s2 i f r (x, y)) + 1e-6 * ip (s2 i f r) (s2 i f r)
  have E (a) (ha : a < 125) (b) (hb : b < 125) : c2 p i f a b r = _ := ip_tp d (H1.dec (h.h1 a ha)) (H1.dec (h.h1 b hb))
  --> E : ∀ a < 125, ∀ b < 125, c2 p i f a b r = ip (s2 i f r) (tp (p a) (p b))
  rw [← (HI.ip d.sq d.sq).fub.e] at this
  --> this : … ≤ … + 1e-6 * ∫ (x : Space) (y : Space), s2 i f r (x, y) * s2 i f r (x, y)
  rw [qq_cg (fun _ _ _ _ _ _ _ _ => rfl) E E]; /-> ⊢ (qq 125 W (fun a b => ip (s2 i f r) (tp (p a) (p b))) fun a b => ip (s2 i f r) (tp (p a) (p b))) ≤ … -/ exact this
lemma Bas.lower {A U W} (o : OB 125 p (-21.3) A) (u : PBd p 0 U) (w : PBd p 0.145 W) (a : Nice f) (b : f ∈ Pa) :
    Op p (fun a b => A a b + 1 * dl a b) (fun a b => 0.275 * A a b + 1 * dl a b) U W f f - 363.4076 * ip f f + 1 * (6 * ip f f - O1 p dl f f) ≤ QQ f f := by
  simp only [(pauli_red a a b b).1, Op, O1, B1_add, B1_mul]
  --> ⊢ 5 * (B1 p ip 0 A f f + 1 * B1 p ip 0 dl f f) + (0.275 * B1 p ip 5 A f f + 1 * B1 p ip 5 dl f f) + 10 * B2 p ip 1 U f f + 5 * B2 p ip 5 W f f - 363.4076 * ip f f + 1 * (6 * ip f f - (5 * B1 p ip 0 dl f f + B1 p ip 5 dl f f)) ≤ 5 * Hi 0 f f + Hi 5 f f + 10 * Vi 1 0 f f + 5 * Vi 5 0 f f
  linarith [h.low1 o a 0, h.low1 o a 5, h.low2 u a (i := 1) (by decide), h.low2 w a (i := 5) (by decide), ip0 f]
lemma Bas.upper {A Z : M2} {V : M4} (eA : ∀ a < 125, ∀ b < 125, hf 0 (p a) (p b) = A a b) (eV : ∀ a < 125, ∀ b < 125, ∀ c < 125, ∀ d < 125, kr 0 (tp (p a) (p b)) (tp (p c) (p d)) = V a b c d) (eZ : ∀ a < 125, ∀ b < 125, ip (p a) (D 2 (p b)) = Z a b)
    (a : Nice f) (b : Nice g) (u : f ∈ Pa) (v : g ∈ Pa) (s : f ∈ Spn p 6) (t : g ∈ Spn p 6) : QQ f g = Op p A A V V f g ∧ Dip f g = O1 p Z f g := by
  have o (i : Fin 6) {B A} (F : BF H1S B) (e : ∀ a < 125, ∀ b < 125, B (p a) (p b) = (A:M2) a b) {v} (I : HI (fun r => B (sl i f r) (sl i g r)) v) : v = B1 p ip i A f g :=
    I.eq (h.I1 a b i A) (.of_forall fun r => by
      --> eA : ∀ a < 125, ∀ b < 125, hf 0 (p a) (p b) = A✝ a b;  i : Fin 6;  B : (Space → ℝ) → (Space → ℝ) → ℝ
      --> F : BF H1S B;  e : ∀ a < 125, ∀ b < 125, B (p a) (p b) = A a b;  v : ℝ
      --> I : HI (fun r => B (sl i f r) (sl i g r)) v;  r : Xn 5
      --> ⊢ B (sl i f r) (sl i g r) = qf 125 A (fun a => ip (sl i f r) (p a)) fun a => ip (sl i g r) (p a)
      conv_lhs => rw [(h.spl i s).2, (h.spl i t).2, F.lc _ _ h.h1 h.h1, qfA e]
      --> ⊢ (qf 125 A (fun b => ct i (p b) f r) fun b => ct i (p b) g r) = …
      rfl)
  have A1 (i) := o i (hfF 0).toBF eA (HiI a b i 0)
  --> A1 : ∀ (i : Fin 6), Hi i f g - 0 * ip f g = B1 p ip i A f g
  have A2 (i) := o i ((LM.id H1le).bf (DM 2)) eZ (DiI a b i)
  --> A2 : ∀ (i : Fin 6), ip f (dv (ev i 2) g) = B1 p ip i Z f g
  have A3 (i : Fin 6) (e : i ≠ 0) : Vi i 0 f g = B2 p ip i V f g := (ViS a.dec b.dec e).eq (h.I2 a b i V) (.of_forall fun r => by
    --> i : Fin 6;  e : i ≠ 0;  r : Xn 4
    --> ⊢ kr 0 (s2 i f r) (s2 i g r) = qq 125 V (fun a b => c2 p i f a b r) fun a b => c2 p i g a b r
    have E {f} (s : f ∈ Spn p 6) : s2 i f r = ∑ a ∈ range 125, lc 125 (c2 p i f a · r) fun b => tp (p a) (p b) := by
      ext z; simp only [Finset.sum_apply, lc_ap]; rw [sum_comm]
      --> z : S2  ⊢ s2 i f r z = ∑ y ∈ range 125, ∑ x ∈ range 125, c2 p i f x y r * tp (p x) (p y) z
      refine (congrFun ((h.spl i s).2 _) z.2).trans ((lc_ap _ _ _ _).trans (sr fun b hb => ?_))
      --> b : ℕ;  hb : b < 125
      --> ⊢ ct i (p b) f (ins 0 r z.1) * p b z.2 = ∑ x ∈ range 125, c2 p i f x b r * tp (p x) (p b) z
      have := congrFun ((h.spl 0 ((h.spl i s).1 b hb)).2 r) z.1
      --> this : sl 0 (ct i (p b) f) r z.1 = lc 125 (fun b_1 => ct 0 (p b_1) (ct i (p b) f) r) p z.1
      rw [sl, lc_ap] at this; rw [this, sum_mul]; /-> this : ct i (p b) f (ins 0 r z.1) = ∑ i_1 ∈ range 125, ct 0 (p i_1) (ct i (p b) f) r * p i_1 z.1  ⊢ ∑ i_1 ∈ range 125, ct 0 (p i_1) (ct i (p b) f) r * p i_1 z.1 * p b z.2 = … -/ exact sc fun _ => mul_assoc _ _ _
    have m (a) (ha : a < 125) (b) (hb : b < 125) := tpD (H1.dec (h.h1 a ha)) (H1.dec (h.h1 b hb))
    --> m : ∀ a < 125, ∀ b < 125, tp (p a) (p b) ∈ DecS
    rw [E s, ((krF 0).l (s2D b.dec i r)).sum _ fun a ha => lc_mem _ (m a (mem_range.1 ha))]; refine sr fun a ha => ?_
    --> a : ℕ;  ha : a < 125
    --> ⊢ kr 0 (lc 125 (fun x => c2 p i f a x r) fun i => tp (p a) (p i)) (s2 i g r) = ∑ b ∈ range 125, ∑ c ∈ range 125, ∑ d ∈ range 125, (fun a b => c2 p i f a b r) a b * V a b c d * (fun a b => c2 p i g a b r) c d
    rw [E t, ((krF 0).r (lc_mem _ (m a ha))).sum _ fun a ha => lc_mem _ (m a (mem_range.1 ha)), sum_comm]; refine sr fun c hc => ?_
    --> c : ℕ;  hc : c < 125
    --> ⊢ kr 0 … (lc 125 (fun x => c2 p i g c x r) fun i => tp (p c) (p i)) = ∑ x ∈ range 125, ∑ d ∈ range 125, (fun a b => c2 p i f a b r) a x * V a x c d * (fun a b => c2 p i g a b r) c d
    rw [(krF 0).lc _ _ (m a ha) (m c hc)]; /-> ⊢ (qf 125 (fun i j => kr 0 (tp (p a) (p i)) (tp (p c) (p j))) (fun x => c2 p i f a x r) fun x => c2 p i g c x r) = … -/ exact qfA fun b hb d hd => eV a ha b hb c hc d hd)
  simp only [zero_mul, sub_zero] at A1
  --> A1 : ∀ (i : Fin 6), Hi i f g = B1 p ip i A f g
  simp only [pauli_red a b u v, A1, A2, A3 1 (by decide), A3 5 (by decide), Op, O1, and_self]
lemma Bas.dipQ {Z G : M2} (eZ : ∀ a < 125, ∀ b < 125, ip (p a) (D 2 (p b)) = Z a b) (eG : ∀ a < 125, ∀ b < 125, ip (D 2 (p a)) (D 2 (p b)) - ∑ c ∈ range 125, Z c a * Z c b = G a b)
    (a : Nice f) (b : Nice g) (u : f ∈ Pa) (v : g ∈ Pa) (t : g ∈ Spn p 6) (y : ℝ) : 2 * y * (Dip f g - O1 p Z f g) ≤ 1 * (6 * ip f f - O1 p dl f f) + 1 * y ^ 2 * O1 p G g g := by
  have o (i : Fin 6) := (((DiI a b i).sub (h.I1 a b i Z)).mul (2 * y)).le ((((ipS i a.s a.s).sub (h.I1 a a i dl)).mul 1).add ((h.I1 b b i G).mul (1 * y ^ 2))) (.of_forall fun r => by
    --> i : Fin 6;  r : Xn 5
    --> ⊢ 2 * y * (ip (sl i f r) (D 2 (sl i g r)) - qf 125 Z (fun a => ip (sl i f r) (p a)) fun a => ip (sl i g r) (p a)) ≤ 1 * (ip (sl i f r) (sl i f r) - qf 125 dl (fun a => ip (sl i f r) (p a)) fun a => ip (sl i f r) (p a)) + 1 * y ^ 2 * qf 125 G (fun a => ip (sl i g r) (p a)) fun a => ip (sl i g r) (p a)
    have e : sl i g r = lc 125 (fun a => ip (sl i g r) (p a)) p := (h.spl i t).2 r
    generalize (fun a => ip (sl i g r) (p a)) = c at e ⊢
    --> c : ℕ → ℝ;  e : sl i g r = lc 125 c p
    --> ⊢ 2 * y * (ip (sl i f r) (D 2 (sl i g r)) - qf 125 Z (fun a => ip (sl i f r) (p a)) c) ≤ … + 1 * y ^ 2 * qf 125 G c c
    have s := (a.dec.slc i r).sq; generalize sl i f r = F at s ⊢
    --> F : Space → ℝ;  s : Sq F
    --> ⊢ 2 * y * (ip F (D 2 (sl i g r)) - qf 125 Z (fun a => ip F (p a)) c) ≤ 1 * (ip F F - qf 125 dl (fun a => ip F (p a)) fun a => ip F (p a)) + 1 * y ^ 2 * qf 125 G c c
    have w := H1.sq (lc_mem c h.h1) 2
    --> w : Sq (D 2 (lc 125 c p))
    have z (a) (ha : a < 125) : ip (D 2 (lc 125 c p)) (p a) = ∑ b ∈ range 125, c b * Z a b := ((DM 2).lf (h.sq a)).lc c h.h1 |>.trans (sr fun b hb => by rw [ipc, eZ a ha b hb])
    have P := ip0 (rem 125 p F + (-1 * y) • rem 125 p (D 2 (lc 125 c p)))
    --> P : 0 ≤ ip (rem 125 p F + (-1 * y) • rem 125 p (D 2 (lc 125 c p))) (rem 125 p F + (-1 * y) • rem 125 p (D 2 (lc 125 c p)))
    rw [ipF.line (h.on.rsq s) (h.on.rsq w), h.on.rem s s, h.on.rem s w, h.on.rem w w, (DM 2).sf.lc c c h.h1 h.h1] at P
    --> P : 0 ≤ ip F F - ∑ i ∈ range 125, ip F (p i) * ip F (p i) + 2 * (-1 * y) * (ip F (D 2 (lc 125 c p)) - ∑ i ∈ range 125, ip F (p i) * ip (D 2 (lc 125 c p)) (p i)) + (-1 * y) ^ 2 * (qf 125 (fun i j => ip (D 2 (p i)) (D 2 (p j))) c c - ∑ i ∈ range 125, ip (D 2 (lc 125 c p)) (p i) * ip (D 2 (lc 125 c p)) (p i))
    rw [e, qf_dl, ← qfA eG, qf_sub, qf_sum]
    --> ⊢ 2 * y * (ip F (D 2 (lc 125 c p)) - qf 125 Z (fun a => ip F (p a)) c) ≤ 1 * (ip F F - ∑ i ∈ range 125, ip F (p i) * ip F (p i)) + 1 * y ^ 2 * (qf 125 (fun i j => ip (D 2 (p i)) (D 2 (p j))) c c - ∑ k ∈ range 125, qf 125 (fun i j => Z k i * Z k j) c c)
    rw [show qf 125 Z (fun a => ip F (p a)) c = ∑ a ∈ range 125, ip F (p a) * ip (D 2 (lc 125 c p)) (p a) from sr fun a ha => by rw [z a ha, mul_sum]; /-> a : ℕ;  ha : a < 125  ⊢ ∑ j ∈ range 125, (fun a => ip F (p a)) a * Z a j * c j = ∑ i ∈ range 125, ip F (p a) * (c i * Z a i) -/ sring,
      sr (f := fun k => qf 125 (fun i j => Z k i * Z k j) c c) fun a ha => by rw [qf_rk, ← z a ha]]
    --> ⊢ 2 * y * (ip F (D 2 (lc 125 c p)) - ∑ a ∈ range 125, ip F (p a) * ip (D 2 (lc 125 c p)) (p a)) ≤ … + 1 * y ^ 2 * (… - ∑ i ∈ range 125, ip (D 2 (lc 125 c p)) (p i) * ip (D 2 (lc 125 c p)) (p i))
    linarith)
  --> o : ∀ (i : Fin 6), 2 * y * (ip f (dv (ev i 2) g) - B1 p ip i Z f g) ≤ 1 * (ip f f - B1 p ip i dl f f) + 1 * y ^ 2 * B1 p ip i G g g
  simp only [(pauli_red a b u v).2, O1]; /-> ⊢ 2 * y * (5 * ip f (dv (ev 0 2) g) + ip f (dv (ev 5 2) g) - (5 * B1 p ip 0 Z f g + B1 p ip 5 Z f g)) ≤ 1 * (6 * ip f f - (5 * B1 p ip 0 dl f f + B1 p ip 5 dl f f)) + 1 * y ^ 2 * (5 * B1 p ip 0 G g g + B1 p ip 5 G g g) -/ linarith [o 0, o 5]
lemma Bas.boxes (a : Sq f) (b : Sq g) (u : f ∈ Pa) (v : g ∈ Pa) (n A B U W) : bx p n f g = 120 * tN n (ce p f) (ce p g) ∧
    5 * B1 p (bx p n) 0 A f g + B1 p (bx p n) 5 B f g + 10 * B2 p (bx p n) 1 U f g + 5 * B2 p (bx p n) 5 W f g =
    120 * (tU n A (ce p f) (ce p g) + tD n B (ce p f) (ce p g) + 1/2 * tUU n U (ce p f) (ce p g) + tUD n W (ce p f) (ce p g)) := by
  have U' := ce_anti (p := p) u; have V' := ce_anti (p := p) v
  --> U' : ∀ (z : ℕ), Anti (ce p f z);  V' : ∀ (z : ℕ), Anti (ce p g z)
  have C (f : F6) (z a b c d e t) (E : ∀ l, t l = ![a,b,c,d,e,z] l) : TC p f t = ce p f z [a,b,c,d,e] := congrArg _ (funext E)
  have e1 (f : F6) (z) (t : Fin 5 → ℕ) : TC p f (Fin.insertNth 5 z t) = ce p f z (List.ofFn t) := by simp only [List.ofFn_succ, List.ofFn_zero]; /-> ⊢ TC p f (Fin.insertNth 5 z t) = ce p f z [t 0, t (Fin.succ 0), t (Fin.succ 0).succ, t (Fin.succ 0).succ.succ, t (Fin.succ 0).succ.succ.succ] -/ exact C _ _ _ _ _ _ _ _ fun l => by fin_cases l <;> rfl
  have e2 (f : F6) (a z) (t : Fin 4 → ℕ) : TC p f (Fin.insertNth 0 a (Fin.insertNth 4 z t)) = ce p f z (a :: List.ofFn t) := by simp only [List.ofFn_succ, List.ofFn_zero]; /-> ⊢ … = ce p f z [a, t 0, t (Fin.succ 0), t (Fin.succ 0).succ, t (Fin.succ 0).succ.succ] -/ exact C _ _ _ _ _ _ _ _ fun l => by fin_cases l <;> rfl
  have e3 (f : F6) (a b z) (t : Fin 3 → ℕ) : TC p f (Fin.insertNth 1 b (Fin.insertNth 0 a (Fin.insertNth 3 z t))) = ce p f z (a :: b :: List.ofFn t) := by simp only [List.ofFn_succ, List.ofFn_zero]; /-> ⊢ … = ce p f z [a, b, t 0, t (Fin.succ 0), t (Fin.succ 0).succ] -/ exact C _ _ _ _ _ _ _ _ fun l => by fin_cases l <;> rfl
  have T1 (i : Fin 6) := TC_ins i h.sq a; have T2 (i : Fin 6) := TC_ins i h.sq b
  --> T1 : ∀ (i : Fin 6) (a : ℕ) (t : Fin 5 → ℕ), TC p (ct i (p a) f) t = TC p f (i.insertNth a t)
  --> T2 : ∀ (i : Fin 6) (a : ℕ) (t : Fin 5 → ℕ), TC p (ct i (p a) g) t = TC p g (i.insertNth a t)
  have T3 (i : Fin 6) (x) := TC_ins 0 h.sq (ctS i a (h.sq x)); have T4 (i : Fin 6) (x) := TC_ins 0 h.sq (ctS i b (h.sq x))
  --> T3 : ∀ (i : Fin 6) (x a : ℕ) (t : Fin 4 → ℕ), TC p (ct 0 (p a) (ct i (p x) f)) t = TC p (ct i (p x) f) (Fin.insertNth 0 a t)
  --> T4 : ∀ (i : Fin 6) (x a : ℕ) (t : Fin 4 → ℕ), TC p (ct 0 (p a) (ct i (p x) g)) t = TC p (ct i (p x) g) (Fin.insertNth 0 a t)
  have q1 : B1 p (bx p n) 0 A f g = 24 * tU n A (ce p f) (ce p g) := by
    simp only [B1, bx, T1, T2, box_ins (4 : Fin 5), e2, fun z a b => ((U' z).sa a).box ((V' z).sa b), tU, o1, qf, mul_sum]
    --> ⊢ ∑ x ∈ range 125, ∑ x_1 ∈ range 125, ∑ x_2 ∈ range n, ∑ i ∈ LS 4 n, A x x_1 * (↑(Nat.factorial 4) * (ce p f x_2 (x :: i) * ce p g x_2 (x_1 :: i))) = ∑ x ∈ range n, ∑ x_1 ∈ LS 4 n, ∑ x_2 ∈ range 125, ∑ i ∈ range 125, 24 * (ce p f x (x_2 :: x_1) * A x_2 i * ce p g x (i :: x_1))
    iterate 2 (rw [sc fun _ => sum_comm (s := LS _ _), sum_comm (s := range n)]; refine sc fun _ => ?_)
    --> ⊢ ∑ x ∈ range n, ∑ i ∈ LS 4 n, A x✝¹ x✝ * (↑(Nat.factorial 4) * (ce p f x (x✝¹ :: i) * ce p g x (x✝ :: i))) = ∑ x ∈ range n, ∑ x_1 ∈ LS 4 n, 24 * (ce p f x (x✝¹ :: x_1) * A x✝¹ x✝ * ce p g x (x✝ :: x_1))
    norm_num [Nat.factorial]; /-> ⊢ ∑ x ∈ range n, ∑ x_1 ∈ LS 4 n, A x✝¹ x✝ * (24 * (ce p f x (x✝¹ :: x_1) * ce p g x (x✝ :: x_1))) = … -/ sring
  have q2 : B1 p (bx p n) 5 B f g = 120 * tD n B (ce p f) (ce p g) := by
    simp only [B1, bx, T1, T2, e1, (U' _).box (V' _), tD, qf, mul_sum]
    --> ⊢ ∑ x ∈ range 125, ∑ x_1 ∈ range 125, ∑ i ∈ LS 5 n, B x x_1 * (↑(Nat.factorial 5) * (ce p f x i * ce p g x_1 i)) = ∑ x ∈ LS 5 n, ∑ x_1 ∈ range 125, ∑ i ∈ range 125, 120 * (ce p f x_1 x * B x_1 i * ce p g i x)
    iterate 2 (rw [sum_comm (s := LS _ _)]; refine sc fun _ => ?_)
    --> ⊢ ∑ i ∈ LS 5 n, B x✝¹ x✝ * (↑(Nat.factorial 5) * (ce p f x✝¹ i * ce p g x✝ i)) = ∑ x ∈ LS 5 n, 120 * (ce p f x✝¹ x * B x✝¹ x✝ * ce p g x✝ x)
    norm_num [Nat.factorial]; /-> ⊢ ∑ x ∈ LS 5 n, B x✝¹ x✝ * (120 * (ce p f x✝¹ x * ce p g x✝ x)) = … -/ sring
  have q3 : B2 p (bx p n) 1 U f g = 6 * tUU n U (ce p f) (ce p g) := by
    simp only [B2, c2, bx, T1, T2, T3, T4, box_ins (3 : Fin 4), e3, fun z a b c d => (((U' z).sa a).sa b).box (((V' z).sa c).sa d), tUU, o2, qq, mul_sum]
    --> ⊢ ∑ x ∈ range 125, ∑ x_1 ∈ range 125, ∑ x_2 ∈ range 125, ∑ x_3 ∈ range 125, ∑ x_4 ∈ range n, ∑ i ∈ LS 3 n, U x x_1 x_2 x_3 * (↑(Nat.factorial 3) * (ce p f x_4 (x :: x_1 :: i) * ce p g x_4 (x_2 :: x_3 :: i))) = ∑ x ∈ range n, ∑ x_1 ∈ LS 3 n, ∑ x_2 ∈ range 125, ∑ x_3 ∈ range 125, ∑ x_4 ∈ range 125, ∑ i ∈ range 125, 6 * (ce p f x (x_2 :: x_3 :: x_1) * U x_2 x_3 x_4 i * ce p g x (x_4 :: i :: x_1))
    iterate 4 (rw [sc fun _ => sum_comm (s := LS _ _), sum_comm (s := range n)]; refine sc fun _ => ?_)
    --> ⊢ ∑ x ∈ range n, ∑ i ∈ LS 3 n, U x✝³ x✝² x✝¹ x✝ * (↑(Nat.factorial 3) * (ce p f x (x✝³ :: x✝² :: i) * ce p g x (x✝¹ :: x✝ :: i))) = ∑ x ∈ range n, ∑ x_1 ∈ LS 3 n, 6 * (ce p f x (x✝³ :: x✝² :: x_1) * U x✝³ x✝² x✝¹ x✝ * ce p g x (x✝¹ :: x✝ :: x_1))
    norm_num [Nat.factorial]; /-> ⊢ ∑ x ∈ range n, ∑ x_1 ∈ LS 3 n, U x✝³ x✝² x✝¹ x✝ * (6 * (ce p f x (x✝³ :: x✝² :: x_1) * ce p g x (x✝¹ :: x✝ :: x_1))) = … -/ sring
  have q4 : B2 p (bx p n) 5 W f g = 24 * tUD n W (ce p f) (ce p g) := by
    simp only [B2, c2, bx, T1, T2, T3, T4, e1, Fin.insertNth_zero', List.ofFn_cons, fun z w a b => ((U' z).sa a).box ((V' w).sa b), tUD, qq, mul_sum]
    --> ⊢ ∑ x ∈ range 125, ∑ x_1 ∈ range 125, ∑ x_2 ∈ range 125, ∑ x_3 ∈ range 125, ∑ i ∈ LS 4 n, W x x_1 x_2 x_3 * (↑(Nat.factorial 4) * (ce p f x_1 (x :: i) * ce p g x_3 (x_2 :: i))) = ∑ x ∈ LS 4 n, ∑ x_1 ∈ range 125, ∑ x_2 ∈ range 125, ∑ x_3 ∈ range 125, ∑ i ∈ range 125, 24 * (ce p f x_2 (x_1 :: x) * W x_1 x_2 x_3 i * ce p g i (x_3 :: x))
    iterate 4 (rw [sum_comm (s := LS _ _)]; refine sc fun _ => ?_)
    --> ⊢ ∑ i ∈ LS 4 n, W x✝³ x✝² x✝¹ x✝ * (↑(Nat.factorial 4) * (ce p f x✝² (x✝³ :: i) * ce p g x✝ (x✝¹ :: i))) = ∑ x ∈ LS 4 n, 24 * (ce p f x✝² (x✝³ :: x) * W x✝³ x✝² x✝¹ x✝ * ce p g x✝ (x✝¹ :: x))
    norm_num [Nat.factorial]; /-> ⊢ ∑ x ∈ LS 4 n, W x✝³ x✝² x✝¹ x✝ * (24 * (ce p f x✝² (x✝³ :: x) * ce p g x✝ (x✝¹ :: x))) = … -/ sring
  refine ⟨?_, by linarith⟩
  --> ⊢ bx p n f g = 120 * tN n (ce p f) (ce p g)
  simp only [bx, box_ins (5 : Fin 6), e1, (U' _).box (V' _), tN, ← mul_sum]; /-> ⊢ ↑(Nat.factorial 5) * ∑ i ∈ range n, ∑ x ∈ LS 5 n, ce p f i x * ce p g i x = 120 * ∑ i ∈ range n, ∑ x ∈ LS 5 n, ce p f i x * ce p g i x -/ norm_num [Nat.factorial]
lemma Bas.ipfin (a : Sq f) (t : g ∈ Spn p 6) (u : f ∈ Pa) (v : g ∈ Pa) : ip f g = 120 * tN 125 (ce p f) (ce p g) := (h.fin a t).trans (h.boxes a (h.spS t) u v 125 0 0 0 0).1
lemma Bas.Opfin (a : Sq f) (t : g ∈ Spn p 6) (u : f ∈ Pa) (v : g ∈ Pa) (A B U W) : Op p A B U W f g = 120 * (1/2 * tUU 125 U (ce p f) (ce p g) + tUD 125 (fun a b c d => W a b c d + A a c * dl b d + 1/5 * (B b d * dl a c)) (ce p f) (ce p g)) := by
  have x (i A) : B1 p ip i A f g = B1 p (bx p 125) i A f g := sc fun _ => sr fun b hb => by rw [h.fin (ctS i a (h.sq _)) ((h.spl i t).1 b hb)]
  have y (i A) : B2 p ip i A f g = B2 p (bx p 125) i A f g := sc fun _ => sc fun _ => sr fun c hc => sr fun d hd => congrArg _ (h.fin (h.c2S a _ _ _) ((h.spl 0 ((h.spl i t).1 d hd)).1 c hc))
  rw [Op, x, x, y, y, (h.boxes a (h.spS t) u v 125 A B U W).2, _root_.fold (ce_anti u) (ce_anti v)]; /-> ⊢ 120 * (tU 125 A (ce p f) (ce p g) + tD 125 B (ce p f) (ce p g) + 1 / 2 * tUU 125 U (ce p f) (ce p g) + tUD 125 W (ce p f) (ce p g)) = 120 * (1 / 2 * tUU 125 U (ce p f) (ce p g) + (tU 125 A (ce p f) (ce p g) + tD 125 B (ce p f) (ce p g) + tUD 125 W (ce p f) (ce p g))) -/ ring
lemma Bas.Oplim (a : Sq f) (u : f ∈ Pa) {A B U W} {c l : ℝ} (H : ∀ n ≥ 125, l ≤ c * tN n (ce p f) (ce p f) + (tU n A (ce p f) (ce p f) + tD n B (ce p f) (ce p f) + 1/2 * tUU n U (ce p f) (ce p f) + tUD n W (ce p f) (ce p f))) : 120 * l ≤ c * ip f f + Op p A B U W f f := by
  have x (i A) : Tendsto (fun n => B1 p (bx p n) i A f f) atTop (𝓝 (B1 p ip i A f f)) := tendsto_finsetSum _ fun _ _ => tendsto_finsetSum _ fun _ _ => (h.lim (ctS i a (h.sq _)) (ctS i a (h.sq _))).const_mul _
  have y (i A) : Tendsto (fun n => B2 p (bx p n) i A f f) atTop (𝓝 (B2 p ip i A f f)) := tendsto_finsetSum _ fun _ _ => tendsto_finsetSum _ fun _ _ => tendsto_finsetSum _ fun _ _ => tendsto_finsetSum _ fun _ _ => (h.lim (h.c2S a _ _ _) (h.c2S a _ _ _)).const_mul _
  refine ge_of_tendsto (((h.lim a a).const_mul c).add (((((x 0 A).const_mul 5).add (x 5 B)).add ((y 1 U).const_mul 10)).add ((y 5 W).const_mul 5))) ((eventually_ge_atTop 125).mono fun n hn => ?_)
  --> n : ℕ;  hn : 125 ≤ n
  --> ⊢ 120 * l ≤ c * bx p n f f + (5 * B1 p (bx p n) 0 A f f + B1 p (bx p n) 5 B f f + 10 * B2 p (bx p n) 1 U f f + 5 * B2 p (bx p n) 5 W f f)
  simp only [h.boxes a a u u n A B U W]; /-> ⊢ 120 * l ≤ c * (120 * tN n (ce p f) (ce p f)) + 120 * (tU n A (ce p f) (ce p f) + tD n B (ce p f) (ce p f) + 1 / 2 * tUU n U (ce p f) (ce p f) + tUD n W (ce p f) (ce p f)) -/ linarith [H n hn]
end
end
end FileT
section FileS
open MeasureTheory Finset Filter Topology Real
noncomputable section
def Sm : Submodule ℝ F6 := mkS (fun f => ContDiff ℝ (⊤:ℕ∞) f ∧ HasCompactSupport f) ⟨contDiff_const, .zero⟩ (fun a b => ⟨a.1.add b.1, a.2.add b.2⟩) fun c _ a => ⟨a.1.const_smul c, a.2.mul_left (f := fun _ => c)⟩
def JL (k : Fin 3) : Space →L[ℝ] Space := (EuclideanSpace.proj k : Space →L[ℝ] ℝ).smulRight (ee (k+1)) - (EuclideanSpace.proj (k+1) : Space →L[ℝ] ℝ).smulRight (ee k)
lemma JL_ap (k y) : JL k y = y k • ee (k+1) - y (k+1) • ee k := rfl
def JX (k : Fin 3) : Xn 6 →L[ℝ] Xn 6 := .pi fun i => (JL k).comp (.proj i)
def tu (k : Fin 3) (f : F6) : F6 := fun x => fderiv ℝ f x (JX k x)
lemma tu_eq (k f) : turn k (k+1) f = tu k f := by
  ext x; unfold turn tu; congr 1; ext i j; /-> x : Fin 6 → Space;  i : Fin 6;  j : Fin 3  ⊢ (EuclideanSpace.single (k + 1) ((x i).ofLp k) - EuclideanSpace.single k ((x i).ofLp (k + 1))).ofLp j = ((JX k) x i).ofLp j -/ simp [JX, JL_ap, ee]
lemma x_ev (v : Xn 6) : v = ∑ i, ∑ k, v i k • ev i k := by ext i k; /-> i : Fin 6;  k : Fin 3  ⊢ (v i).ofLp k = ((∑ i, ∑ k, (v i).ofLp k • ev i k) i).ofLp k -/ simp [ev, Pi.single_apply, ee]
lemma dv_ev (v f x) : dv v f x = ∑ i, ∑ k, v i k * dv (ev i k) f x := by
  conv_lhs => rw [x_ev v]
  --> ⊢ dv (∑ i, ∑ k, (v i).ofLp k • ev i k) f x = ∑ i, ∑ k, (v i).ofLp k * dv (ev i k) f x
  simp [dv]
section
variable {f g : F6}
lemma Sm.d (a : f ∈ Sm) : Differentiable ℝ f := a.1.differentiable (by simp)
lemma Sm.fd (a : f ∈ Sm) : ContDiff ℝ (⊤:ℕ∞) (fderiv ℝ f) := a.1.fderiv_right le_rfl
lemma Sm.dv (a : f ∈ Sm) (v) : dv v f ∈ Sm := ⟨(Sm.fd a).clm_apply contDiff_const, a.2.fderiv_apply ℝ v⟩
lemma Sm.tu (a : f ∈ Sm) (k) : tu k f ∈ Sm := ⟨(Sm.fd a).clm_apply (JX k).contDiff, (a.2.fderiv ℝ).mono fun x h e => h (by simp [_root_.tu, e])⟩
lemma Sm.dec (a : f ∈ Sm) : Dec f := .cpt a.1.continuous a.2
lemma Smn (a : f ∈ Sm) : Nice f := ⟨Sm.dec a, fun x _ => Sm.d a x, fun v => (Sm.dec (Sm.dv a v)).sq⟩
lemma Smle : Sm ≤ NS := fun _ => Smn
lemma Sm.mul (a : f ∈ Sm) (b : g ∈ Sm) : f * g ∈ Sm := ⟨a.1.mul b.1, a.2.mul_right⟩
lemma Sm.act (a : f ∈ Sm) (σ R) : act σ R f ∈ Sm := ⟨a.1.comp (Am σ R).contDiff, a.2.comp_homeomorph (Am σ R).toHomeomorph⟩
lemma Sm.zero (a : f ∈ Sm) (h : ip f f = 0) : f = 0 := (a.1.continuous.ae_eq_iff_eq volume continuous_zero).1 (((integral_eq_zero_iff_of_nonneg (fun _ => mul_self_nonneg _) (imul (Smn a).s (Smn a).s)).1 h).mono fun x h => by simpa using h)
lemma tu_add (a : f ∈ Sm) (b : g ∈ Sm) (k) : tu k (f + g) = tu k f + tu k g := by ext x; /-> x : Xn 6  ⊢ tu k (f + g) x = (tu k f + tu k g) x -/ simp [tu, fderiv_add (Sm.d a x) (Sm.d b x)]
lemma tu_smul (k) (c : ℝ) (f) : tu k (c • f) = c • tu k f := by ext x; /-> x : Xn 6  ⊢ tu k (c • f) x = (c • tu k f) x -/ simp [tu, fderiv_const_smul_field]
lemma tu_zero (k) : tu k 0 = 0 := by simpa using tu_smul k 0 0
lemma tu_neg (k f) : tu k (-f) = -tu k f := by simpa using tu_smul k (-1) f
lemma tu_act (σ) (R : Iso) (k l) (s : ℝ) (h : ∀ y, R (JL k y) = s • JL l (R y)) (f) : tu k (act σ R f) = s • act σ R (tu l f) := by
  ext x; refine (congrFun (dv_act σ R f _) x).trans ?_
  --> x : Xn 6  ⊢ (act σ R) (dv ((Am σ R) ((JX k) x)) f) x = (s • (act σ R) (tu l f)) x
  rw [show Am σ R (JX k x) = s • JX l (Am σ R x) from funext fun i => h _]; /-> ⊢ (act σ R) (dv (s • (JX l) ((Am σ R) x)) f) x = (s • (act σ R) (tu l f)) x -/ exact map_smul (fderiv ℝ f (Am σ R x)) _ _
def Pot' : F6 := fun x => ∑ i, (1/2 * ∑ j, ‖x i - x j‖⁻¹ - 26 * ‖x i‖⁻¹)
lemma Pot_eq (x) : Pot x = Pot' x := by
  have (i : Fin 6) : Iio i = univ.filter (· < i) := by ext; /-> ⊢ a✝ ∈ Iio i ↔ a✝ ∈ {x | x < i} -/ simp
  simp only [Pot, Pot', this, sum_filter]; simp [Fin.sum_univ_six, norm_sub_rev]; ring
lemma Pot_act (σ R x) : Pot (Am σ R x) = Pot x := by
  simp only [Pot_eq, Pot', Am_ap, ← map_sub, R.norm_map]
  --> ⊢ ∑ x_1, (1 / 2 * ∑ x_2, ‖x (σ x_1) - x (σ x_2)‖⁻¹ - 26 * ‖x (σ x_1)‖⁻¹) = ∑ i, (1 / 2 * ∑ j, ‖x i - x j‖⁻¹ - 26 * ‖x i‖⁻¹)
  exact Fintype.sum_equiv σ _ _ fun i => by rw [Equiv.sum_comp σ fun j => ‖x (σ i) - x j‖⁻¹]
lemma QE_act (a : Nice f) (b : Nice g) (E σ R) : QE E (act σ R f) (act σ R g) = QE E f g := by
  rw [QE, QE, ip_act, ← (QQI (a.act σ R) (b.act σ R)).e, ← (QQI a b).e]; congr 1; symm; rw [← AmI σ R]
  --> ⊢ ∫ (x : Xn 6), 1 / 2 * ∑ i, ∑ k, dv (ev i k) f ((Am σ R) x) * dv (ev i k) g ((Am σ R) x) + Pot ((Am σ R) x) * (f ((Am σ R) x) * g ((Am σ R) x)) = ∫ (x : Xn 6), 1 / 2 * ∑ i, ∑ k, dv (ev i k) ((act σ R) f) x * dv (ev i k) ((act σ R) g) x + Pot x * ((act σ R) f x * (act σ R) g x)
  refine ic fun x => ?_
  --> x : Xn 6
  --> ⊢ 1 / 2 * ∑ i, ∑ k, dv (ev i k) f ((Am σ R) x) * dv (ev i k) g ((Am σ R) x) + Pot ((Am σ R) x) * (f ((Am σ R) x) * g ((Am σ R) x)) = 1 / 2 * ∑ i, ∑ k, dv (ev i k) ((act σ R) f) x * dv (ev i k) ((act σ R) g) x + Pot x * ((act σ R) f x * (act σ R) g x)
  rw [Pot_act]; congr 2
  --> ⊢ ∑ i, ∑ k, dv (ev i k) f ((Am σ R) x) * dv (ev i k) g ((Am σ R) x) = ∑ i, ∑ k, dv (ev i k) ((act σ R) f) x * dv (ev i k) ((act σ R) g) x
  refine Fintype.sum_equiv σ _ _ fun i => ?_
  --> i : Fin 6  ⊢ … = ∑ k, dv (ev (σ i) k) ((act σ R) f) x * dv (ev (σ i) k) ((act σ R) g) x
  simp only [dv_act, ev, Am_ev]
  --> ⊢ ∑ k, dv (Pi.single i (ee k)) f ((Am σ R) x) * dv (Pi.single i (ee k)) g ((Am σ R) x) = ∑ x_1, (act σ R) (dv (Pi.single i (R (ee x_1))) f) x * (act σ R) (dv (Pi.single i (R (ee x_1))) g) x
  have K (f : F6) : ∃ u : Space, ∀ v, dv (Pi.single i v) f (Am σ R x) = inner ℝ u v := ⟨(InnerProductSpace.toDual ℝ Space).symm ((fderiv ℝ f (Am σ R x)).comp (.single ℝ (fun _ : Fin 6 => Space) i)), fun v => by simp [dv]⟩
  obtain ⟨u, hu⟩ := K f; obtain ⟨v, hv⟩ := K g
  --> u : Space;  hu : ∀ (v : Space), dv (Pi.single i v) f ((Am σ R) x) = inner ℝ u v;  v : Space
  --> hv : ∀ (v_1 : Space), dv (Pi.single i v_1) g ((Am σ R) x) = inner ℝ v v_1
  simp only [act, LinearMap.funLeft_apply, hu, hv, real_inner_comm _ v]
  --> ⊢ ∑ x, inner ℝ u (ee x) * inner ℝ (ee x) v = ∑ x, inner ℝ u (R (ee x)) * inner ℝ (R (ee x)) v
  simpa only [OrthonormalBasis.map_apply, EuclideanSpace.basisFun_apply, ee] using ((EuclideanSpace.basisFun (Fin 3) ℝ).sum_inner_mul_inner u v).trans (((EuclideanSpace.basisFun (Fin 3) ℝ).map R).sum_inner_mul_inner u v).symm
def mkI (L : Space →L[ℝ] Space) (h : ∀ y, ‖L y‖ ^ 2 = ‖y‖ ^ 2) : Iso := LinearIsometry.toLinearIsometryEquiv ⟨L, fun y => (sq_eq_sq₀ (norm_nonneg _) (norm_nonneg _)).1 (h y)⟩ rfl
def Rt (k : Fin 3) (t : ℝ) : Iso := mkI (1 + sin t • JL k + (1 - cos t) • (JL k).comp (JL k)) fun y => by
  --> ⊢ ‖(1 + sin t • JL k + (1 - cos t) • JL k ∘SL JL k) y‖ ^ 2 = ‖y‖ ^ 2
  simp only [nsq]; /-> ⊢ (… y).ofLp 0 ^ 2 + ((1 + sin t • JL k + (1 - cos t) • JL k ∘SL JL k) y).ofLp 1 ^ 2 + ((1 + sin t • JL k + (1 - cos t) • JL k ∘SL JL k) y).ofLp 2 ^ 2 = y.ofLp 0 ^ 2 + y.ofLp 1 ^ 2 + y.ofLp 2 ^ 2 -/ fin_cases k <;> simp [JL_ap, ee] <;> ring_nf <;> rw [sin_sq] <;> ring
lemma Rt_ap (k t y) : Rt k t y = y + sin t • JL k y + (1 - cos t) • JL k (JL k y) := rfl
lemma Rt0 (k x) : Am 1 (Rt k 0) x = x := by simp [Am_ap, Rt_ap]
lemma flow (a : f ∈ Sm) (k x t) : HasDerivAt (fun t => f (Am 1 (Rt k t) x)) (tu k f (Am 1 (Rt k t) x)) t := by
  refine (Sm.d a _).hasFDerivAt.comp_hasDerivAt t (hasDerivAt_pi.2 fun i => ?_)
  --> i : Fin 6  ⊢ HasDerivAt (fun x_1 => (Am 1 (Rt k x_1)) x i) ((JX k) ((Am 1 (Rt k t)) x) i) t
  refine ((((hasDerivAt_sin t).smul_const (JL k (x i))).const_add (x i)).add (((hasDerivAt_cos t).const_sub 1).smul_const (JL k (JL k (x i))))).congr_deriv ?_
  --> ⊢ cos t • (JL k) (x i) + - -sin t • (JL k) ((JL k) (x i)) = (JX k) ((Am 1 (Rt k t)) x) i
  ext j; /-> j : Fin 3  ⊢ (cos t • (JL k) (x i) + - -sin t • (JL k) ((JL k) (x i))).ofLp j = ((JX k) ((Am 1 (Rt k t)) x) i).ofLp j -/ fin_cases k <;> fin_cases j <;> simp [JX, Am_ap, Rt_ap, JL_ap, ee] <;> ring
lemma int_tu {w : F6} (I : ∀ {f : F6}, Dec f → Integrable fun x => w x * f x) (e : ∀ R x, w (Am 1 R x) = w x) (a : f ∈ Sm) (b : g ∈ Sm) (k) : HI (fun x => w x * (tu k f x * g x + f x * tu k g x)) 0 := by
  have m := Sm.mul a b
  --> m : f * g ∈ Sm
  have d := Sm.dec (Sm.tu m k)
  --> d : Dec (tu k (f * g))
  refine HI.cg (f := fun x => w x * tu k (f * g) x) ⟨I d, ?_⟩ fun x => by simp [tu, fderiv_mul (Sm.d a x) (Sm.d b x)]; left; /-> x : Xn 6  ⊢ f x * (fderiv ℝ g x) ((JX k) x) + g x * (fderiv ℝ f x) ((JX k) x) = (fderiv ℝ f x) ((JX k) x) * g x + f x * (fderiv ℝ g x) ((JX k) x) -/ ring
  --> ⊢ ∫ (x : Xn 6), w x * tu k (f * g) x = 0
  generalize f * g = f at m d
  --> a : f✝ ∈ Sm;  m : f ∈ Sm;  d : Dec (tu k f)  ⊢ ∫ (x : Xn 6), w x * tu k f x = 0
  obtain ⟨C, c, C0, c0, B⟩ := d.b
  --> C c : ℝ;  C0 : 0 ≤ C;  c0 : 0 < c;  B : ∀ (x : Xn 6), |tu k f x| ≤ C * rexp (-c * ‖x‖)
  have := (hasDerivAt_integral_of_dominated_loc_of_deriv_le (μ := volume) (x₀ := (0:ℝ)) (F := fun t x => w x * f (Am 1 (Rt k t) x)) (F' := fun t x => w x * tu k f (Am 1 (Rt k t) x)) univ_mem
    (.of_forall fun t => (I (Sm.dec (Sm.act m 1 _))).1) (I (Sm.dec (Sm.act m 1 _))) (I (Sm.dec (Sm.act (Sm.tu m k) 1 _))).1 (.of_forall fun x t _ => by
      --> x : Xn 6;  t : ℝ;  x✝ : t ∈ Set.univ
      --> ⊢ ‖w x * tu k f ((Am 1 (Rt k t)) x)‖ ≤ ‖w x * (C * rexp (-c * ‖x‖))‖
      rw [norm_mul, norm_mul (w x)]; gcongr; refine (B _).trans (le_trans ?_ (le_abs_self _)); simp only [neg_mul]; gcongr; exact Am_n _ _ _) (I ((Dec.exp c0).cm C)).norm (.of_forall fun x t _ => (flow m k x t).const_mul _)).2
  --> this : HasDerivAt (fun n => ∫ (a : Xn 6), w a * f ((Am 1 (Rt k n)) a)) (∫ (a : Xn 6), w a * tu k f ((Am 1 (Rt k 0)) a)) 0
  have E (R) := AmI 1 R fun x => w x * f x
  --> E : ∀ (R : Iso), ∫ (x : Xn 6), w ((Am 1 R) x) * f ((Am 1 R) x) = ∫ (x : Xn 6), w x * f x
  simp only [e] at E; simp only [E, Rt0] at this
  --> E : ∀ (R : Iso), ∫ (x : Xn 6), w x * f ((Am 1 R) x) = ∫ (x : Xn 6), w x * f x
  --> this : HasDerivAt (fun n => ∫ (x : Xn 6), w x * f x) (∫ (a : Xn 6), w a * tu k f a) 0
  exact this.unique (hasDerivAt_const _ _)
lemma dv_tu (a : f ∈ Sm) (k v x) : dv v (tu k f) x = tu k (dv v f) x + dv (JX k v) f x := by
  have d := ((Sm.fd a).differentiable (by simp) x)
  --> d : DifferentiableAt ℝ (fderiv ℝ f) x
  unfold dv tu
  --> ⊢ (fderiv ℝ (fun x => (fderiv ℝ f x) ((JX k) x)) x) v = (fderiv ℝ (fun x => (fderiv ℝ f x) v) x) ((JX k) x) + (fderiv ℝ f x) ((JX k) v)
  rw [fderiv_clm_apply d (JX k).differentiableAt, fderiv_clm_apply d (differentiableAt_const _)]
  --> ⊢ (fderiv ℝ f x ∘SL fderiv ℝ (⇑(JX k)) x + (fderiv ℝ (fderiv ℝ f) x).flip ((JX k) x)) v = (fderiv ℝ f x ∘SL fderiv ℝ (fun x => v) x + (fderiv ℝ (fderiv ℝ f) x).flip v) ((JX k) x) + (fderiv ℝ f x) ((JX k) v)
  simp [second_derivative_symmetric (fun y => (Sm.d a y).hasFDerivAt) d.hasFDerivAt v, add_comm]
lemma QE_tu (a : f ∈ Sm) (b : g ∈ Sm) (E k) : QE E (tu k f) g = -QE E f (tu k g) := by
  have O {f g} (a : f ∈ Sm) (b : g ∈ Sm) := int_tu (w := fun _ => 1) (fun d => (d.cm 1).int) (fun _ _ => rfl) a b k
  --> O : ∀ {f g : Xn 6 → ℝ}, f ∈ Sm → g ∈ Sm → HI (fun x => 1 * (tu k f x * g x + f x * tu k g x)) 0
  have A := Smn (Sm.tu a k); have B := Smn (Sm.tu b k)
  --> A : Nice (tu k f);  B : Nice (tu k g)
  have u := ((HI.ip A.s (Smn b).s).add (.ip (Smn a).s B.s)).eq (O a b) (by simp)
  --> u : ip (tu k f) g + ip f (tu k g) = 0
  have v := ((QQI A (Smn b)).add (QQI (Smn a) B)).eq (((HI.sum univ fun i _ => HI.sum univ fun l _ => O (Sm.dv a (ev i l)) (Sm.dv b (ev i l))).mul (1/2)).add (int_tu (fun d => (PotI d).i) (Pot_act 1) a b k)) (.of_forall fun x => by
    --> x : Xn 6
    --> ⊢ 1 / 2 * ∑ i, ∑ k_1, dv (ev i k_1) (tu k f) x * dv (ev i k_1) g x + Pot x * (tu k f x * g x) + (1 / 2 * ∑ i, ∑ k_1, dv (ev i k_1) f x * dv (ev i k_1) (tu k g) x + Pot x * (f x * tu k g x)) = 1 / 2 * ∑ i, ∑ i_1, 1 * (tu k (dv (ev i i_1) f) x * dv (ev i i_1) g x + dv (ev i i_1) f x * tu k (dv (ev i i_1) g) x) + Pot x * (tu k f x * g x + f x * tu k g x)
    have J (i l f) : dv (JX k (ev i l)) f x = ee l k * dv (ev i (k+1)) f x - ee l (k+1) * dv (ev i k) f x := by
      rw [show JX k (ev i l) = ee l k • ev i (k+1) - ee l (k+1) • ev i k by funext j; by_cases e : j = i <;> simp [JX, ev, e, JL_ap]]; /-> ⊢ dv ((ee l).ofLp k • ev i (k + 1) - (ee l).ofLp (k + 1) • ev i k) f x = … -/ simp [dv]
    rw [add_add_add_comm, ← mul_add, ← mul_add, ← sum_add_distrib]; congr 2; refine sc fun i => ?_
    --> i : Fin 6
    --> ⊢ ∑ k_1, dv (ev i k_1) (tu k f) x * dv (ev i k_1) g x + ∑ k_1, dv (ev i k_1) f x * dv (ev i k_1) (tu k g) x = ∑ i_1, 1 * (tu k (dv (ev i i_1) f) x * dv (ev i i_1) g x + dv (ev i i_1) f x * tu k (dv (ev i i_1) g) x)
    simp only [dv_tu a, dv_tu b, J, Fin.sum_univ_three]; fin_cases k <;> simp [ee] <;> ring)
  --> v : QQ (tu k f) g + QQ f (tu k g) = 1 / 2 * ∑ i, ∑ i, 0 + 0
  simp at v; unfold QE; /-> v : QQ (tu k f) g + QQ f (tu k g) = 0  ⊢ QQ (tu k f) g - E * ip (tu k f) g = -(QQ f (tu k g) - E * ip f (tu k g)) -/ linear_combination v - E * u
def Cas (f : F6) := tu 0 (tu 0 f) + tu 1 (tu 1 f) + tu 2 (tu 2 f)
structure InSec (L : ℕ) (s : ℝ) (f : F6) : Prop where
  sm : f ∈ Sm
  pa : f ∈ Pa
  sp : PureSpin 5 f
  ca : Cas f = -((L:ℝ) * (L+1)) • f
  sg : HasSign (fun r => -r) s f
def Sec (L : ℕ) (s : ℝ) : Submodule ℝ F6 := mkS (InSec L s) ⟨zero_mem _, zero_mem _, by simp [PureSpin], by simp [Cas, tu_zero], by simp [HasSign]⟩
  (fun a b => ⟨add_mem a.sm b.sm, add_mem a.pa b.pa, fun j h x => by simp only [Pi.add_apply, sum_add_distrib, ← a.sp j h, ← b.sp j h], by rw [smul_add, ← a.ca, ← b.ca]; simp only [Cas, tu_add a.sm b.sm, tu_add (Sm.tu a.sm _) (Sm.tu b.sm _)]; abel, fun x => by simp [a.sg x, b.sg x, mul_add]⟩)
  fun c _ a => ⟨Sm.smul_mem c a.sm, Pa.smul_mem c a.pa, fun j h x => by simp only [Pi.smul_apply, ← smul_sum, ← a.sp j h], by rw [smul_comm, ← a.ca]; simp [Cas, tu_smul], fun x => by simp [a.sg x, mul_left_comm]⟩
lemma Secle {L s} : Sec L s ≤ NS := fun _ a => Smn (InSec.sm a)
structure Ad (U : Submodule ℝ F6) (X : F6 → F6) : Prop where
  sm : ∀ {f}, f ∈ Sm → X f ∈ Sm
  u : ∀ {f}, f ∈ U → X f ∈ U
  q : ∀ E {f g}, f ∈ Sm → g ∈ Sm → QE E (X f) g = QE E f (X g)
lemma Ad.add {U X Y} (x : Ad U X) (y : Ad U Y) : Ad U fun f => X f + Y f := ⟨fun a => add_mem (x.sm a) (y.sm a), fun a => add_mem (x.u a) (y.u a), fun E _ _ a b => by
  --> ⊢ QE E (X x✝¹ + Y x✝¹) x✝ = QE E x✝¹ (X x✝ + Y x✝)
  rw [(((QEF E).mono Smle).l b).add (x.sm a) (y.sm a), (((QEF E).mono Smle).r a).add (x.sm b) (y.sm b), x.q E a b, y.q E a b]⟩
lemma Ad.c {U} (c : ℝ) : Ad U fun f => c • f := ⟨Sm.smul_mem c, U.smul_mem c, fun E _ _ a b => by rw [((QEF E).l (Smn b)).smul c (Smn a), ((QEF E).r (Smn a)).smul c (Smn b)]⟩
lemma Ad.sum {U ι} (s : Finset ι) {X : ι → F6 → F6} (h : ∀ i, Ad U (X i)) : Ad U fun f => ∑ i ∈ s, X i f := by
  induction s using Finset.cons_induction with
  --> ⊢ Ad U fun f => ∑ i ∈ ∅, X i f
  | empty => simpa using Ad.c 0
  --> i : ι;  h✝ : i ∉ s;  ih : Ad U fun f => ∑ i ∈ s, X i f  ⊢ Ad U fun f => ∑ i ∈ cons i s h✝, X i f
  | cons i s _ ih => simpa only [sum_cons] using (h i).add ih
lemma decomp (L s E) {U : Submodule ℝ F6} (fg : U.FG) (le : U ≤ Sm) (t : ∀ k, ∀ f ∈ U, tu k f ∈ U) (p : ∀ σ, ∀ f ∈ U, act σ 1 f ∈ U) (n : ∀ f ∈ U, act 1 (.neg ℝ) f ∈ U) {u} (hu : u ∈ U) : ∃ v ∈ Sec L s, ∀ f ∈ Sec L s, QE E f u = QE E f v := by
  have Q := (QEF E).mono Smle
  --> Q : SF Sm (QE E)
  let T : Submodule ℝ F6 := mkS (fun r => r ∈ U ∧ ∀ f, InSec L s f → QE E f r = 0) ⟨zero_mem _, fun f h => (Q.r h.sm).zero⟩ (fun a b => ⟨add_mem a.1 b.1, fun f h => by rw [(Q.r h.sm).add (le a.1) (le b.1), a.2 f h, b.2 f h, add_zero]⟩) fun c _ a => ⟨U.smul_mem c a.1, fun f h => by rw [(Q.r h.sm).smul c (le a.1), a.2 f h, mul_zero]⟩
  have tl : T ≤ U := fun _ h => h.1
  obtain ⟨w, w1, w2⟩ := (ipN.mono Smle).proj (fun f _ => ip0 f) (fg.of_le tl) (tl.trans le) u (le hu)
  --> w : Xn 6 → ℝ;  w1 : w ∈ T;  w2 : ∀ v ∈ T, ip (u - w) v = 0
  have m := sub_mem hu w1.1
  --> m : u - w ∈ U
  refine ⟨u - w, ?_, fun f h => by rw [(Q.r (InSec.sm h)).sub (le hu) (le w1.1), w1.2 f h, sub_zero]⟩
  --> ⊢ u - w ∈ Sec L s
  generalize u - w = v at m w2
  --> v : Xn 6 → ℝ;  m : v ∈ U;  w2 : ∀ v_1 ∈ T, ip v v_1 = 0  ⊢ v ∈ Sec L s
  have K {X} (x : Ad U X) (c : ℝ) (z : ∀ f, InSec L s f → X f = c • f) : X v = c • v := by
    have y := x.add (.c (-c))
    --> y : Ad U fun f => X f + -c • f
    have k := y.sm (le m)
    --> k : X v + -c • v ∈ Sm
    have o := w2 _ ⟨y.u (y.u m), fun f h => by rw [← y.q E h.sm k, z f h, ← add_smul, add_neg_cancel, zero_smul, (Q.l k).zero]⟩
    --> o : ip v (X (X v + -c • v) + -c • (X v + -c • v)) = 0
    have a := y.q 0 (le m) k; have b := y.q 1 (le m) k
    --> a : QE 0 (X v + -c • v) (X v + -c • v) = QE 0 v (X (X v + -c • v) + -c • (X v + -c • v))
    --> b : QE 1 (X v + -c • v) (X v + -c • v) = QE 1 v (X (X v + -c • v) + -c • (X v + -c • v))
    have := Sm.zero k (by unfold QE at a b; /-> a : QQ (X v + -c • v) (X v + -c • v) - 0 * ip (X v + -c • v) (X v + -c • v) = QQ v … - 0 * ip v (X (X v + -c • v) + -c • (X v + -c • v));  b : QQ (X v + -c • v) (X v + -c • v) - 1 * ip (X v + -c • v) (X v + -c • v) = QQ v … - 1 * ip v (X (X v + -c • v) + -c • (X v + -c • v))  ⊢ ip (X v + -c • v) (X v + -c • v) = 0 -/ linarith)
    --> this : X v + -c • v = 0
    rwa [neg_smul, add_neg_eq_zero] at this
  have A (σ R) (h : ∀ f ∈ U, act σ R f ∈ U) (e : ∀ f, act σ R (act σ R f) = f) : Ad U (act σ R) := ⟨fun a => Sm.act a _ _, h _, fun E f g a b => by rw [← QE_act ((Smn a).act σ R) (Smn b) E σ R, e]⟩
  have W (i j) := A (.swap i j) 1 (p _) fun f => by ext; /-> i j : Fin 6;  f : Xn 6 → ℝ;  x✝ : Xn 6  ⊢ (act (Equiv.swap i j) 1) ((act (Equiv.swap i j) 1) f) x✝ = f x✝ -/ simp [act_ap]
  --> W : ∀ (i j : Fin 6), Ad U ⇑(act (Equiv.swap i j) 1)
  have C (k) : Ad U fun f => tu k (tu k f) := ⟨fun a => Sm.tu (Sm.tu a k) k, fun a => t k _ (t k _ a), fun E f g a b => by rw [QE_tu (Sm.tu a k) b, QE_tu a (Sm.tu b k), neg_neg]⟩
  refine ⟨le m, fun i j h k x => (congrFun (K (W i j) (-1) fun f a => by simpa using Pa.act a.pa h k) x).trans (by simp), fun j h x => ?_, K (((C 0).add (C 1)).add (C 2)) _ fun f a => a.ca, congrFun (K (A _ _ n fun f => by ext; simp [act_ap]) s fun f a => funext a.sg)⟩
  --> j : Fin 6;  h : 5 ≤ ↑j;  x : Fin 6 → Space  ⊢ v x = ∑ i with ↑i < 5, v (x ∘ ⇑(Equiv.swap i j))
  have := congrFun (K (Ad.sum (univ.filter fun i : Fin 6 => i.val < 5) (W · j)) 1 fun f a => by ext x; rw [one_smul, Finset.sum_apply]; exact (a.sp j h x).symm) x
  --> this : (∑ i with ↑i < 5, (act (Equiv.swap i j) 1) v) x = (1 • v) x
  rw [one_smul, Finset.sum_apply] at this; /-> this : ∑ c with ↑c < 5, (act (Equiv.swap c j) 1) v x = v x -/ exact this.symm
end
open Function (update)
def t1 (k : Fin 3) (g : F1) : F1 := fun y => y k * D (k+1) g y - y (k+1) * D k g y
lemma tn_up (g : Fin 6 → F1) (i u x) : tn (update g i u) x = (∏ j ∈ univ.erase i, g j (x j)) * u (x i) := by
  rw [tn, ← prod_erase_mul _ _ (mem_univ i), prod_congr rfl fun j h => by rw [Function.update_of_ne (ne_of_mem_erase h)]]; /-> ⊢ (∏ j ∈ univ.erase i, g j (x j)) * update g i u i (x i) = (∏ j ∈ univ.erase i, g j (x j)) * u (x i) -/ simp
lemma tn_d {g : Fin 6 → F1} {x : Xn 6} (h : ∀ i, DifferentiableAt ℝ (g i) (x i)) : DifferentiableAt ℝ (tn g) x ∧ ∀ i k, dv (ev i k) (tn g) x = tn (update g i (D k (g i))) x := by
  have : HasFDerivAt (tn g) _ x := HasFDerivAt.finsetProd (u := univ) fun i _ => (h i).hasFDerivAt.comp x (hasFDerivAt_apply i x)
  --> this : HasFDerivAt (tn g) (∑ i, (∏ j ∈ univ.erase i, g j (x j)) • fderiv ℝ (g i) (x i) ∘SL ContinuousLinearMap.proj i) x
  refine ⟨this.differentiableAt, fun i k => ?_⟩
  --> i : Fin 6;  k : Fin 3
  rw [dv, this.fderiv, tn_up, ContinuousLinearMap.sum_apply, sum_eq_single i (fun j _ e => by simp [ev, e]) (by simp)]; /-> ⊢ ((∏ j ∈ univ.erase i, g j (x j)) • fderiv ℝ (g i) (x i) ∘SL ContinuousLinearMap.proj i) (ev i k) = (∏ j ∈ univ.erase i, g j (x j)) * D k (g i) (x i) -/ simp [ev, D]
lemma tnD {g : Fin 6 → F1} (h : ∀ i, Dec (g i)) : Dec (tn g) := ⟨Finset.measurable_prod _ fun i _ => (h i).m.comp (measurable_pi_apply i), by
  --> ⊢ ∃ C c, 0 ≤ C ∧ 0 < c ∧ ∀ (x : Xn 6), |tn g x| ≤ C * rexp (-c * ‖x‖)
  choose C c C0 c0 b using fun i => (h i).b
  --> C c : Fin 6 → ℝ;  C0 : ∀ (i : Fin 6), 0 ≤ C i;  c0 : ∀ (i : Fin 6), 0 < c i
  --> b : ∀ (i : Fin 6) (x : Space), |g i x| ≤ C i * rexp (-c i * ‖x‖)
  obtain ⟨j, hj⟩ := Finite.exists_min c
  --> j : Fin 6;  hj : ∀ (x : Fin 6), c j ≤ c x
  have := prod_nonneg (s := univ) fun i _ => C0 i
  --> this : 0 ≤ ∏ i, C i
  refine ⟨∏ i, C i, c j, this, c0 j, fun x => ?_⟩
  --> x : Xn 6  ⊢ |tn g x| ≤ (∏ i, C i) * rexp (-c j * ‖x‖)
  rw [tn, abs_prod]; refine (prod_le_prod (fun _ _ => abs_nonneg _) fun i _ => b i _).trans ?_
  --> ⊢ ∏ i, C i * rexp (-c i * ‖x i‖) ≤ (∏ i, C i) * rexp (-c j * ‖x‖)
  rw [prod_mul_distrib, ← exp_sum]; gcongr _ * exp ?_
  --> ⊢ ∑ x_1, -c x_1 * ‖x x_1‖ ≤ -c j * ‖x‖
  have l : ‖x‖ ≤ ∑ i, ‖x i‖ := (pi_norm_le_iff_of_nonneg (by positivity)).2 fun i => single_le_sum (f := fun i => ‖x i‖) (by simp) (mem_univ i)
  simp only [neg_mul, sum_neg_distrib, neg_le_neg_iff]; have := c0 j; grw [l, mul_sum]; gcongr; /-> this : 0 < c j;  i : Fin 6;  a✝ : i ∈ univ  ⊢ c j ≤ c i -/ exact hj _⟩
def Sc (g : F1) := ContDiff ℝ (⊤:ℕ∞) g ∧ HasCompactSupport g
lemma tnSm {g : Fin 6 → F1} (h : ∀ i, Sc (g i)) : tn g ∈ Sm := ⟨contDiff_prod fun i _ => (h i).1.comp (contDiff_apply ℝ Space i), .intro (isCompact_univ_pi fun i => (h i).2) fun x hx => by
  --> ⊢ tn g x = 0
  obtain ⟨i, hi⟩ := not_forall.1 (mt Set.mem_univ_pi.2 hx); /-> i : Fin 6;  hi : x i ∉ tsupport (g i) -/ exact prod_eq_zero (mem_univ i) (image_eq_zero_of_notMem_tsupport hi)⟩
lemma tu_tn {g : Fin 6 → F1} (h : ∀ i, Sc (g i)) (k) : tu k (tn g) = ∑ i, tn (update g i (t1 k (g i))) := by
  ext x; rw [Finset.sum_apply]; refine (dv_ev _ _ _).trans (sc fun i => ?_)
  --> x : Xn 6;  i : Fin 6
  --> ⊢ ∑ k_1, ((JX k) x i).ofLp k_1 * dv (ev i k_1) (tn g) x = tn (update g i (t1 k (g i))) x
  simp only [(tn_d fun i => (h i).1.differentiable (by simp) _).2, tn_up]; simp [JX, JL_ap, ee, sub_mul, t1]; /-> ⊢ (x i).ofLp k * ((∏ j ∈ univ.erase i, g j (x j)) * D (k + 1) (g i) (x i)) - (x i).ofLp (k + 1) * ((∏ j ∈ univ.erase i, g j (x j)) * D k (g i) (x i)) = (∏ j ∈ univ.erase i, g j (x j)) * ((x i).ofLp k * D (k + 1) (g i) (x i) - (x i).ofLp (k + 1) * D k (g i) (x i)) -/ ring
lemma act_tn (σ : P6) (R g) : act σ R (tn g) = tn fun i y => g (σ.symm i) (R y) := funext fun x => by rw [act_ap, tn, tn]; /-> ⊢ ∏ j, g j (R (x (σ j))) = ∏ j, g ((Equiv.symm σ) j) (R (x j)) -/ exact Fintype.prod_equiv σ _ _ (by simp)
structure Rad (ρ : F1) : Prop where
  s : Sc ρ
  t : ∀ k, t1 k ρ = 0
  n : ∀ y, ρ (-y) = ρ y
lemma Pol.t1 {d Y} (h : Y ∈ Pol d) : (∀ k, t1 k Y ∈ Pol d) ∧ (fun y => Y (-y)) ∈ Pol d := by
  have G {Y} (h : Y ∈ Pol d) (y) := Gr.self ((Pol.smooth h).differentiable (by simp) y)
  --> G : ∀ {Y : Space → ℝ}, Y ∈ Pol d → ∀ (y : Space), Gr Y (fun k => D k Y) y
  refine ⟨fun k => ?_, Pol.le (S := (Pol d).comap (LinearMap.funLeft ℝ ℝ Neg.neg)) (fun a b c e => mcg (S := Pol d) ((Pol d).smul_mem ((-1) ^ (a+b+c)) (Pol.mo e)) fun y => by simpa using (mo_smul a b c (-1) y).symm) h⟩
  --> k : Fin 3  ⊢ _root_.t1 k Y ∈ Pol d
  have (i j : Fin 3) : (fun y : Space => y i * D j Y y) ∈ Pol d := by
    induction h using Submodule.span_induction with
    | mem f h =>
      --> f : Space → ℝ;  h : f ∈ {f | ∃ a b c, a + b + c ≤ d ∧ f = _root_.mo a b c}
      --> ⊢ (fun y => y.ofLp i * D j f y) ∈ Pol d
      obtain ⟨a, b, c, e, rfl⟩ := h
      --> a b c : ℕ;  e : a + b + c ≤ d  ⊢ (fun y => y.ofLp i * D j (_root_.mo a b c) y) ∈ Pol d
      have K (n a b c : ℕ) (e : n ≠ 0 → 1 + (a+b+c) ≤ d) : (fun y : Space => y i * (n * _root_.mo a b c y)) ∈ Pol d := by
        by_cases z : n = 0; /-> z : n = 0 -/ exact mcg (zero_mem _) (by simp [z])
        --> z : ¬n = 0
        exact mcg ((Pol d).smul_mem n (Pol.mono (e z) (Pol.mul (Pol.lin (ee i) 1) (Pol.mo le_rfl)))) (by simp [ee, EuclideanSpace.inner_single_left, mul_left_comm])
      simp only [(Gr.mo _ _ _ _).2]; /-> ⊢ (fun y => y.ofLp i * dmo a b c j y) ∈ Pol d -/ fin_cases j <;> exact K _ _ _ _ (by omega)
    --> ⊢ (fun y => y.ofLp i * D j 0 y) ∈ Pol d
    | zero => exact mcg (zero_mem _) (by simp [D])
    --> f g : Space → ℝ;  a : f ∈ Submodule.span ℝ {f | ∃ a b c, a + b + c ≤ d ∧ f = _root_.mo a b c}
    --> b : g ∈ Submodule.span ℝ {f | ∃ a b c, a + b + c ≤ d ∧ f = _root_.mo a b c}
    --> u : (fun y => y.ofLp i * D j f y) ∈ Pol d;  v : (fun y => y.ofLp i * D j g y) ∈ Pol d
    --> ⊢ (fun y => y.ofLp i * D j (f + g) y) ∈ Pol d
    | add f g a b u v => exact mcg (add_mem u v) fun y => by rw [Pi.add_def f g, ((G a y).add (G b y)).2]; /-> y : Space  ⊢ ((fun y => y.ofLp i * D j f y) + fun y => y.ofLp i * D j g y) y = y.ofLp i * (fun k x => D k f x + D k g x) j y -/ simp [mul_add]
    --> c : ℝ;  f : Space → ℝ;  a : f ∈ Submodule.span ℝ {f | ∃ a b c, a + b + c ≤ d ∧ f = _root_.mo a b c}
    --> u : (fun y => y.ofLp i * D j f y) ∈ Pol d  ⊢ (fun y => y.ofLp i * D j (c • f) y) ∈ Pol d
    | smul c f a u => exact mcg ((Pol d).smul_mem c u) fun y => by simp [(DM j).smul, mul_left_comm]
  exact sub_mem (this _ _) (this _ _)
lemma Rad.mul {ρ d Y} (r : Rad ρ) (h : Y ∈ Pol d) : Sc (Y * ρ) ∧ ∀ k, t1 k (Y * ρ) = t1 k Y * ρ := ⟨⟨(Pol.smooth h).mul r.s.1, r.s.2.mul_left⟩, fun k => funext fun y => by
  --> ⊢ t1 k (Y * ρ) y = (t1 k Y * ρ) y
  have := congrFun (r.t k) y
  --> this : t1 k ρ y = 0 y
  simp only [t1, Pi.mul_def, Pi.zero_apply, ((Gr.self ((Pol.smooth h).differentiable (by simp) y)).mul (.self (r.s.1.differentiable (by simp) y))).2] at this ⊢
  --> this : y.ofLp k * D (k + 1) ρ y - y.ofLp (k + 1) * D k ρ y = 0
  --> ⊢ y.ofLp k * (D (k + 1) Y y * ρ y + Y y * D (k + 1) ρ y) - y.ofLp (k + 1) * (D k Y y * ρ y + Y y * D k ρ y) = (y.ofLp k * D (k + 1) Y y - y.ofLp (k + 1) * D k Y y) * ρ y
  linear_combination Y y * this⟩
lemma decomp2 (L s E) {Y ρ : Fin 6 → F1} (h : ∀ i, Y i ∈ Pol 4) (r : ∀ i, Rad (ρ i)) : ∃ v ∈ Sec L s, ∀ f ∈ Sec L s, QE E f (tn fun i => Y i * ρ i) = QE E f v := by
  let U : Submodule ℝ F6 := .span ℝ {f | ∃ (Y : Fin 6 → F1) (τ : Fin 6 → Fin 6), (∀ i, Y i ∈ Pol 4) ∧ f = tn fun i => Y i * ρ (τ i)}
  have le (S : Submodule ℝ F6) (h : ∀ (Y : Fin 6 → F1) (τ : Fin 6 → Fin 6), (∀ i, Y i ∈ Pol 4) → (tn fun i => Y i * ρ (τ i)) ∈ S) : U ≤ S := Submodule.span_le.2 fun _ ⟨Y, τ, a, e⟩ => e ▸ h Y τ a
  have me {Y : Fin 6 → F1} (τ : Fin 6 → Fin 6) (h : ∀ i, Y i ∈ Pol 4) : (tn fun i => Y i * ρ (τ i)) ∈ U := Submodule.subset_span ⟨Y, τ, h, rfl⟩
  have sm := le Sm fun Y τ h => tnSm fun i => ((r _).mul (h i)).1
  --> sm : U ≤ Sm
  refine decomp L s E ?_ sm (fun k f a => ?_) (fun σ => le (U.comap (act σ 1)) fun Y τ h => ?_) (le (U.comap (act 1 _)) fun Y τ h => ?_) (me id h)
  --> ⊢ U.FG
  · obtain ⟨G, hG⟩ : (Pol 4).FG := (Submodule.fg_span (Set.finite_range fun t : Fin 5 × Fin 5 × Fin 5 => mo t.1 t.2.1 t.2.2)).of_le (Pol.le fun a b c e => Submodule.subset_span ⟨(⟨a, by omega⟩, ⟨b, by omega⟩, ⟨c, by omega⟩), rfl⟩)
    refine (Submodule.fg_span (Set.finite_range fun t : (Fin 6 → G) × (Fin 6 → Fin 6) => tn fun i => (t.1 i).1 * ρ (t.2 i))).of_le (le _ fun Y τ h => ?_)
    --> h✝ : ∀ (i : Fin 6), Y✝ i ∈ Pol 4;  τ : Fin 6 → Fin 6
    --> ⊢ (tn fun i => Y i * ρ (τ i)) ∈ Submodule.span ℝ (Set.range fun t => tn fun i => ↑(t.1 i) * ρ (t.2 i))
    choose c hc using fun i => Submodule.mem_span_finset'.1 (hG ▸ h i)
    --> c : Fin 6 → ↥G → ℝ;  hc : ∀ (i : Fin 6), ∑ a, c i a • ↑a = Y i
    refine mcg (sum_mem (t := univ) fun (t : Fin 6 → G) _ => Submodule.smul_mem _ (∏ i, c i (t i)) (Submodule.subset_span ⟨(t, τ), rfl⟩)) fun x => ?_
    --> x : Xn 6
    --> ⊢ (∑ c_1, (∏ i, c i (c_1 i)) • (fun t => tn fun i => ↑(t.1 i) * ρ (t.2 i)) (c_1, τ)) x = tn (fun i => Y i * ρ (τ i)) x
    simp only [Finset.sum_apply, Pi.smul_apply, Pi.mul_apply, tn, ← hc, sum_mul, Fintype.prod_sum, smul_eq_mul, prod_mul_distrib, mul_assoc]
  --> k : Fin 3;  f : Xn 6 → ℝ;  a : f ∈ U  ⊢ tu k f ∈ U
  · induction a using Submodule.span_induction with
    | mem f a =>
      --> a : f ∈ {f | ∃ Y τ, (∀ (i : Fin 6), Y i ∈ Pol 4) ∧ f = tn fun i => Y i * ρ (τ i)}
      obtain ⟨Y, τ, h, rfl⟩ := a
      --> h✝ : ∀ (i : Fin 6), Y✝ i ∈ Pol 4;  τ : Fin 6 → Fin 6  ⊢ tu k (tn fun i => Y i * ρ (τ i)) ∈ U
      rw [tu_tn fun i => ((r _).mul (h i)).1]; refine sum_mem fun i _ => ?_
      --> i : Fin 6;  x✝ : i ∈ univ  ⊢ tn (update (fun i => Y i * ρ (τ i)) i (t1 k (Y i * ρ (τ i)))) ∈ U
      convert me (Y := update Y i (t1 k (Y i))) τ fun j => ?_ using 2
      --> ⊢ update (fun i => Y i * ρ (τ i)) i (t1 k (Y i * ρ (τ i))) = fun i_1 => update Y i (t1 k (Y i)) i_1 * ρ (τ i_1)
      · funext j; /-> j : Fin 6  ⊢ update (fun i => Y i * ρ (τ i)) i (t1 k (Y i * ρ (τ i))) j = update Y i (t1 k (Y i)) j * ρ (τ j) -/ by_cases e : j = i <;> simp [e, ((r _).mul (h i)).2]
      --> j : Fin 6  ⊢ update Y i (t1 k (Y i)) j ∈ Pol 4
      · by_cases e : j = i <;> simp [e, h, (Pol.t1 (h i)).1]
    --> ⊢ tu k 0 ∈ U
    | zero => simp [tu_zero]
    --> g : Xn 6 → ℝ
    --> a : f ∈ Submodule.span ℝ {f | ∃ Y τ, (∀ (i : Fin 6), Y i ∈ Pol 4) ∧ f = tn fun i => Y i * ρ (τ i)}
    --> b : g ∈ Submodule.span ℝ {f | ∃ Y τ, (∀ (i : Fin 6), Y i ∈ Pol 4) ∧ f = tn fun i => Y i * ρ (τ i)}
    --> u : tu k f ∈ U;  v : tu k g ∈ U  ⊢ tu k (f + g) ∈ U
    | add f g a b u v => rw [tu_add (sm a) (sm b)]; /-> ⊢ tu k f + tu k g ∈ U -/ exact add_mem u v
    --> c : ℝ
    --> a : f ∈ Submodule.span ℝ {f | ∃ Y τ, (∀ (i : Fin 6), Y i ∈ Pol 4) ∧ f = tn fun i => Y i * ρ (τ i)}
    --> u : tu k f ∈ U  ⊢ tu k (c • f) ∈ U
    | smul c f a u => rw [tu_smul]; /-> ⊢ c • tu k f ∈ U -/ exact U.smul_mem c u
  --> h✝ : ∀ (i : Fin 6), Y✝ i ∈ Pol 4;  σ : P6;  τ : Fin 6 → Fin 6
  --> ⊢ (tn fun i => Y i * ρ (τ i)) ∈ Submodule.comap (act σ 1) U
  · rw [Submodule.mem_comap, act_tn]; /-> ⊢ (tn fun i y => (Y ((Equiv.symm σ) i) * ρ (τ ((Equiv.symm σ) i))) (1 y)) ∈ U -/ exact me (fun i => τ (σ.symm i)) fun i => h (σ.symm i)
  --> h✝ : ∀ (i : Fin 6), Y✝ i ∈ Pol 4;  τ : Fin 6 → Fin 6
  --> ⊢ (tn fun i => Y i * ρ (τ i)) ∈ Submodule.comap (act 1 (LinearIsometryEquiv.neg ℝ)) U
  · rw [Submodule.mem_comap]; /-> ⊢ (act 1 (LinearIsometryEquiv.neg ℝ)) (tn fun i => Y i * ρ (τ i)) ∈ U -/ exact mcg (me τ fun i => (Pol.t1 (h i)).2) fun x => by simp [act_ap, tn, (r _).n]
def RC (R : ℝ → ℝ) := ContDiff ℝ (⊤:ℕ∞) R ∧ Dec (fun t : ℝ => R |t|) ∧ Dec fun t : ℝ => deriv R |t|
def Cv (u : ℕ → F1) (g : F1) := (∃ b, Dec b ∧ ∀ n y, |u n y| ≤ b y) ∧ ∀ y ≠ 0, Tendsto (u · y) atTop (𝓝 (g y))
lemma Cv.mul {u g Y} (h : Cv u g) (t : Tame Y) : Cv (fun n y => Y y * u n y) fun y => Y y * g y := by
  obtain ⟨⟨b, d, e⟩, l⟩ := h
  --> l : ∀ (y : Space), y ≠ 0 → Tendsto (fun x => u x y) atTop (𝓝 (g y));  b : Space → ℝ;  d : Dec b
  --> e : ∀ (n : ℕ) (y : Space), |u n y| ≤ b y
  exact ⟨⟨fun y => |Y y * b y|, (t.dec d).le (t.dec d).m.abs (by simp), fun n y => by simp only [abs_mul]; gcongr _ * ?_; exact (e n y).trans (le_abs_self _)⟩, fun y h => (l y h).const_mul _⟩
lemma Cv.add {u g v f} (h : Cv u g) (k : Cv v f) : Cv (fun n y => u n y + v n y) fun y => g y + f y := by
  obtain ⟨⟨b, d, e⟩, l⟩ := h; obtain ⟨⟨c, d', e'⟩, l'⟩ := k
  --> l : ∀ (y : Space), y ≠ 0 → Tendsto (fun x => u x y) atTop (𝓝 (g y));  b : Space → ℝ;  d : Dec b
  --> e : ∀ (n : ℕ) (y : Space), |u n y| ≤ b y
  --> l' : ∀ (y : Space), y ≠ 0 → Tendsto (fun x => v x y) atTop (𝓝 (f y));  c : Space → ℝ;  d' : Dec c
  --> e' : ∀ (n : ℕ) (y : Space), |v n y| ≤ c y
  exact ⟨⟨_, d.add d', fun n y => (abs_add_le _ _).trans (add_le_add (e n y) (e' n y))⟩, fun y h => (l y h).add (l' y h)⟩
lemma Cv.cg {u g v f} (h : Cv u g) (a : ∀ n y, v n y = u n y) (b : ∀ y ≠ 0, f y = g y) : Cv v f := ⟨by simpa only [a] using h.1, fun y k => by simpa only [a, b y k] using h.2 y k⟩
def Ap1 (u : ℕ → F1) (g : F1) := (∀ n, Sc (u n)) ∧ (∀ y ≠ 0, DifferentiableAt ℝ g y) ∧ Cv u g ∧ ∀ k, Cv (fun n => D k (u n)) (D k g)
lemma Pol.tameD {d Y} (h : Y ∈ Pol d) (k) : Tame (D k Y) := by
  have G {Y} (h : Y ∈ Pol d) (y) := Gr.self ((Pol.smooth h).differentiable (by simp) y)
  --> G : ∀ {Y : Space → ℝ}, Y ∈ Pol d → ∀ (y : Space), Gr Y (fun k => D k Y) y
  induction h using Submodule.span_induction with
  --> f : Space → ℝ;  h : f ∈ {f | ∃ a b c, a + b + c ≤ d ∧ f = _root_.mo a b c}  ⊢ Tame (D k f)
  | mem f h => obtain ⟨a, b, c, e, rfl⟩ := h; /-> a b c : ℕ;  e : a + b + c ≤ d  ⊢ Tame (D k (_root_.mo a b c)) -/ exact cg (Tame.dmo a b c k) fun y => ((Gr.mo _ _ _ _).2 k).symm
  --> ⊢ Tame (D k 0)
  | zero => exact cg (Tame.const 0) (by simp [D])
  --> f g : Space → ℝ;  a : f ∈ Submodule.span ℝ {f | ∃ a b c, a + b + c ≤ d ∧ f = _root_.mo a b c}
  --> b : g ∈ Submodule.span ℝ {f | ∃ a b c, a + b + c ≤ d ∧ f = _root_.mo a b c};  u : Tame (D k f)
  --> v : Tame (D k g)  ⊢ Tame (D k (f + g))
  | add f g a b u v => exact cg (u.add v) fun y => (((G a y).add (G b y)).2 k).symm
  --> c : ℝ;  f : Space → ℝ;  a : f ∈ Submodule.span ℝ {f | ∃ a b c, a + b + c ≤ d ∧ f = _root_.mo a b c}
  --> u : Tame (D k f)  ⊢ Tame (D k (c • f))
  | smul c f a u => rw [(DM k).smul]; /-> ⊢ Tame (c • D k f) -/ exact (Tame.const c).mul u
lemma RC.ap {R} (h : RC R) : ∃ ρ : ℕ → F1, (∀ n, Rad (ρ n)) ∧ ∀ Y ∈ Pol 4, Ap1 (fun n => Y * ρ n) fun y => Y y * R ‖y‖ := by
  let χ : ContDiffBump (0:ℝ) := ⟨1, 2, one_pos, one_lt_two⟩
  obtain ⟨η, e0, e1, el⟩ : ∃ η : ℕ → ℝ, (∀ n, 0 < η n) ∧ (∀ n, η n ≤ 1) ∧ Tendsto η atTop (𝓝 0) := ⟨fun n => 1 / (n + 1), fun n => by positivity, fun n => div_le_one_of_le₀ (by simp) (by positivity), tendsto_one_div_add_atTop_nhds_zero_nat⟩
  let s (n) (y : Space) := √(‖y‖ ^ 2 + η n)
  have s0 (n) (y : Space) : 0 < ‖y‖ ^ 2 + η n := by have := e0 n; /-> this : 0 < η n -/ positivity
  have s1 (n y) : ‖y‖ ≤ s n y := le_sqrt_of_sq_le (by linarith [e0 n])
  have sl (y) : Tendsto (s · y) atTop (𝓝 ‖y‖) := by have := (el.const_add (‖y‖ ^ 2)).sqrt; /-> this : Tendsto (fun x => √(‖y‖ ^ 2 + η x)) atTop (𝓝 √(‖y‖ ^ 2 + 0)) -/ rwa [add_zero, sqrt_sq (norm_nonneg y)] at this
  have χs : ContDiff ℝ (⊤:ℕ∞) χ := χ.contDiff
  have χd := χs.continuous_deriv (by simp)
  --> χd : Continuous (deriv ↑χ)
  have χ0 : χ 0 = 1 := χ.one_of_mem_closedBall (by simp [χ])
  have Rd (t) := (h.1.differentiable (by simp) t).hasDerivAt
  --> Rd : ∀ (t : ℝ), HasDerivAt R (deriv R t) t
  let ρ (n) (y : Space) := R (s n y) * χ (η n * ‖y‖ ^ 2)
  have G (n y) : Gr (ρ n) (fun k y => deriv R (s n y) * (y k / s n y * χ (η n * ‖y‖ ^ 2)) + 2 * y k * (R (s n y) * (η n * deriv χ (η n * ‖y‖ ^ 2)))) y := by
    have N := Gr.nsq (x := y) 0; simp only [sub_zero] at N
    --> N : Gr (fun x => ‖x‖ ^ 2) (fun k x => 2 * (x.ofLp k - WithLp.ofLp 0 k)) y
    exact ((((N.add (.const (η n))).comp (fun t => 1 / (2 * √t)) (hasDerivAt_sqrt (s0 n y).ne')).comp (deriv R) (Rd _)).mul ((N.cm (η n)).comp (deriv χ) (χs.differentiable (by simp) _).hasDerivAt)).cg fun k => by simp [s]; /-> k : Fin 3  ⊢ deriv R √(‖y‖ ^ 2 + η n) * ((√(‖y‖ ^ 2 + η n))⁻¹ * 2⁻¹ * (2 * y.ofLp k)) * ↑χ (η n * ‖y‖ ^ 2) + R √(‖y‖ ^ 2 + η n) * (deriv (↑χ) (η n * ‖y‖ ^ 2) * (η n * (2 * y.ofLp k))) = deriv R √(‖y‖ ^ 2 + η n) * (y.ofLp k / √(‖y‖ ^ 2 + η n) * ↑χ (η n * ‖y‖ ^ 2)) + 2 * y.ofLp k * (R √(‖y‖ ^ 2 + η n) * (η n * deriv (↑χ) (η n * ‖y‖ ^ 2))) -/ ring
  have r (n) : Rad (ρ n) := ⟨⟨(h.1.comp (((contDiff_norm_sq ℝ).add contDiff_const).sqrt fun y => (s0 n y).ne')).mul (χs.comp (contDiff_const.mul (contDiff_norm_sq ℝ))), .intro (isCompact_closedBall 0 (√(2 / η n))) fun y hy => mul_eq_zero_of_right _ (χ.zero_of_le_dist (by
    --> n : ℕ;  y : Space;  hy : y ∉ Metric.closedBall 0 √(2 / η n)  ⊢ χ.rOut ≤ dist (η n * ‖y‖ ^ 2) 0
    rw [dist_zero_right]; exact ((div_lt_iff₀' (e0 n)).1 (lt_sq_of_sqrt_lt (by simpa only [mem_closedBall_zero_iff, not_le] using hy))).le.trans (le_abs_self _)))⟩, fun k => funext fun y => by simp only [t1, (G n y).2, Pi.zero_apply]; ring, by simp [ρ, s]⟩
  have K {R : ℝ → ℝ} (c : Continuous R) (d : Dec fun t : ℝ => R |t|) {u : ℕ → F1} {v : F1} (B : ℝ) (b : ∀ n y, |u n y| ≤ B) (l : ∀ y ≠ 0, Tendsto (u · y) atTop (𝓝 (v y))) : Cv (fun n y => R (s n y) * u n y) fun y => R ‖y‖ * v y := by
    obtain ⟨C, k, C0, k0, e⟩ := d.b
    --> C k : ℝ;  C0 : 0 ≤ C;  k0 : 0 < k;  e : ∀ (x : ℝ), |R |x|| ≤ C * rexp (-k * ‖x‖)
    refine ⟨⟨_, ((Dec.exp k0).cm C).cm B, fun n y => ?_⟩, fun y h => ((c.tendsto _).comp (sl y)).mul (l y h)⟩
    --> n : ℕ;  y : Space  ⊢ |(fun n y => R (s n y) * u n y) n y| ≤ B * (C * rexp (-k * ‖y‖))
    have := e (s n y); rw [norm_eq_abs, abs_of_nonneg (sqrt_nonneg _)] at this
    --> this : |R √(‖y‖ ^ 2 + η n)| ≤ C * rexp (-k * √(‖y‖ ^ 2 + η n))
    rw [abs_mul, mul_comm]; refine mul_le_mul (b n y) (this.trans ?_) (abs_nonneg _) ((abs_nonneg _).trans (b n y))
    --> ⊢ C * rexp (-k * √(‖y‖ ^ 2 + η n)) ≤ C * rexp (-k * ‖y‖)
    simp only [neg_mul]; gcongr; /-> ⊢ ‖y‖ ≤ √(‖y‖ ^ 2 + η n) -/ exact s1 n y
  have cb (t) : |χ t| ≤ 1 := by rw [abs_of_nonneg χ.nonneg]; /-> ⊢ ↑χ t ≤ 1 -/ exact χ.le_one
  have cl {u : ℝ → ℝ} (c : Continuous u) (t : ℝ) : Tendsto (fun n => u (η n * t)) atTop (𝓝 (u 0)) := (c.tendsto 0).comp (by simpa using el.mul_const t)
  obtain ⟨B, hB⟩ := χ.hasCompactSupport.deriv.exists_bound_of_continuous χd
  --> B : ℝ;  hB : ∀ (x : ℝ), ‖deriv (↑χ) x‖ ≤ B
  have C0 := K h.1.continuous h.2.1 1 (fun n y => cb (η n * ‖y‖ ^ 2)) fun y _ => cl χ.continuous _
  --> C0 : Cv (fun n y => R (s n y) * ↑χ (η n * ‖y‖ ^ 2)) fun y => R ‖y‖ * ↑χ 0
  have C1 (k) := K (h.1.continuous_deriv (by simp)) h.2.2 (u := fun n y => y k / s n y * χ (η n * ‖y‖ ^ 2)) 1 (fun n y => by rw [abs_mul, abs_div]; exact mul_le_one₀ (div_le_one_of_le₀ ((cle y k).trans ((s1 n y).trans (le_abs_self _))) (abs_nonneg _)) (abs_nonneg _) (cb _)) fun y hy => (tendsto_const_nhds.div (sl y) (norm_ne_zero_iff.2 hy)).mul (cl χ.continuous _)
  --> C1 : ∀ (k : Fin 3), Cv (fun n y => deriv R (s n y) * (y.ofLp k / s n y * ↑χ (η n * ‖y‖ ^ 2))) fun y => deriv R ‖y‖ * (y.ofLp k / ‖y‖ * ↑χ 0)
  have C2 := K h.1.continuous h.2.1 (u := fun n y => η n * deriv χ (η n * ‖y‖ ^ 2)) B (fun n y => by rw [abs_mul, abs_of_pos (e0 n)]; exact (mul_le_of_le_one_left (abs_nonneg _) (e1 n)).trans (hB _)) fun y _ => el.mul (cl χd _)
  --> C2 : Cv (fun n y => R (s n y) * (η n * deriv (↑χ) (η n * ‖y‖ ^ 2))) fun y => R ‖y‖ * (0 * deriv (↑χ) 0)
  refine ⟨ρ, r, fun Y hY => ?_⟩
  --> Y : Space → ℝ;  hY : Y ∈ Pol 4
  have GY (y) := Gr.self ((Pol.smooth hY).differentiable (by simp) y)
  --> GY : ∀ (y : Space), Gr Y (fun k => D k Y) y
  have GR (y) (hy : y ≠ 0) := (GY y).mul ((Gr.norm hy).comp (deriv R) (Rd _))
  --> GR : ∀ (y : Space), y ≠ 0 → Gr (fun x => Y x * R ‖x‖) (fun k x => D k Y x * R ‖x‖ + Y x * (deriv R ‖x‖ * un 0 k x)) y
  exact ⟨fun n => ((r n).mul hY).1, fun y hy => (GR y hy).1, (C0.mul (Pol.tame hY)).cg (fun _ _ => rfl) (by simp [χ0]), fun k => ((C0.mul (Pol.tameD hY k)).add (((C1 k).add (C2.mul ((Tame.const 2).mul (.co k)))).mul (Pol.tame hY))).cg (fun n y => ((GY y).mul (G n y)).2 k) fun y hy => by rw [(GR y hy).2]; /-> k : Fin 3;  y : Space;  hy : y ≠ 0  ⊢ (fun k x => D k Y x * R ‖x‖ + Y x * (deriv R ‖x‖ * un 0 k x)) k y = D k Y y * (R ‖y‖ * ↑χ 0) + Y y * (deriv R ‖y‖ * (y.ofLp k / ‖y‖ * ↑χ 0) + 2 * y.ofLp k * (R ‖y‖ * (0 * deriv (↑χ) 0))) -/ simp [χ0, un, div_eq_inv_mul]⟩
lemma tnN {g : Fin 6 → F1} (h : ∀ i, H1 (g i)) (d : ∀ i, ∀ y ≠ 0, DifferentiableAt ℝ (g i) y) : Nice (tn g) := ⟨tnD fun i => (h i).dec, fun x hx => (tn_d fun i => d i _ (hx i)).1, fun v =>
  (memLp_finsetSum univ fun i _ => memLp_finsetSum univ fun k _ => (tnS (g := update g i (D k (g i))) fun j => by by_cases e : j = i <;> simp [e, (h _).sq, (h _).dec.sq]).const_mul (v i k)).ae_eq (aeGd.mono fun x hx => by rw [dv_ev]; /-> ⊢ ∑ i, ∑ i_1, (v i).ofLp i_1 * tn (update g i (D i_1 (g i))) x = ∑ i, ∑ k, (v i).ofLp k * dv (ev i k) (tn g) x -/ simp only [(tn_d fun i => d i _ (hx i)).2])⟩
lemma Cv.wp {u : ℕ → Fin 6 → F1} {g : Fin 6 → F1} (h : ∀ i, Cv (u · i) (g i)) {w : F6} (I : ∀ {f : F6}, Dec f → Integrable fun x => w x * f x) {F : ℕ → F6} (m : ∀ n, Integrable fun x => w x * (F n x * F n x)) (e : ∀ n x, Good x → F n x = tn (u n) x - tn g x) : Tendsto (fun n => wp w (F n) (F n)) atTop (𝓝 0) := by
  choose b d B using fun i => (h i).1
  --> b : Fin 6 → Space → ℝ;  d : ∀ (i : Fin 6), Dec (b i)
  --> B : ∀ (i : Fin 6) (n : ℕ) (y : Space), |(fun x => u x i) n y| ≤ b i y
  have l (x) (hx : Good x) : Tendsto (fun n => tn (u n) x) atTop (𝓝 (tn g x)) := tendsto_finsetProd _ fun i _ => (h i).2 _ (hx i)
  have k (n x) : |tn (u n) x| ≤ tn b x := by rw [tn, abs_prod]; /-> ⊢ ∏ x_1, |u n x_1 (x x_1)| ≤ tn b x -/ exact prod_le_prod (fun _ _ => abs_nonneg _) fun i _ => B i n _
  have D := (tnD d).cm 2
  --> D : Dec fun x => 2 * tn b x
  rw [← integral_zero (Xn 6) ℝ (μ := volume)]
  --> ⊢ Tendsto (fun n => _root_.wp w (F n) (F n)) atTop (𝓝 (∫ (x : Xn 6), 0))
  refine tendsto_integral_of_dominated_convergence _ (fun n => (m n).1) (I (D.mul D)).norm (fun n => aeGd.mono fun x hx => ?_) (aeGd.mono fun x hx => ?_)
  --> n : ℕ;  x : Xn 6;  hx : Good x  ⊢ ‖w x * (F n x * F n x)‖ ≤ ‖w x * (2 * tn b x * (2 * tn b x))‖
  · have : ‖F n x‖ ≤ ‖2 * tn b x‖ := by rw [e n x hx]; refine (abs_sub _ _).trans (le_trans ?_ (le_abs_self _)); /-> ⊢ |tn (u n) x| + |tn g x| ≤ 2 * tn b x -/ linarith [k n x, le_of_tendsto' (l x hx).abs (k · x)]
    rw [norm_mul, norm_mul, norm_mul, norm_mul]; /-> ⊢ ‖w x‖ * (‖F n x‖ * ‖F n x‖) ≤ ‖w x‖ * (‖2 * tn b x‖ * ‖2 * tn b x‖) -/ gcongr
  --> x : Xn 6;  hx : Good x  ⊢ Tendsto (fun n => w x * (F n x * F n x)) atTop (𝓝 0)
  · have := (l x hx).sub_const (tn g x); /-> this : Tendsto (fun x_1 => tn (u x_1) x - tn g x) atTop (𝓝 (tn g x - tn g x)) -/ simpa [e _ x hx] using (this.mul this).const_mul (w x)
def q0 := QE (-2029)
lemma q0F : SF NS q0 := QEF _
lemma K0 {f} (a : f ∈ H1S) : 0 ≤ hf (-338) f f := by simpa using index_bd (k := 26) (ε := -338) (by norm_num) 0 (by simp) (by norm_num) (m := 0) (by decide) (b := 0) (by simp) (by simp [qf]) a
lemma q0p {f} (a : Nice f) : ip f f ≤ q0 f f := by
  have A := sum_nonneg (s := univ) fun i _ => (HiI a a i (-338)).e ▸ integral_nonneg_of_ae ((a.slc i).mono fun _ h => K0 h.1)
  --> A : 0 ≤ ∑ i, (Hi i f f - -338 * ip f f)
  have P : wp Pot f f = ∑ i, (∑ j ∈ Iio i, Vi i j f f - 26 * Ni i f f) := (PotI (a.dec.mul a.dec)).e
  have : 0 ≤ ∑ i, ∑ j ∈ Iio i, Vi i j f f := sum_nonneg fun _ _ => sum_nonneg fun _ _ => integral_nonneg fun x => mul_nonneg (by positivity) (mul_self_nonneg _)
  simp only [q0, QE, QQ, P, Hi, Fin.sum_univ_six] at *; linarith
lemma q00 (f) (a : f ∈ NS) : 0 ≤ q0 f f := (ip0 f).trans (q0p a)
def App (u : ℕ → F6) (f : F6) := (∀ n, u n ∈ NS) ∧ f ∈ NS ∧ Tendsto (fun n => q0 (u n - f) (u n - f)) atTop (𝓝 0)
lemma App.tn {u : ℕ → Fin 6 → F1} {g : Fin 6 → F1} (h : ∀ i, Ap1 (u · i) (g i)) (k : ∀ i, H1 (g i)) : App (fun n => tn (u n)) (tn g) := by
  have a (n) := Smn (tnSm fun i => (h i).1 n); have b := tnN k fun i => (h i).2.1
  --> a : ∀ (n : ℕ), Nice (_root_.tn fun i => (fun x => u x i) n);  b : Nice (_root_.tn g)
  have c (n) : Nice (_root_.tn (u n) - _root_.tn g) := NS.sub_mem (a n) b
  have O {f : F6} (d : Dec f) : Integrable fun x => 1 * f x := (d.cm 1).int
  have W {w : F6} (I : ∀ {f : F6}, Dec f → Integrable fun x => w x * f x) := Cv.wp (fun i => (h i).2.2.1) I (fun n => I ((c n).dec.mul (c n).dec)) fun _ _ _ => rfl
  --> W : ∀ {w : Xn 6 → ℝ}, (∀ {f : Xn 6 → ℝ}, Dec f → Integrable (fun x => w x * f x) volume) → Tendsto (fun n => wp w (fun x => _root_.tn (u n) x - _root_.tn g x) fun x => _root_.tn (u n) x - _root_.tn g x) atTop (𝓝 0)
  have K (i l) := Cv.wp (u := fun n => update (u n) i (D l (u n i))) (g := update g i (D l (g i))) (fun j => by by_cases e : j = i <;> simp [e, (h _).2.2.1, (h _).2.2.2]) O (fun n => (imul ((c n).sq (ev i l)) ((c n).sq (ev i l))).const_mul 1) fun n x hx => by
    --> i : Fin 6;  l : Fin 3;  n : ℕ;  x : Xn 6;  hx : Good x
    --> ⊢ dv (ev i l) (_root_.tn (u n) - _root_.tn g) x = _root_.tn (update (u n) i (D l (u n i))) x - _root_.tn (update g i (D l (g i))) x
    rw [← (tn_d fun i => (h i).2.1 _ (hx i)).2, ← (tn_d fun i => ((h i).1 n).1.differentiable (by simp) _).2]; /-> ⊢ … = dv (ev i l) (_root_.tn fun i => (fun x => u x i) n) x - dv (ev i l) (_root_.tn g) x -/ simp [dv, fderiv_sub ((a n).d x hx) (b.d x hx)]
  --> K : ∀ (i : Fin 6) (l : Fin 3), Tendsto (fun n => wp (fun x => 1) (dv (ev i l) (_root_.tn (u n) - _root_.tn g)) (dv (ev i l) (_root_.tn (u n) - _root_.tn g))) atTop (𝓝 0)
  have e (f : F6) : wp (fun _ => 1) f f = ip f f := by simp [wp, ip]
  --> e : ∀ (f : Xn 6 → ℝ), wp (fun x => 1) f f = ip f f
  have := (((tendsto_finsetSum univ fun i _ => tendsto_finsetSum univ fun l _ => K i l).const_mul (1/2)).add (W fun d => (PotI d).i)).sub ((W O).const_mul (-2029))
  simp only [e, sum_const_zero, mul_zero, add_zero, sub_zero] at this
  --> this : Tendsto (fun x => (1 / 2 * ∑ x_1, ∑ x_2, ip (dv (ev x_1 x_2) (_root_.tn (u x) - _root_.tn g)) (dv (ev x_1 x_2) (_root_.tn (u x) - _root_.tn g)) + wp Pot (fun x_1 => _root_.tn (u x) x_1 - _root_.tn g x_1) fun x_1 => _root_.tn (u x) x_1 - _root_.tn g x_1) - -2029 * ip (fun x_1 => _root_.tn (u x) x_1 - _root_.tn g x_1) fun x_1 => _root_.tn (u x) x_1 - _root_.tn g x_1) atTop (𝓝 0)
  exact ⟨a, b, this⟩
lemma App.add {u v f g} (a : App u f) (b : App v g) : App (fun n => u n + v n) (f + g) := ⟨fun n => add_mem (a.1 n) (b.1 n), add_mem a.2.1 b.2.1, by
  --> ⊢ Tendsto (fun n => q0 ((fun n => u n + v n) n - (f + g)) ((fun n => u n + v n) n - (f + g))) atTop (𝓝 0)
  have x (n) := sub_mem (a.1 n) a.2.1; have y (n) := sub_mem (b.1 n) b.2.1
  --> x : ∀ (n : ℕ), u n - f ∈ NS;  y : ∀ (n : ℕ), v n - g ∈ NS
  simp only [add_sub_add_comm]
  --> ⊢ Tendsto (fun n => q0 (u n - f + (v n - g)) (u n - f + (v n - g))) atTop (𝓝 0)
  exact squeeze_zero (g := fun n => 2 * (q0 (u n - f) (u n - f) + q0 (v n - g) (v n - g))) (fun n => q00 _ (add_mem (x n) (y n))) (fun n => by linarith [q0F.add (x n) (y n), q0F.sub (x n) (y n), q00 _ (sub_mem (x n) (y n))]) (by simpa using (a.2.2.add b.2.2).const_mul 2)⟩
lemma App.act {u f} (a : App u f) (c : ℝ) (σ) : App (fun n => c • act σ 1 (u n)) (c • act σ 1 f) := ⟨fun n => NS.smul_mem _ (Nice.act (a.1 n) _ _), NS.smul_mem _ (Nice.act a.2.1 _ _), by
  --> ⊢ Tendsto (fun n => q0 ((fun n => c • (_root_.act σ 1) (u n)) n - c • (_root_.act σ 1) f) ((fun n => c • (_root_.act σ 1) (u n)) n - c • (_root_.act σ 1) f)) atTop (𝓝 0)
  have x (n) : Nice _ := NS.sub_mem (a.1 n) a.2.1
  --> x : ∀ (n : ℕ), Nice (u n - f)
  refine (mul_zero (c * c) ▸ a.2.2.const_mul (c * c)).congr fun n => ?_
  --> n : ℕ  ⊢ c * c * q0 (u n - f) (u n - f) = …
  rw [← smul_sub, ← map_sub, q0F.smul ((x n).act _ _) ((x n).act _ _), q0, QE_act (x n) (x n)]⟩
lemma sq0 {ι} {l : Filter ι} {a b : ι → ℝ} (h : ∀ᶠ i in l, a i ^ 2 ≤ b i) (t : Tendsto b l (𝓝 0)) : Tendsto a l (𝓝 0) := squeeze_zero_norm' (h.mono fun _ h => abs_le_sqrt h) (by simpa using t.sqrt)
lemma QE_bd (E) {f g} (a : f ∈ NS) (b : g ∈ NS) : QE E f g ^ 2 ≤ (2 + 2 * (E + 2029) ^ 2) * q0 f f * q0 g g := by
  have u := q0F.cs q00 a b
  --> u : q0 f g ^ 2 ≤ q0 f f * q0 g g
  have v := (ipcs (NSle a) (NSle b)).trans (mul_le_mul (q0p a) (q0p b) (ip0 _) (q00 _ a))
  --> v : ip f g ^ 2 ≤ q0 f f * q0 g g
  rw [show QE E f g = q0 f g - (E + 2029) * ip f g by unfold q0 QE; /-> ⊢ QQ f g - E * ip f g = QQ f g - -2029 * ip f g - (E + 2029) * ip f g -/ ring]
  --> ⊢ (q0 f g - (E + 2029) * ip f g) ^ 2 ≤ (2 + 2 * (E + 2029) ^ 2) * q0 f f * q0 g g
  nlinarith [sq_nonneg (q0 f g + (E + 2029) * ip f g), mul_le_mul_of_nonneg_left v (sq_nonneg (E + 2029))]
lemma App.lim {u f} (a : App u f) (E) : Tendsto (fun n => QE E (u n) (u n)) atTop (𝓝 (QE E f f)) := by
  have x (n) := sub_mem (a.1 n) a.2.1
  --> x : ∀ (n : ℕ), u n - f ∈ NS
  have A := sq0 (l := atTop) (.of_forall fun n => QE_bd E a.2.1 (x n)) (by simpa using a.2.2.const_mul _)
  --> A : Tendsto (fun n => QE E f (u n - f)) atTop (𝓝 0)
  have B := sq0 (l := atTop) (.of_forall fun n => QE_bd E (x n) (x n)) (by simpa using (a.2.2.const_mul _).mul a.2.2)
  --> B : Tendsto (fun n => QE E (u n - f) (u n - f)) atTop (𝓝 0)
  simpa [← (QEF E).add a.2.1 (x _)] using ((A.const_mul 2).const_add (QE E f f)).add B
def Nr (L : ℕ) (s E : ℝ) : Filter F6 := comap (fun f => QE E f f) (𝓝 0) ⊓ 𝓟 {f | f ∈ Sec L s ∧ ip f f = 1}
lemma Nr.m {L s E} : ∀ᶠ f in Nr L s E, f ∈ Sec L s ∧ ip f f = 1 := eventually_inf_principal.2 (.of_forall fun _ h => h)
lemma Nr.t {L s E} : Tendsto (fun f => QE E f f) (Nr L s E) (𝓝 0) := tendsto_inf_left tendsto_comap
def Stat (L : ℕ) (s E : ℝ) : Submodule ℝ F6 := mkS (fun u => u ∈ NS ∧ Tendsto (fun f => QE E f u) (Nr L s E) (𝓝 0)) ⟨zero_mem _, tendsto_const_nhds.congr' (Nr.m.mono fun _ h => ((QEF E).r (Secle h.1)).zero.symm)⟩
  (fun a b => ⟨add_mem a.1 b.1, by simpa using (a.2.add b.2).congr' (Nr.m.mono fun _ h => (((QEF E).r (Secle h.1)).add a.1 b.1).symm)⟩)
  fun c _ a => ⟨NS.smul_mem c a.1, by simpa using (a.2.const_mul c).congr' (Nr.m.mono fun _ h => (((QEF E).r (Secle h.1)).smul c a.1).symm)⟩
def Orb (g : F1) := H1 g ∧ ∃ Y ∈ Pol 4, ∃ R, RC R ∧ g = fun y => Y y * R ‖y‖
lemma stat_tn {L s E} (P : ∀ f ∈ Sec L s, 0 ≤ QE E f f) {g : Fin 6 → F1} (h : ∀ i, Orb (g i)) : tn g ∈ Stat L s E := by
  choose Y y R r e using fun i => (h i).2
  --> Y : Fin 6 → Space → ℝ;  y : ∀ (i : Fin 6), Y i ∈ Pol 4;  R : Fin 6 → ℝ → ℝ
  --> r : ∀ (i : Fin 6), RC (R i);  e : ∀ (i : Fin 6), g i = fun y => Y i y * R i ‖y‖
  choose ρ r1 r2 using fun i => (r i).ap
  --> ρ : Fin 6 → ℕ → Space → ℝ;  r1 : ∀ (i : Fin 6) (n : ℕ), Rad (ρ i n)
  --> r2 : ∀ (i : Fin 6), ∀ Y ∈ Pol 4, Ap1 (fun n => Y * ρ i n) fun y => Y y * R i ‖y‖
  have a := App.tn (u := fun n i => Y i * ρ i n) (g := g) (fun i => e i ▸ r2 i _ (y i)) fun i => (h i).1
  --> a : App (fun n => tn fun i => Y i * ρ i n) (tn g)
  refine ⟨a.2.1, Metric.tendsto_nhds.2 fun δ d => ?_⟩
  --> δ : ℝ;  d : δ > 0  ⊢ ∀ᶠ (x : Xn 6 → ℝ) in Nr L s E, dist (QE E x (tn g)) 0 < δ
  obtain ⟨n, hn⟩ := ((a.2.2.const_mul ((2 + 2 * (E + 2029) ^ 2) * (E + 2030))).eventually_lt_const (u := (δ/2) ^ 2) (by rw [mul_zero]; positivity)).exists
  --> n : ℕ
  --> hn : (2 + 2 * (E + 2029) ^ 2) * (E + 2030) * q0 ((fun n => tn fun i => Y i * ρ i n) n - tn g) ((fun n => tn fun i => Y i * ρ i n) n - tn g) < (δ / 2) ^ 2
  obtain ⟨v, v1, v2⟩ := decomp2 L s E y (r1 · n)
  --> v : Xn 6 → ℝ;  v1 : v ∈ Sec L s;  v2 : ∀ f ∈ Sec L s, QE E f (tn fun i => Y i * ρ i n) = QE E f v
  have T := sq0 ((Nr.m (L := L) (s := s) (E := E)).mono fun f h => ((QEF E).mono Secle).cs P h.1 v1) (by simpa using Nr.t.mul_const _)
  --> T : Tendsto (fun f => QE E f v) (Nr L s E) (𝓝 0)
  filter_upwards [Nr.m, Metric.tendsto_nhds.1 T _ (half_pos d), Nr.t.eventually_lt_const one_pos] with f m t q
  --> f : Xn 6 → ℝ;  m : f ∈ Sec L s ∧ ip f f = 1;  t : dist (QE E f v) 0 < δ / 2;  q : QE E f f < 1
  --> ⊢ dist (QE E f (tn g)) 0 < δ
  have x := sub_mem (a.1 n) a.2.1; have := q00 _ x
  --> x : (fun n => tn fun i => Y i * ρ i n) n - tn g ∈ NS
  --> this : 0 ≤ q0 ((fun n => tn fun i => Y i * ρ i n) n - tn g) ((fun n => tn fun i => Y i * ρ i n) n - tn g)
  have b := QE_bd E (Secle m.1) x
  --> b : QE E f ((fun n => tn fun i => Y i * ρ i n) n - tn g) ^ 2 ≤ (2 + 2 * (E + 2029) ^ 2) * q0 f f * q0 ((fun n => tn fun i => Y i * ρ i n) n - tn g) ((fun n => tn fun i => Y i * ρ i n) n - tn g)
  grw [show q0 f f ≤ E + 2030 by simp only [q0, QE, m.2] at q ⊢; linarith] at b
  --> b : … ≤ (2 + 2 * (E + 2029) ^ 2) * (E + 2030) * …
  have := abs_lt_of_sq_lt_sq' (b.trans_lt hn) (half_pos d).le
  --> this : -(δ / 2) < QE E f … ∧ QE E f … < δ / 2
  rw [((QEF E).r (Secle m.1)).sub (a.1 n) a.2.1, v2 f m.1] at this
  --> this : -(δ / 2) < QE E f v - QE E f (tn g) ∧ QE E f v - QE E f (tn g) < δ / 2
  rw [dist_zero_right, norm_eq_abs, abs_lt] at t ⊢; /-> t : -(δ / 2) < QE E f v ∧ QE E f v < δ / 2  ⊢ -δ < QE E f (tn g) ∧ QE E f (tn g) < δ -/ constructor <;> linarith
lemma Orb.nice {g : Fin 6 → F1} (h : ∀ i, Orb (g i)) : Nice (tn g) := (stat_tn (L := 0) (s := 0) (fun f a => q00 f (Secle a)) h).1
end
end FileS
section FileU
open MeasureTheory Finset Filter Topology Real
noncomputable section
open Function (update)
def sgn (σ : P6) : ℝ := (Equiv.Perm.sign σ : ℤ)
def wt (σ : P6) : ℝ := if σ 5 = 5 then sgn σ else 0
@[irreducible] def As : F6 →ₗ[ℝ] F6 := ∑ σ, wt σ • act σ 1
lemma As_eq (f) : As f = ∑ σ, wt σ • act σ 1 f := by simp [As]
lemma As_ap (f x) : As f x = ∑ σ : P6, wt σ * f (x ∘ σ) := by rw [As_eq, Finset.sum_apply]; /-> ⊢ ∑ c, (wt c • (act c 1) f) x = ∑ σ, wt σ * f (x ∘ ⇑σ) -/ exact sc fun _ => rfl
lemma As_mem {S : Submodule ℝ F6} {f} (h : ∀ σ, act σ 1 f ∈ S) : As f ∈ S := by rw [As_eq]; /-> ⊢ ∑ σ, wt σ • (act σ 1) f ∈ S -/ exact sum_mem fun σ _ => S.smul_mem _ (h σ)
lemma As_Pa (f) : As f ∈ Pa := fun i j h k x => by
  --> ⊢ As f (x ∘ ⇑(Equiv.swap i j)) = -As f x
  rw [As_ap, As_ap, ← sum_neg_distrib]
  --> ⊢ ∑ σ, wt σ * f ((x ∘ ⇑(Equiv.swap i j)) ∘ ⇑σ) = ∑ x_1, -(wt x_1 * f (x ∘ ⇑x_1))
  refine Fintype.sum_equiv (Equiv.mulLeft (Equiv.swap i j)) _ _ fun σ => ?_
  --> σ : Equiv.Perm (Fin 6)
  --> ⊢ … = -(wt ((Equiv.mulLeft (Equiv.swap i j)) σ) * f (x ∘ ⇑((Equiv.mulLeft (Equiv.swap i j)) σ)))
  have : Equiv.swap i j 5 = 5 := Equiv.swap_apply_of_ne_of_ne (by omega) (by omega)
  simp [wt, sgn, h, Equiv.swap_apply_eq_iff, this, Function.comp_assoc]; /-> ⊢ (if σ 5 = 5 then ↑↑(Equiv.Perm.sign σ) * f (x ∘ ⇑(Equiv.swap i j) ∘ ⇑σ) else 0) = -if σ 5 = 5 then -(↑↑(Equiv.Perm.sign σ) * f (x ∘ ⇑(Equiv.swap i j) ∘ ⇑σ)) else 0 -/ split_ifs <;> simp
lemma As_sw (i j : Fin 6) (h : i ≠ j) (k : Equiv.swap i j 5 = 5) {g u : Fin 6 → F1} (e : ∀ l, u l = g (Equiv.swap i j l)) : As (tn u) = -As (tn g) := by
  rw [show tn u = act (.swap i j) 1 (tn g) by rw [act_tn]; /-> ⊢ tn u = tn fun i_1 y => g ((Equiv.symm (Equiv.swap i j)) i_1) (1 y) -/ exact congrArg _ (funext e)]
  --> ⊢ As ((act (Equiv.swap i j) 1) (tn g)) = -As (tn g)
  ext x; rw [Pi.neg_apply, As_ap, As_ap, ← sum_neg_distrib]
  --> x : Xn 6  ⊢ ∑ σ, wt σ * (act (Equiv.swap i j) 1) (tn g) (x ∘ ⇑σ) = ∑ x_1, -(wt x_1 * tn g (x ∘ ⇑x_1))
  refine Fintype.sum_equiv (Equiv.mulRight (Equiv.swap i j)) _ _ fun σ => ?_
  --> σ : Equiv.Perm (Fin 6)
  --> ⊢ … = -(wt ((Equiv.mulRight (Equiv.swap i j)) σ) * tn g (x ∘ ⇑((Equiv.mulRight (Equiv.swap i j)) σ)))
  simp [wt, sgn, h, k, act_ap, Function.comp_def]; /-> ⊢ (if σ 5 = 5 then ↑↑(Equiv.Perm.sign σ) * tn g fun i_1 => x (σ ((Equiv.swap i j) i_1)) else 0) = -if σ 5 = 5 then -(↑↑(Equiv.Perm.sign σ) * tn g fun x_1 => x (σ ((Equiv.swap i j) x_1))) else 0 -/ split_ifs <;> simp
lemma As_spin {g : Fin 6 → F1} (e : g 4 = g 5) : PureSpin 5 (As (tn g)) := fun j h x => by
  --> ⊢ As (tn g) x = ∑ i with ↑i < 5, As (tn g) (x ∘ ⇑(Equiv.swap i j))
  obtain rfl : j = 5 := by omega
  --> ⊢ As (tn g) x = ∑ i with ↑i < 5, As (tn g) (x ∘ ⇑(Equiv.swap i 5))
  have s (x : Xn 6) : tn g (x ∘ Equiv.swap 4 5) = tn g x := by simp [tn, Fin.prod_univ_six, Equiv.swap_apply_def, e]; /-> ⊢ g 0 (x 0) * g 1 (x 1) * g 2 (x 2) * g 3 (x 3) * g 5 (x 5) * g 5 (x 4) = g 0 (x 0) * g 1 (x 1) * g 2 (x 2) * g 3 (x 3) * g 5 (x 4) * g 5 (x 5) -/ ring
  generalize tn g = f at s
  --> f : Xn 6 → ℝ;  s : ∀ (x : Xn 6), f (x ∘ ⇑(Equiv.swap 4 5)) = f x
  --> ⊢ As f x = ∑ i with ↑i < 5, As f (x ∘ ⇑(Equiv.swap i 5))
  have Z : ∑ σ : P6, sgn σ * f (x ∘ σ) = -∑ σ : P6, sgn σ * f (x ∘ σ) := by
    rw [← sum_neg_distrib]; /-> ⊢ ∑ σ, sgn σ * f (x ∘ ⇑σ) = ∑ x_1, -(sgn x_1 * f (x ∘ ⇑x_1)) -/ exact Fintype.sum_equiv (Equiv.mulRight (Equiv.swap 4 5)) _ _ fun σ => by simp [sgn, ← Function.comp_assoc, s]
  have A (i : Fin 6) : (if i = 5 then 1 else -1) * As f (x ∘ Equiv.swap i 5) = ∑ σ : P6, if σ 5 = i then sgn σ * f (x ∘ σ) else 0 := by
    rw [As_ap, mul_sum]; refine Fintype.sum_equiv (Equiv.mulLeft (Equiv.swap i 5)) _ _ fun σ => ?_
    --> σ : Equiv.Perm (Fin 6)
    --> ⊢ (if i = 5 then 1 else -1) * (wt σ * f ((x ∘ ⇑(Equiv.swap i 5)) ∘ ⇑σ)) = if ((Equiv.mulLeft (Equiv.swap i 5)) σ) 5 = i then sgn ((Equiv.mulLeft (Equiv.swap i 5)) σ) * f (x ∘ ⇑((Equiv.mulLeft (Equiv.swap i 5)) σ)) else 0
    by_cases e : i = 5 <;> by_cases k : σ 5 = 5 <;> simp [wt, sgn, e, k, Equiv.swap_apply_eq_iff, Function.comp_assoc]
  have B := sc (s := univ) A
  --> B : ∑ i, (if i = 5 then 1 else -1) * As f (x ∘ ⇑(Equiv.swap i 5)) = ∑ i, ∑ σ, if σ 5 = i then sgn σ * f (x ∘ ⇑σ) else 0
  rw [sum_comm] at B; simp only [sum_ite_eq, mem_univ, if_true] at B
  --> B : ∑ i, (if i = 5 then 1 else -1) * As f (x ∘ ⇑(Equiv.swap i 5)) = ∑ x_1, sgn x_1 * f (x ∘ ⇑x_1)
  rw [self_eq_neg.1 Z] at B; rw [sum_filter]; simp [Fin.sum_univ_six] at B ⊢; /-> B : -As f (x ∘ ⇑(Equiv.swap 0 5)) + -As f (x ∘ ⇑(Equiv.swap 1 5)) + -As f (x ∘ ⇑(Equiv.swap 2 5)) + -As f (x ∘ ⇑(Equiv.swap 3 5)) + -As f (x ∘ ⇑(Equiv.swap 4 5)) + As f x = 0  ⊢ As f x = As f (x ∘ ⇑(Equiv.swap 0 5)) + As f (x ∘ ⇑(Equiv.swap 1 5)) + As f (x ∘ ⇑(Equiv.swap 2 5)) + As f (x ∘ ⇑(Equiv.swap 3 5)) + As f (x ∘ ⇑(Equiv.swap 4 5)) -/ linarith
lemma As_tu {f} (a : f ∈ Sm) (k) : tu k (As f) = As (tu k f) := by
  ext x; rw [As_eq, As_eq, Finset.sum_apply, LF.sum (S := Sm) (l := fun f => tu k f x) ⟨fun a b => congrFun (tu_add a b k) x, fun c f _ => congrFun (tu_smul k c f) x⟩ _ fun σ _ => Sm.smul_mem _ (Sm.act a _ _)]
  --> x : Xn 6  ⊢ ∑ i, tu k (wt i • (act i 1) f) x = ∑ c, (wt c • (act c 1) (tu k f)) x
  exact sc fun σ => by rw [tu_smul, tu_act σ 1 k k 1 (by simp), one_smul]
lemma tn_sg (R : Space → Space) {g : Fin 6 → F1} (s : Fin 6 → ℝ) (h : ∀ i y, g i (R y) = s i * g i y) : HasSign R (∏ i, s i) (tn g) := fun x => by simp [tn, h, prod_mul_distrib]
lemma As_sg {R s f} (h : HasSign R s f) : HasSign R s (As f) := fun x => by simp only [As_ap, mul_sum, Function.comp_assoc, h _]; /-> ⊢ ∑ x_1, wt x_1 * (s * f (x ∘ ⇑x_1)) = ∑ i, s * (wt i * f (x ∘ ⇑i)) -/ sring
lemma App.as {u f} (a : App u f) : App (fun n => As (u n)) (As f) := by
  simp only [As_eq]; generalize (univ : Finset P6) = s
  --> s : Finset P6
  --> ⊢ App (fun n => ∑ σ ∈ s, wt σ • (_root_.act σ 1) (u n)) (∑ σ ∈ s, wt σ • (_root_.act σ 1) f)
  induction s using Finset.cons_induction with
  --> ⊢ App (fun n => ∑ σ ∈ ∅, wt σ • (_root_.act σ 1) (u n)) (∑ σ ∈ ∅, wt σ • (_root_.act σ 1) f)
  | empty => simpa using a.act 0 1
  --> i : P6;  h✝ : i ∉ s
  --> ih : App (fun n => ∑ σ ∈ s, wt σ • (_root_.act σ 1) (u n)) (∑ σ ∈ s, wt σ • (_root_.act σ 1) f)
  --> ⊢ App (fun n => ∑ σ ∈ cons i s h✝, wt σ • (_root_.act σ 1) (u n)) (∑ σ ∈ cons i s h✝, wt σ • (_root_.act σ 1) f)
  | cons i s _ ih => simpa only [sum_cons] using (a.act _ i).add ih
def xx (k : Fin 3) : F1 := fun y => y k
lemma xxP (k) : xx k ∈ Pol 4 := Pol.mono (d := 1) (by norm_num) (mcg (Pol.lin (ee k) 1) (by simp [ee, xx, EuclideanSpace.inner_single_left]))
lemma oneP : (1 : F1) ∈ Pol 4 := Pol.mono (Nat.zero_le _) (mcg (Pol.lin 0 0) (by simp))
lemma refs {r s t u : F1} (hr : Rad r) (hs : Rad s) (ht : Rad t) (hu : Rad u) : InSec 0 (-1) (As (tn ![xx 2 * r, xx 1 * r, xx 0 * r, s, t, t])) ∧ InSec 1 1 (As (tn ![u, xx 1 * r, xx 0 * r, s, t, t])) := by
  obtain ⟨Φ, e⟩ : ∃ Φ : F1 → F1 → F1 → F6, ∀ a b c, As (tn ![a,b,c,s,t,t]) = Φ a b c := ⟨_, fun _ _ _ => rfl⟩
  have m {a b c} (x : Sc a) (y : Sc b) (z : Sc c) (i) : Sc (![a,b,c,s,t,t] i) := by fin_cases i; /-> ⊢ Sc (![a, b, c, s, t, t] ((fun i => i) ⟨0, ⋯⟩)) -/ exacts [x, y, z, hs.s, ht.s, ht.s]
  have T {a b c} (x : Sc a) (y : Sc b) (z : Sc c) (k) : tu k (Φ a b c) = Φ (t1 k a) b c + Φ a (t1 k b) c + Φ a b (t1 k c) := by
    simp only [← e, ← map_add]; rw [As_tu (tnSm (m x y z)), tu_tn (m x y z)]; congr 1; ext x
    --> x : Xn 6
    --> ⊢ (∑ i, tn (update ![a, b, c, s, t, t] i (t1 k (![a, b, c, s, t, t] i)))) x = (tn ![t1 k a, b, c, s, t, t] + tn ![a, t1 k b, c, s, t, t] + tn ![a, b, t1 k c, s, t, t]) x
    simp [Fin.sum_univ_six, Fin.prod_univ_six, tn, hs.t, ht.t]
  have N (a b c) : Φ (-a) b c = -Φ a b c ∧ Φ a (-b) c = -Φ a b c ∧ Φ a b (-c) = -Φ a b c := by
    simp only [← e, ← map_neg]; /-> ⊢ As (tn ![-a, b, c, s, t, t]) = As (-tn ![a, b, c, s, t, t]) ∧ As (tn ![a, -b, c, s, t, t]) = As (-tn ![a, b, c, s, t, t]) ∧ As (tn ![a, b, -c, s, t, t]) = As (-tn ![a, b, c, s, t, t]) -/ refine ⟨?_, ?_, ?_⟩ <;> (congr 1; ext x; simp [Fin.prod_univ_six, tn])
  have w1 (a b c) : Φ a b c = -Φ b a c := by rw [← e, ← e]; /-> ⊢ As (tn ![a, b, c, s, t, t]) = -As (tn ![b, a, c, s, t, t]) -/ exact As_sw 0 1 (by decide) (by decide) fun l => by fin_cases l <;> rfl
  have w2 (a b c) : Φ a b c = -Φ a c b := by rw [← e, ← e]; /-> ⊢ As (tn ![a, b, c, s, t, t]) = -As (tn ![a, c, b, s, t, t]) -/ exact As_sw 1 2 (by decide) (by decide) fun l => by fin_cases l <;> rfl
  have z1 (a b) := self_eq_neg.1 (w1 a a b); have z2 (a b) := self_eq_neg.1 (w2 a b b)
  --> z1 : ∀ (a b : Space → ℝ), Φ a a b = 0;  z2 : ∀ (a b : Space → ℝ), Φ a b b = 0
  have z3 (a b) : Φ a b a = 0 := by rw [w1, z2, neg_zero]
  have Z (a b) : Φ 0 a b = 0 ∧ Φ a 0 b = 0 ∧ Φ a b 0 = 0 := ⟨self_eq_neg.1 (by simpa only [neg_zero] using (N 0 a b).1), self_eq_neg.1 (by simpa only [neg_zero] using (N a 0 b).2.1), self_eq_neg.1 (by simpa only [neg_zero] using (N a b 0).2.2)⟩
  have P (j) := (hr.mul (xxP j)).1
  --> P : ∀ (j : Fin 3), Sc (xx j * r)
  have tP (k j) : t1 k (xx j * r) = if j = k then -(xx (k+1) * r) else if j = k + 1 then xx k * r else 0 := by
    rw [(hr.mul (xxP j)).2]; ext y
    --> y : Space
    --> ⊢ (t1 k (xx j) * r) y = (if j = k then -(xx (k + 1) * r) else if j = k + 1 then xx k * r else 0) y
    have (l : Fin 3) : D l (xx j) y = _ := (Gr.co j).2 l
    --> this : ∀ (l : Fin 3), D l (xx j) y = (fun k x => if j = k then 1 else 0) l y
    simp only [Pi.mul_apply, t1, this]; /-> ⊢ ((y.ofLp k * if j = k + 1 then 1 else 0) - y.ofLp (k + 1) * if j = k then 1 else 0) * r y = … -/ fin_cases k <;> fin_cases j <;> simp [xx]
  refine ⟨⟨As_mem fun _ => Sm.act (tnSm (m (P _) (P _) (P _))) _ _, As_Pa _, As_spin rfl, ?_, As_sg fun x => ?_⟩, As_mem fun _ => Sm.act (tnSm (m hu.s (P _) (P _))) _ _, As_Pa _, As_spin rfl, ?_, As_sg fun x => ?_⟩
  --> ⊢ Cas … = -(↑0 * (↑0 + 1)) • As (tn ![xx 2 * r, xx 1 * r, xx 0 * r, s, t, t])
  · simp [e, Cas, T (P _) (P _) (P _), tP, N, Z, z1, z2, z3, tu_zero]
  --> x : Fin 6 → Space  ⊢ tn … ((fun r => -r) ∘ x) = -1 * tn ![xx 2 * r, xx 1 * r, xx 0 * r, s, t, t] x
  · simp [tn, Fin.prod_univ_six, xx, hr.n, hs.n, ht.n]
  --> ⊢ Cas (As (tn ![u, xx 1 * r, xx 0 * r, s, t, t])) = -(↑1 * (↑1 + 1)) • As (tn ![u, xx 1 * r, xx 0 * r, s, t, t])
  · simp [e, Cas, T hu.s (P _) (P _), tP, hu.t, N, Z, z1, z2, z3, tu_zero, tu_neg]; /-> ⊢ -Φ u (xx 1 * r) (xx 0 * r) + -Φ u (xx 1 * r) (xx 0 * r) = (-1 + -1) • Φ u (xx 1 * r) (xx 0 * r) -/ module
  --> x : Fin 6 → Space
  --> ⊢ tn ![u, xx 1 * r, xx 0 * r, s, t, t] ((fun r => -r) ∘ x) = 1 * tn ![u, xx 1 * r, xx 0 * r, s, t, t] x
  · simp [tn, Fin.prod_univ_six, xx, hr.n, hs.n, ht.n, hu.n]
def Lim (L : ℕ) (s : ℝ) (f : F6) := ∀ E, (∀ g ∈ Sec L s, 0 ≤ QE E g g) → 0 ≤ QE E f f
lemma refs2 {r s t u} (hr : RC r) (hs : RC s) (ht : RC t) (hu : RC u) {p : ℕ → F1} (h : ∀ i < 125, H1 (p i)) (e0 : p 0 = fun y => t ‖y‖) (e1 : p 1 = fun y => s ‖y‖) (e2 : p 2 = fun y => y 0 * r ‖y‖) (e3 : p 3 = fun y => y 1 * r ‖y‖) (e4 : p 4 = fun y => y 2 * r ‖y‖) (e5 : p 5 = fun y => u ‖y‖) :
    Lim 0 (-1) (As (tn fun i => p (![4,3,2,1,0,0] i))) ∧ Lim 1 1 (As (tn fun i => p (![5,3,2,1,0,0] i))) := by
  obtain ⟨R, r1, r2⟩ := hr.ap; obtain ⟨S, s1, s2⟩ := hs.ap; obtain ⟨T, t1, t2⟩ := ht.ap; obtain ⟨U, u1, u2⟩ := hu.ap
  --> R : ℕ → Space → ℝ;  r1 : ∀ (n : ℕ), Rad (R n)
  --> r2 : ∀ Y ∈ Pol 4, Ap1 (fun n => Y * R n) fun y => Y y * r ‖y‖;  S : ℕ → Space → ℝ
  --> s1 : ∀ (n : ℕ), Rad (S n);  s2 : ∀ Y ∈ Pol 4, Ap1 (fun n => Y * S n) fun y => Y y * s ‖y‖
  --> T : ℕ → Space → ℝ;  t1 : ∀ (n : ℕ), Rad (T n)
  --> t2 : ∀ Y ∈ Pol 4, Ap1 (fun n => Y * T n) fun y => Y y * t ‖y‖;  U : ℕ → Space → ℝ
  --> u1 : ∀ (n : ℕ), Rad (U n);  u2 : ∀ Y ∈ Pol 4, Ap1 (fun n => Y * U n) fun y => Y y * u ‖y‖
  have a0 : Ap1 T (p 0) := by simpa [e0] using t2 1 oneP
  have a1 : Ap1 S (p 1) := by simpa [e1] using s2 1 oneP
  have a5 : Ap1 U (p 5) := by simpa [e5] using u2 1 oneP
  have a2 : Ap1 (fun n => xx 0 * R n) (p 2) := e2 ▸ r2 _ (xxP 0)
  have a3 : Ap1 (fun n => xx 1 * R n) (p 3) := e3 ▸ r2 _ (xxP 1)
  have a4 : Ap1 (fun n => xx 2 * R n) (p 4) := e4 ▸ r2 _ (xxP 2)
  have K (n) := refs (r1 n) (s1 n) (t1 n) (u1 n)
  --> K : ∀ (n : ℕ), InSec 0 (-1) (As (tn ![xx 2 * R n, xx 1 * R n, xx 0 * R n, S n, T n, T n])) ∧ InSec 1 1 (As (tn ![U n, xx 1 * R n, xx 0 * R n, S n, T n, T n]))
  exact ⟨fun E P => ge_of_tendsto' ((App.tn (u := fun n => ![xx 2 * R n, xx 1 * R n, xx 0 * R n, S n, T n, T n]) (fun i => by fin_cases i; exacts [a4, a3, a2, a1, a0, a0]) fun i => h _ (by fin_cases i <;> decide)).as.lim E) fun n => P _ (K n).1,
    fun E P => ge_of_tendsto' ((App.tn (u := fun n => ![U n, xx 1 * R n, xx 0 * R n, S n, T n, T n]) (fun i => by fin_cases i; exacts [a5, a3, a2, a1, a0, a0]) fun i => h _ (by fin_cases i <;> decide)).as.lim E) fun n => P _ (K n).2⟩
def Rf (k : Fin 3) : Iso := mkI (1 - (EuclideanSpace.proj k : Space →L[ℝ] ℝ).smulRight ((2:ℝ) • ee k)) fun y => by simp only [nsq]; /-> ⊢ ((1 - ContinuousLinearMap.smulRight (EuclideanSpace.proj k) (2 • ee k)) y).ofLp 0 ^ 2 + ((1 - ContinuousLinearMap.smulRight (EuclideanSpace.proj k) (2 • ee k)) y).ofLp 1 ^ 2 + ((1 - ContinuousLinearMap.smulRight (EuclideanSpace.proj k) (2 • ee k)) y).ofLp 2 ^ 2 = y.ofLp 0 ^ 2 + y.ofLp 1 ^ 2 + y.ofLp 2 ^ 2 -/ fin_cases k <;> simp [ee] <;> ring
lemma Rf_ap (k y j) : Rf k y j = if j = k then -y j else y j := by
  show (y - y k • (2:ℝ) • ee k) j = _; by_cases e : j = k <;> simp [ee, e]; /-> e : j = k  ⊢ y.ofLp k - y.ofLp k * 2 = -y.ofLp k -/ ring
def Cy : Iso := LinearIsometryEquiv.piLpCongrLeft 2 ℝ ℝ (Equiv.addRight (1 : Fin 3)).symm
lemma Cy_ap (y j) : Cy y j = y (j + 1) := rfl
def Cl (L : ℕ) : Submodule ℝ F6 := NS ⊓ Pa ⊓ ⨅ k : Fin 3, Module.End.eigenspace (act 1 (Rf k)) ((-1) ^ (L / 2 ^ k.1))
lemma Cl_iff {L f} : f ∈ Cl L ↔ Nice f ∧ f ∈ Pa ∧ ∀ k : Fin 3, act 1 (Rf k) f = (-1:ℝ) ^ (L / 2 ^ k.1) • f := by simp only [Cl, Submodule.mem_inf, Submodule.mem_iInf, Module.End.mem_eigenspace_iff, and_assoc]; /-> ⊢ (f ∈ NS ∧ f ∈ Pa ∧ ∀ (i : Fin 3), (act 1 (Rf i)) f = (-1) ^ (L / 2 ^ ↑i) • f) ↔ … -/ rfl
lemma Cln {L f} (h : f ∈ Cl L) : Nice f := h.1.1
lemma Clp {L f} (h : f ∈ Cl L) : f ∈ Pa := h.1.2
lemma Clle {L} : Cl L ≤ NS := fun _ => Cln
def zz : Xn 6 →L[ℝ] ℝ := ∑ i, (EuclideanSpace.proj 2 : Space →L[ℝ] ℝ).comp (.proj i)
lemma zz_ap (x) : zz x = ∑ i, x i 2 := by simp [zz]
lemma boost {E} (l3 : ∀ f ∈ Cl 3, 0 ≤ QE E f f) (l7 : ∀ f ∈ Cl 7, 0 ≤ QE E f f) {f g} (a : f ∈ Cl 3) (b : g ∈ Cl 7) (k : ℝ) : 2 * k * Dip f g ≤ QE (E - 3 * k ^ 2) f f + QE (E - 3 * k ^ 2) g g := by
  let B (k : ℝ) (f g : F6) : F6 := fun x => cos (k * zz x) * f x + sin (k * zz x) * g x
  have A (k : ℝ) {f g} (a : Nice f) (b : Nice g) : Nice (B k f g) ∧ ∀ x, Good x → ∀ v, dv v (B k f g) x = B k (fun x => dv v f x + k * zz v * g x) (fun x => dv v g x - k * zz v * f x) x := by
    have d (x) (h : Good x) : HasFDerivAt (B k f g) _ x := ((zz.hasFDerivAt.const_mul k).cos.mul (a.d x h).hasFDerivAt).add ((zz.hasFDerivAt.const_mul k).sin.mul (b.d x h).hasFDerivAt)
    --> d : ∀ (x : Xn 6), Good x → HasFDerivAt (B k f g) (cos (k * zz x) • fderiv ℝ f x + f x • -sin (k * zz x) • k • zz + (sin (k * zz x) • fderiv ℝ g x + g x • cos (k * zz x) • k • zz)) x
    have e (x) (h : Good x) (v) : dv v (B k f g) x = B k (fun x => dv v f x + k * zz v * g x) (fun x => dv v g x - k * zz v * f x) x := by
      show fderiv ℝ _ x v = _; rw [(d x h).fderiv]; simp [B, dv]; /-> ⊢ cos (k * zz x) * (fderiv ℝ f x) v + -(f x * (sin (k * zz x) * (k * zz v))) + (sin (k * zz x) * (fderiv ℝ g x) v + g x * (cos (k * zz x) * (k * zz v))) = cos (k * zz x) * ((fderiv ℝ f x) v + k * zz v * g x) + sin (k * zz x) * ((fderiv ℝ g x) v - k * zz v * f x) -/ ring
    have c : Measurable fun x => cos (k * zz x) := by fun_prop
    have s : Measurable fun x => sin (k * zz x) := by fun_prop
    exact ⟨⟨((Tame.bd c 1 fun _ => abs_cos_le_one _).dec a.dec).add ((Tame.bd s 1 fun _ => abs_sin_le_one _).dec b.dec), fun x h => (d x h).differentiableAt, fun v => ((sq_bd ((a.sq v).add (b.s.const_mul (k * zz v))) c 1 fun _ => abs_cos_le_one _).add (sq_bd ((b.sq v).sub (a.s.const_mul (k * zz v))) s 1 fun _ => abs_sin_le_one _)).ae_eq (aeGd.mono fun x h => (e x h v).symm)⟩, e⟩
  have P (k) {f g} (a : f ∈ Pa) (b : g ∈ Pa) : B k f g ∈ Pa := fun i j h l x => by
    --> a✝ : f✝ ∈ Cl 3;  b✝ : g✝ ∈ Cl 7;  a : f ∈ Pa;  b : g ∈ Pa;  i j : Fin 6;  h : i ≠ j
    --> l : ↑i < 5 ↔ ↑j < 5;  x : Fin 6 → Space  ⊢ B k f g (x ∘ ⇑(Equiv.swap i j)) = -B k f g x
    simp only [B, a i j h l x, b i j h l x, zz_ap, Function.comp, Equiv.sum_comp (Equiv.swap i j) fun i => x i 2]; /-> ⊢ cos (k * ∑ x_1, (x x_1).ofLp 2) * -f x + sin (k * ∑ x_1, (x x_1).ofLp 2) * -g x = -(cos (k * ∑ x_1, (x x_1).ofLp 2) * f x + sin (k * ∑ x_1, (x x_1).ofLp 2) * g x) -/ ring
  obtain ⟨a1, a2, a3⟩ := Cl_iff.1 a; obtain ⟨b1, b2, b3⟩ := Cl_iff.1 b
  --> a1 : Nice f;  a2 : f ∈ Pa;  a3 : ∀ (k : Fin 3), (act 1 (Rf k)) f = (-1) ^ (3 / 2 ^ ↑k) • f
  --> b1 : Nice g;  b2 : g ∈ Pa;  b3 : ∀ (k : Fin 3), (act 1 (Rf k)) g = (-1) ^ (7 / 2 ^ ↑k) • g
  obtain ⟨F, Fd⟩ := A k a1 b1; obtain ⟨G, G1⟩ := A (-k) b1 a1
  --> F : Nice (B k f g)
  --> Fd : ∀ (x : Xn 6), Good x → ∀ (v : Xn 6), dv v (B k f g) x = B k (fun x => dv v f x + k * zz v * g x) (fun x => dv v g x - k * zz v * f x) x
  --> G : Nice (B (-k) g f)
  --> G1 : ∀ (x : Xn 6), Good x → ∀ (v : Xn 6), dv v (B (-k) g f) x = B (-k) (fun x => dv v g x + -k * zz v * f x) (fun x => dv v f x - -k * zz v * g x) x
  have R (j x) : act 1 (Rf j) (B k f g) x = cos (k * zz fun i => Rf j (x i)) * act 1 (Rf j) f x + sin (k * zz fun i => Rf j (x i)) * act 1 (Rf j) g x ∧ act 1 (Rf j) (B (-k) g f) x = cos (-k * zz fun i => Rf j (x i)) * act 1 (Rf j) g x + sin (-k * zz fun i => Rf j (x i)) * act 1 (Rf j) f x := ⟨rfl, rfl⟩
  have u := l3 _ (Cl_iff.2 ⟨F, P _ a2 b2, fun j => funext fun x => by rw [(R j x).1, a3, b3]; /-> j : Fin 3;  x : Xn 6  ⊢ cos (k * zz fun i => (Rf j) (x i)) * ((-1) ^ (3 / 2 ^ ↑j) • f) x + sin (k * zz fun i => (Rf j) (x i)) * ((-1) ^ (7 / 2 ^ ↑j) • g) x = ((-1) ^ (3 / 2 ^ ↑j) • B k f g) x -/ fin_cases j <;> simp [B, zz_ap, Rf_ap] <;> ring⟩)
  --> u : 0 ≤ QE E (B k f g) (B k f g)
  have v := l7 _ (Cl_iff.2 ⟨G, P _ b2 a2, fun j => funext fun x => by rw [(R j x).2, a3, b3]; /-> j : Fin 3;  x : Xn 6  ⊢ cos (-k * zz fun i => (Rf j) (x i)) * ((-1) ^ (7 / 2 ^ ↑j) • g) x + sin (-k * zz fun i => (Rf j) (x i)) * ((-1) ^ (3 / 2 ^ ↑j) • f) x = ((-1) ^ (7 / 2 ^ ↑j) • B (-k) g f) x -/ fin_cases j <;> simp [B, zz_ap, Rf_ap] <;> ring⟩)
  --> v : 0 ≤ QE E (B (-k) g f) (B (-k) g f)
  have I (E) {f} (a : Nice f) : HI _ (QE E f f) := (QQI a a).sub ((HI.ip a.s a.s).mul E)
  --> I : ∀ (E : ℝ) {f : Xn 6 → ℝ}, Nice f → HI (fun x => 1 / 2 * ∑ i, ∑ k, dv (ev i k) f x * dv (ev i k) f x + Pot x * (f x * f x) - E * (f x * f x)) (QE E f f)
  have J {f g} (a : Nice f) (b : Nice g) : HI _ (Dip f g) := HI.ip a.s (b.sq _)
  --> J : ∀ {f g : Xn 6 → ℝ}, Nice f → Nice g → HI (fun x => f x * dv (ez 2) g x) (Dip f g)
  have := ((I E F).add (I E G)).eq (((I (E - 3 * k ^ 2) a1).add (I (E - 3 * k ^ 2) b1)).add (((J b1 a1).sub (J a1 b1)).mul k)) (aeGd.mono fun x h => by
    --> x : Xn 6;  h : Good x  ⊢ (long)
    have z (i l) : zz (ev i l) = if 2 = l then 1 else 0 := by rw [zz_ap, sum_eq_single i (fun j _ e => by simp [ev, e]) (by simp)]; /-> ⊢ (ev i l i).ofLp 2 = if 2 = l then 1 else 0 -/ simp [ev, ee]
    simp only [Fd x h, G1 x h, z, dv_ez]; simp only [B, neg_mul, cos_neg, sin_neg, Fin.sum_univ_six, Fin.sum_univ_three, Fin.reduceEq, if_true, if_false]
    ring_nf; simp only [sin_sq]; ring)
  --> this : QE E (B k f g) (B k f g) + QE E (B (-k) g f) (B (-k) g f) = QE (E - 3 * k ^ 2) f f + QE (E - 3 * k ^ 2) g g + k * (Dip g f - Dip f g)
  rw [Dip_anti b1 a1] at this; /-> this : … = … + k * (-Dip f g - Dip f g) -/ linarith
lemma InSec.act {L s f} (a : InSec L s f) (R : Iso) (h : Cas (act 1 R f) = act 1 R (Cas f)) : InSec L s (act 1 R f) :=
  ⟨Sm.act a.sm _ _, fun i j h k x => a.pa i j h k fun i => R (x i), fun j h x => a.sp j h fun i => R (x i), by rw [h, a.ca, map_smul], fun x => by simpa [act_ap, Function.comp_def] using a.sg fun i => R (x i)⟩
lemma InSec.rf {L s f} (a : InSec L s f) (j) : InSec L s (_root_.act 1 (Rf j) f) := a.act _ (by
  --> ⊢ Cas ((_root_.act 1 (Rf j)) f) = (_root_.act 1 (Rf j)) (Cas f)
  have (k : Fin 3) := tu_act 1 (Rf j) k k (if j = k + 2 then 1 else -1) fun y => by ext l; /-> k : Fin 3;  y : Space;  l : Fin 3  ⊢ ((Rf j) ((JL k) y)).ofLp l = ((if j = k + 2 then 1 else -1) • (JL k) ((Rf j) y)).ofLp l -/ fin_cases j <;> fin_cases k <;> fin_cases l <;> simp [Rf_ap, JL_ap, ee]
  --> this : ∀ (k : Fin 3) (f : Xn 6 → ℝ), tu k ((_root_.act 1 (Rf j)) f) = (if j = k + 2 then 1 else -1) • (_root_.act 1 (Rf j)) (tu k f)
  simp only [Cas, this, tu_smul]; /-> ⊢ (if j = 0 + 2 then 1 else -1) • (if j = 0 + 2 then 1 else -1) • (_root_.act 1 (Rf j)) (tu 0 (tu 0 f)) + (if j = 1 + 2 then 1 else -1) • (if j = 1 + 2 then 1 else -1) • (_root_.act 1 (Rf j)) (tu 1 (tu 1 f)) + (if j = 2 + 2 then 1 else -1) • (if j = 2 + 2 then 1 else -1) • (_root_.act 1 (Rf j)) (tu 2 (tu 2 f)) = (_root_.act 1 (Rf j)) (tu 0 (tu 0 f) + tu 1 (tu 1 f) + tu 2 (tu 2 f)) -/ fin_cases j <;> simp)
lemma InSec.cy {L s f} (a : InSec L s f) : InSec L s (_root_.act 1 Cy f) := a.act _ (by
  --> ⊢ Cas ((_root_.act 1 Cy) f) = (_root_.act 1 Cy) (Cas f)
  have (k : Fin 3) := tu_act 1 Cy k (k+2) 1 fun y => by ext l; /-> k : Fin 3;  y : Space;  l : Fin 3  ⊢ (Cy ((JL k) y)).ofLp l = (1 • (JL (k + 2)) (Cy y)).ofLp l -/ fin_cases k <;> fin_cases l <;> simp [Cy_ap, JL_ap, ee]
  --> this : ∀ (k : Fin 3) (f : Xn 6 → ℝ), tu k ((_root_.act 1 Cy) f) = 1 • (_root_.act 1 Cy) (tu (k + 2) f)
  simp [Cas, this]; /-> ⊢ (_root_.act 1 Cy) (tu 2 (tu 2 f)) + (_root_.act 1 Cy) (tu 0 (tu 0 f)) + (_root_.act 1 Cy) (tu 1 (tu 1 f)) = (_root_.act 1 Cy) (tu 0 (tu 0 f)) + (_root_.act 1 Cy) (tu 1 (tu 1 f)) + (_root_.act 1 Cy) (tu 2 (tu 2 f)) -/ abel)
lemma InSec.cl7 {f} (a : InSec 0 (-1) f) : f ∈ Cl 7 := by
  have t (k) := Sm.tu a.sm k; have t2 (k) := Smle (Sm.tu (t k) k)
  --> t : ∀ (k : Fin 3), tu k f ∈ Sm;  t2 : ∀ (k : Fin 3), tu k (tu k f) ∈ NS
  have e (k) : ip (tu k (tu k f)) f = -ip (tu k f) (tu k f) := by have u := QE_tu (t k) a.sm 0 k; have v := QE_tu (t k) a.sm 1 k; unfold QE at u v; /-> u : QQ (tu k (tu k f)) f - 0 * ip (tu k (tu k f)) f = -(QQ (tu k f) (tu k f) - 0 * ip (tu k f) (tu k f));  v : QQ (tu k (tu k f)) f - 1 * ip (tu k (tu k f)) f = -(QQ (tu k f) (tu k f) - 1 * ip (tu k f) (tu k f)) -/ linarith
  have z : ∑ k, ip (tu k f) (tu k f) = 0 := by
    have F := ipN.l (Smle a.sm)
    --> F : LF NS fun f_1 => ip f_1 f
    have := congrArg (ip · f) a.ca
    --> this : ip (Cas f) f = ip (-(↑0 * (↑0 + 1)) • f) f
    rw [Cas, F.add (add_mem (t2 _) (t2 _)) (t2 _), F.add (t2 _) (t2 _), F.smul _ (Smle a.sm), e, e, e] at this
    --> this : -ip (tu 0 f) (tu 0 f) + -ip (tu 1 f) (tu 1 f) + -ip (tu 2 f) (tu 2 f) = -(↑0 * (↑0 + 1)) * ip f f
    simp at this; rw [Fin.sum_univ_three]; /-> this : -ip (tu 0 f) (tu 0 f) + -ip (tu 1 f) (tu 1 f) + -ip (tu 2 f) (tu 2 f) = 0  ⊢ ip (tu 0 f) (tu 0 f) + ip (tu 1 f) (tu 1 f) + ip (tu 2 f) (tu 2 f) = 0 -/ linarith
  have Z (k) := Sm.zero (t k) ((sum_eq_zero_iff_of_nonneg fun _ _ => ip0 _).1 z k (mem_univ _))
  --> Z : ∀ (k : Fin 3), tu k f = 0
  refine Cl_iff.2 ⟨Smn a.sm, a.pa, fun k => funext fun x => ?_⟩
  --> k : Fin 3;  x : Xn 6  ⊢ (_root_.act 1 (Rf k)) f x = ((-1) ^ (7 / 2 ^ ↑k) • f) x
  have c := is_const_of_deriv_eq_zero (fun t => (flow a.sm (k+1) x t).differentiableAt) (fun t => by rw [(flow a.sm _ x t).deriv, Z]; rfl) π 0
  --> c : f ((Am 1 (Rt (k + 1) π)) x) = f ((Am 1 (Rt (k + 1) 0)) x)
  rw [Rt0] at c
  --> c : f ((Am 1 (Rt (k + 1) π)) x) = f x
  rw [show (-1:ℝ) ^ (7 / 2 ^ k.1) = -1 by fin_cases k <;> norm_num, Pi.smul_apply, smul_eq_mul, ← c, ← a.sg, act_ap]
  --> ⊢ (f fun i => (Rf k) (x (1 i))) = f ((fun r => -r) ∘ (Am 1 (Rt (k + 1) π)) x)
  congr 1; ext i j; /-> i : Fin 6;  j : Fin 3  ⊢ ((Rf k) (x (1 i))).ofLp j = (((fun r => -r) ∘ (Am 1 (Rt (k + 1) π)) x) i).ofLp j -/ fin_cases k <;> fin_cases j <;> simp [Rf_ap, Am_ap, Rt_ap, JL_ap, ee] <;> ring
def pj (k : Fin 3) (t : ℝ) (f : F6) : F6 := (1/2:ℝ) • (f + t • act 1 (Rf k) f)
def rr (k : Fin 3) (f : F6) := ip f (act 1 (Rf k) f)
lemma RfRf (k f) : act 1 (Rf k) (act 1 (Rf k) f) = f := by ext x; simp only [act_ap]; congr 1; ext i j; /-> x : Xn 6;  i : Fin 6;  j : Fin 3  ⊢ ((Rf k) ((Rf k) (x (1 (1 i))))).ofLp j = (x i).ofLp j -/ by_cases e : j = k <;> simp [Rf_ap, e]
lemma RfC (k l f) : act 1 (Rf k) (act 1 (Rf l) f) = act 1 (Rf l) (act 1 (Rf k) f) := by ext x; simp only [act_ap]; congr 1; ext i j; simp only [Rf_ap]; /-> x : Xn 6;  i : Fin 6;  j : Fin 3  ⊢ (if j = l then -if j = k then -(x (1 (1 i))).ofLp j else (x (1 (1 i))).ofLp j else if j = k then -(x (1 (1 i))).ofLp j else (x (1 (1 i))).ofLp j) = if j = k then -if j = l then -(x (1 (1 i))).ofLp j else (x (1 (1 i))).ofLp j else if j = l then -(x (1 (1 i))).ofLp j else (x (1 (1 i))).ofLp j -/ split_ifs <;> rfl
lemma pj_s {L s E f} (P : ∀ f ∈ Sec L s, 0 ≤ QE E f f) (a : f ∈ Sec L s) (k) {t : ℝ} (h : t ^ 2 = 1) : pj k t f ∈ Sec L s ∧ QE E (pj k t f) (pj k t f) ≤ QE E f f ∧ act 1 (Rf k) (pj k t f) = t • pj k t f := by
  have b : _ ∈ Sec L s := InSec.rf a k
  --> b : (act 1 (Rf k)) f ∈ Sec L s
  have c (t : ℝ) := add_mem a (Submodule.smul_mem _ t b)
  --> c : ∀ (t : ℝ), f + t • (act 1 (Rf k)) f ∈ Sec L s
  have Q := (QEF E).mono (Secle (L := L) (s := s))
  --> Q : SF (Sec L s) (QE E)
  refine ⟨Submodule.smul_mem _ _ (c t), ?_, by simp only [pj, map_smul, map_add, RfRf]; /-> ⊢ (1 / 2) • ((act 1 (Rf k)) f + t • f) = t • (1 / 2) • (f + t • (act 1 (Rf k)) f) -/ match_scalars <;> linarith⟩
  --> ⊢ QE E (pj k t f) (pj k t f) ≤ QE E f f
  have := P _ (c (-t))
  --> this : 0 ≤ QE E (f + -t • (act 1 (Rf k)) f) (f + -t • (act 1 (Rf k)) f)
  simp only [pj, Q.smul (c t) (c t), Q.line a b, QE_act (Secle a) (Secle a), neg_sq, h] at this ⊢; /-> this : 0 ≤ QE E f f + 2 * -t * QE E f ((act 1 (Rf k)) f) + 1 * QE E f f  ⊢ 1 / 2 * (1 / 2) * (QE E f f + 2 * t * QE E f ((act 1 (Rf k)) f) + 1 * QE E f f) ≤ QE E f f -/ linarith
lemma pj_ip {f g : F6} (a : Nice f) (b : Sq g) (k) (t : ℝ) : ip (pj k t f) g = (ip f g + t * ip f (act 1 (Rf k) g)) / 2 := by
  have c := (a.act 1 (Rf k)).s; have F := ipF.l b
  --> c : Sq ((act 1 (Rf k)) f);  F : LF SqS fun f => ip f g
  rw [pj, F.smul _ (SqS.add_mem a.s (SqS.smul_mem _ c)), F.add a.s (SqS.smul_mem _ c), F.smul _ c, ← ip_act 1 (Rf k) (act _ _ f), RfRf]; /-> ⊢ 1 / 2 * (ip f g + t * ip f ((act 1 (Rf k)) g)) = (ip f g + t * ip f ((act 1 (Rf k)) g)) / 2 -/ ring
lemma comp {E f} (P : ∀ f ∈ Sec 1 1, 0 ≤ QE E f f) (a : f ∈ Sec 1 1) (L : ℕ) (t : ℝ) (h : L = 3 ∧ t = -1 ∨ L = 0 ∧ t = 1) : ∃ u ∈ Sec 1 1, u ∈ Cl L ∧ QE E u u ≤ QE E f f ∧ ip u u = (ip f f + t * rr 0 f + t * rr 1 f + rr 2 f) / 4 ∧ ∀ g, Sq g → act 1 (Rf 0) g = t • g → act 1 (Rf 1) g = t • g → ip u g = ip f g := by
  have t2 : t ^ 2 = 1 := by rcases h with ⟨_, rfl⟩ | ⟨_, rfl⟩ <;> simp
  obtain ⟨b, b1, b2⟩ := pj_s P a 0 t2; obtain ⟨c, c1, c2⟩ := pj_s P b 1 t2
  --> b : pj 0 t f ∈ Sec 1 1;  b1 : QE E (pj 0 t f) (pj 0 t f) ≤ QE E f f
  --> b2 : (act 1 (Rf 0)) (pj 0 t f) = t • pj 0 t f;  c : pj 1 t (pj 0 t f) ∈ Sec 1 1
  --> c1 : QE E (pj 1 t (pj 0 t f)) (pj 1 t (pj 0 t f)) ≤ QE E (pj 0 t f) (pj 0 t f)
  --> c2 : (act 1 (Rf 1)) (pj 1 t (pj 0 t f)) = t • pj 1 t (pj 0 t f)
  have c3 : act 1 (Rf 0) (pj 1 t (pj 0 t f)) = t • pj 1 t (pj 0 t f) := by rw [pj]; simp only [map_smul, map_add, RfC 0 1, b2]; /-> ⊢ (1 / 2) • (t • pj 0 t f + t • t • (act 1 (Rf 1)) (pj 0 t f)) = t • (1 / 2) • (pj 0 t f + t • (act 1 (Rf 1)) (pj 0 t f)) -/ module
  have R {f} (a : InSec 1 1 f) : act 1 (Rf 2) f = act 1 (Rf 0) (act 1 (Rf 1) f) := by
    ext x; simp only [act_ap]; rw [← one_mul (f _), ← a.sg]; congr 1; ext i j; /-> x : Xn 6;  i : Fin 6;  j : Fin 3  ⊢ (((fun r => -r) ∘ fun i => (Rf 2) (x (1 i))) i).ofLp j = ((Rf 1) ((Rf 0) (x (1 (1 i))))).ofLp j -/ fin_cases j <;> simp [Rf_ap]
  have n : Nice f := Secle a
  have K (g) (s : Sq g) (u : act 1 (Rf 0) g = t • g) (v : act 1 (Rf 1) g = t • g) : ip (pj 1 t (pj 0 t f)) g = ip f g := by
    rw [pj_ip (Secle b) s, v, (ipF.r (NSle (Secle b))).smul _ s, pj_ip n s, u, (ipF.r n.s).smul _ s]; /-> ⊢ ((ip f g + t * (t * ip f g)) / 2 + t * (t * ((ip f g + t * (t * ip f g)) / 2))) / 2 = ip f g -/ linear_combination (t ^ 2 + 3) / 4 * ip f g * t2
  refine ⟨_, c, Cl_iff.2 ⟨Secle c, InSec.pa c, ?_⟩, c1.trans b1, ?_, K⟩
  --> ⊢ ∀ (k : Fin 3), (act 1 (Rf k)) (pj 1 t (pj 0 t f)) = (-1) ^ (L / 2 ^ ↑k) • pj 1 t (pj 0 t f)
  · intro k; /-> k : Fin 3 -/ fin_cases k <;> simp [R c, c2, c3] <;> rcases h with ⟨rfl, rfl⟩ | ⟨rfl, rfl⟩ <;> norm_num
  --> ⊢ ip (pj 1 t (pj 0 t f)) (pj 1 t (pj 0 t f)) = (ip f f + t * rr 0 f + t * rr 1 f + rr 2 f) / 4
  · rw [K _ (NSle (Secle c)) c3 c2, ipc, pj_ip (Secle b) n.s, pj_ip n n.s, pj_ip n (n.act _ _).s, ← R a]; unfold rr; /-> ⊢ ((ip f f + t * ip f ((act 1 (Rf 0)) f)) / 2 + t * ((ip f ((act 1 (Rf 1)) f) + t * ip f ((act 1 (Rf 2)) f)) / 2)) / 2 = (ip f f + t * ip f ((act 1 (Rf 0)) f) + t * ip f ((act 1 (Rf 1)) f) + ip f ((act 1 (Rf 2)) f)) / 4 -/ linear_combination ip f (act 1 (Rf 2) f) / 4 * t2
lemma normz {f} (a : f ∈ NS) (h : 0 < ip f f) : ∃ c : ℝ, c * c * ip f f = 1 ∧ ip (c • f) (c • f) = 1 := by
  simp only [ipN.smul a a, and_self]; /-> ⊢ ∃ c, c * c * ip f f = 1 -/ exact ⟨√(ip f f)⁻¹, by rw [mul_self_sqrt (by positivity), inv_mul_cancel₀ h.ne']⟩
def PP (L : ℕ) (s : ℝ) : Particles 6 := (molecule 6 5 nuclei).restrict fun ψ => PureSpin 5 ψ ∧ HasOrbitalMomentum L ψ ∧ HasSign (fun r => -r) s ψ
lemma st_iff {L s f} : (PP L s).IsState f ↔ f ∈ Sec L s ∧ ip f f = 1 := by
  have : HasOrbitalMomentum L f ↔ Cas f = -((L:ℝ) * (L+1)) • f := by rw [funext_iff]; simp only [Cas, ← tu_eq]; /-> ⊢ HasOrbitalMomentum L f ↔ ∀ (x : Xn 6), (turn 0 (0 + 1) (turn 0 (0 + 1) f) + turn 1 (1 + 1) (turn 1 (1 + 1) f) + turn 2 (2 + 1) (turn 2 (2 + 1) f)) x = (-(↑L * (↑L + 1)) • f) x -/ rfl
  simp only [Particles.IsState, sq]
  --> ⊢ ContDiff ℝ (↑⊤) f ∧ HasCompactSupport f ∧ (PP L s).Allowed f ∧ ∫ (x : Fin 6 → Space), f x * f x = 1 ↔ f ∈ Sec L s ∧ ip f f = 1
  exact ⟨fun ⟨a, b, ⟨c, d, e, g⟩, h⟩ => ⟨⟨⟨a, b⟩, c, d, this.1 e, g⟩, h⟩, fun ⟨⟨⟨a, b⟩, c, d, e, g⟩, h⟩ => ⟨a, b, ⟨c, d, this.2 e, g⟩, h⟩⟩
lemma en_eq {L s f} (a : f ∈ Sec L s) : (PP L s).energy f = QQ f f := ((QQI (Secle a) (Secle a)).cg fun x => by
  --> ⊢ 1 / 2 * ∑ i, ∑ k, dv (ev i k) f x * dv (ev i k) f x + Pot x * (f x * f x) = kinetic (PP L s).mass f x + (PP L s).potential x * f x ^ 2
  have : (!₂[0, 0, 0] : Space) = 0 := by ext i; /-> i : Fin 3  ⊢ !₂[0, 0, 0].ofLp i = WithLp.ofLp 0 i -/ fin_cases i <;> rfl
  congr 1
  --> ⊢ 1 / 2 * ∑ i, ∑ k, dv (ev i k) f x * dv (ev i k) f x = kinetic (PP L s).mass f x
  · simp only [kinetic, mul_sum, PP, Particles.restrict, molecule, dv, ev, ee]; /-> ⊢ ∑ x_1, ∑ i, 1 / 2 * ((fderiv ℝ f x) (Pi.single x_1 (EuclideanSpace.single i 1)) * (fderiv ℝ f x) (Pi.single x_1 (EuclideanSpace.single i 1))) = ∑ i, ∑ k, (fderiv ℝ f x) (Pi.single i (EuclideanSpace.single k 1)) ^ 2 / (2 * 1) -/ sring
  --> ⊢ Pot x * (f x * f x) = (PP L s).potential x * f x ^ 2
  · simp [PP, Particles.restrict, molecule, coulomb, nuclei, nuclearRepulsion, this, Pot, sq, div_eq_mul_inv]).e
def Eg (L : ℕ) (s : ℝ) := (PP L s).groundEnergy
lemma pos_of {L s E} (h : ∀ f, (PP L s).IsState f → E ≤ (PP L s).energy f) : ∀ f ∈ Sec L s, 0 ≤ QE E f f := fun f a => by
  --> ⊢ 0 ≤ QE E f f
  rcases (ip0 f).eq_or_lt with z | z
  --> z : 0 = ip f f
  · rw [Sm.zero (InSec.sm a) z.symm, ((QEF E).r (zero_mem _)).zero]
  --> z : 0 < ip f f
  obtain ⟨c, c1, c2⟩ := normz (Secle a) z
  --> c : ℝ;  c1 : c * c * ip f f = 1;  c2 : ip (c • f) (c • f) = 1
  have m := Submodule.smul_mem _ c a
  --> m : c • f ∈ Sec L s
  have := h _ (st_iff.2 ⟨m, c2⟩)
  --> this : E ≤ (PP L s).energy (c • f)
  rw [en_eq m, QF.smul (Secle a) (Secle a)] at this
  --> this : E ≤ c * c * QQ f f
  unfold QE; /-> ⊢ 0 ≤ QQ f f - E * ip f f -/ linarith [mul_le_mul_of_nonneg_right this z.le, congrArg (· * QQ f f) c1]
lemma GEp (L s) : ∀ f ∈ Sec L s, 0 ≤ QE (Eg L s) f f := pos_of fun f h => csInf_le ⟨-2029, by
  --> ⊢ -2029 ∈ lowerBounds ((PP L s).energy '' {ψ | (PP L s).IsState ψ})
  rintro _ ⟨g, k, rfl⟩; obtain ⟨a, b⟩ := st_iff.1 k
  --> g : (Fin 6 → Space) → ℝ;  k : g ∈ {ψ | (PP L s).IsState ψ};  a : g ∈ Sec L s;  b : ip g g = 1
  --> ⊢ -2029 ≤ (PP L s).energy g
  have := q00 g (Secle a); rw [q0, QE, b] at this; rw [en_eq a]; linarith⟩ ⟨f, h, rfl⟩
lemma Lim.use {L s f c} (h : Lim L s f) (k : QE c f f < 0) : Eg L s ≤ c ∧ ∀ ε > 0, ∃ g, (PP L s).IsState g ∧ (PP L s).energy g ≤ Eg L s + ε := by
  refine ⟨by have := h _ (GEp L s); unfold QE at *; by_contra! n; nlinarith [ip0 f], fun ε e => ?_⟩
  --> ε : ℝ;  e : ε > 0
  obtain ⟨g, a⟩ : ∃ g, (PP L s).IsState g := by by_contra! n; /-> n : ∀ (g : (Fin 6 → Space) → ℝ), ¬(PP L s).IsState g  ⊢ False -/ exact k.not_ge (h _ (pos_of fun f a => (n f a).elim))
  obtain ⟨_, ⟨g, a, rfl⟩, b⟩ := lt_sInf_add_pos (s := (PP L s).energy '' {ψ | (PP L s).IsState ψ}) ⟨_, g, a, rfl⟩ e
  --> a✝ : (PP L s).IsState g✝;  a : g ∈ {ψ | (PP L s).IsState ψ}
  --> b : (PP L s).energy g < sInf ((PP L s).energy '' {ψ | (PP L s).IsState ψ}) + ε
  exact ⟨g, a, b.le⟩
def Near (L : ℕ) (s ε : ℝ) (f : F6) := InSec L s f ∧ ip f f = 1 ∧ QE (Eg L s) f f ≤ ε
lemma Near.of {L s} {P : F6 → Prop} (h : ∀ᶠ f in Nr L s (Eg L s), P f) : ∀ᶠ ε in 𝓝[>] 0, ∀ f, Near L s ε f → P f := by
  rw [Nr, eventually_inf_principal, eventually_comap, Metric.eventually_nhds_iff] at h
  --> h : ∃ ε > 0, ∀ ⦃y : ℝ⦄, dist y 0 < ε → ∀ (a : Xn 6 → ℝ), QE (Eg L s) a a = y → a ∈ {f | f ∈ Sec L s ∧ ip f f = 1} → P a
  obtain ⟨d, d0, h⟩ := h
  --> d : ℝ;  d0 : d > 0
  --> h : ∀ ⦃y : ℝ⦄, dist y 0 < d → ∀ (a : Xn 6 → ℝ), QE (Eg L s) a a = y → a ∈ {f | f ∈ Sec L s ∧ ip f f = 1} → P a
  filter_upwards [Ioo_mem_nhdsGT d0] with ε e f n
  --> ε : ℝ;  e : ε ∈ Set.Ioo 0 d;  f : Xn 6 → ℝ;  n : Near L s ε f
  exact h (by rw [dist_zero_right, norm_of_nonneg (GEp L s f n.1)]; exact n.2.2.trans_lt e.2) f rfl ⟨n.1, n.2.1⟩
lemma Near.cy {L s ε f} (h : Near L s ε f) : Near L s ε (act 1 Cy f) := ⟨h.1.cy, by rw [ip_act, h.2.1], by rw [QE_act (Smn h.1.sm) (Smn h.1.sm)]; /-> ⊢ QE (Eg L s) f f ≤ ε -/ exact h.2.2⟩
lemma finish {lo hi ε : ℝ} {r1 r2} (l1 : Lim 0 (-1) r1) (k1 : QE (-930) r1 r1 < 0) (l2 : Lim 1 1 r2) (k2 : QE (-896) r2 r2 < 0) (e0 : 0 < ε) (e1 : ε < 1) (lo0 : 0 ≤ lo) (lo1 : lo ≤ 9) (hi0 : 0 ≤ hi)
    (l3 : ∀ f ∈ Cl 3, 0 ≤ QE (-932) f f) (l7 : ∀ f ∈ Cl 7, 0 ≤ QE (-932) f f) (l0 : ∀ f ∈ Cl 0, 0 ≤ QE (-895.5) f f)
    (H : ∀ ψ φ, Near 0 (-1) ε ψ → Near 1 1 ε φ → φ ∈ Cl 3 → lo ≤ Dip φ ψ ^ 2 ∧ Dip φ ψ ^ 2 ≤ hi) : lo - 1e-7 ≤ quantity ∧ quantity ≤ hi + 1e-7 := by
  obtain ⟨g1, x1⟩ := l1.use k1; obtain ⟨g2, x2⟩ := l2.use k2
  --> g1 : Eg 0 (-1) ≤ -930
  --> x1 : ∀ ε > 0, ∃ g, (PP 0 (-1)).IsState g ∧ (PP 0 (-1)).energy g ≤ Eg 0 (-1) + ε;  g2 : Eg 1 1 ≤ -896
  --> x2 : ∀ ε > 0, ∃ g, (PP 1 1).IsState g ∧ (PP 1 1).energy g ≤ Eg 1 1 + ε
  have A {ψ φ} (a : Near 0 (-1) (ε * 1e-12) ψ) (b : Near 1 1 (ε * 1e-12) φ) : lo * ((1 - rr 0 φ - rr 1 φ + rr 2 φ) / 4) - 1e-8 ≤ Dip φ ψ ^ 2 ∧ Dip φ ψ ^ 2 ≤ hi * ((1 - rr 0 φ - rr 1 φ + rr 2 φ) / 4) + 1e-8 := by
    obtain ⟨u, u1, u2, u3, u4, u5⟩ := comp (GEp 1 1) b.1 3 (-1) (by simp)
    --> u : Xn 6 → ℝ;  u1 : u ∈ Sec 1 1;  u2 : u ∈ Cl 3;  u3 : QE (Eg 1 1) u u ≤ QE (Eg 1 1) φ φ
    --> u4 : ip u u = (ip φ φ + -1 * rr 0 φ + -1 * rr 1 φ + rr 2 φ) / 4
    --> u5 : ∀ (g : Xn 6 → ℝ), Sq g → (act 1 (Rf 0)) g = -1 • g → (act 1 (Rf 1)) g = -1 • g → ip u g = ip φ g
    replace u3 := u3.trans b.2.2
    --> u3 : QE (Eg 1 1) u u ≤ ε * 1e-12
    have c := a.1.cl7; have n := Cln c; have m := Cln u2
    --> c : ψ ∈ Cl 7;  n : Nice ψ;  m : Nice u
    have R (k : Fin 3) (h : 2 ≠ k) : act 1 (Rf k) (dv (ez 2) ψ) = (-1:ℝ) ^ (7 / 2 ^ k.1) • dv (ez 2) ψ := by
      rw [← dv_smul, ← (Cl_iff.1 c).2.2, dv_act]; congr 2; ext i j; /-> i : Fin 6;  j : Fin 3  ⊢ (ez 2 i).ofLp j = ((Am 1 (Rf k)) (ez 2) i).ofLp j -/ by_cases e : j = k <;> simp [Am_ap, Rf_ap, ez, ee, e, h.symm]
    rw [show Dip φ ψ = Dip u ψ from (u5 _ (n.sq _) (by rw [R 0 (by decide)]; norm_num) (by rw [R 1 (by decide)]; norm_num)).symm, show (1 - rr 0 φ - rr 1 φ + rr 2 φ) / 4 = ip u u by rw [u4, b.2.1]; /-> ⊢ (1 - rr 0 φ - rr 1 φ + rr 2 φ) / 4 = (1 + -1 * rr 0 φ + -1 * rr 1 φ + rr 2 φ) / 4 -/ ring]
    --> ⊢ lo * ip u u - 1e-8 ≤ Dip u ψ ^ 2 ∧ Dip u ψ ^ 2 ≤ hi * ip u u + 1e-8
    have := ip0 u
    --> this : 0 ≤ ip u u
    rcases le_total (ip u u) 1e-12 with h | h
    --> h : ip u u ≤ 1e-12
    · have B (t : ℝ) := boost l3 l7 (Submodule.smul_mem _ t u2) c 1
      --> B : ∀ (t : ℝ), 2 * 1 * Dip (t • u) ψ ≤ QE (-932 - 3 * 1 ^ 2) (t • u) (t • u) + QE (-932 - 3 * 1 ^ 2) ψ ψ
      simp only [(DipF.l n).smul _ m, (QEF _).smul m m] at B
      --> B : ∀ (t : ℝ), 2 * 1 * (t * Dip u ψ) ≤ t * t * QE (-932 - 3 * 1 ^ 2) u u + QE (-932 - 3 * 1 ^ 2) ψ ψ
      have q := a.2.2
      --> q : QE (Eg 0 (-1)) ψ ψ ≤ ε * 1e-12
      simp only [QE, a.2.1] at B u3 q
      --> u3 : QQ u u - Eg 1 1 * ip u u ≤ ε * 1e-12
      --> B : ∀ (t : ℝ), 2 * 1 * (t * Dip u ψ) ≤ t * t * (QQ u u - (-932 - 3 * 1 ^ 2) * ip u u) + (QQ ψ ψ - (-932 - 3 * 1 ^ 2) * 1)
      --> q : QQ ψ ψ - Eg 0 (-1) * 1 ≤ ε * 1e-12
      have w := mul_le_mul_of_nonneg_right g2 this
      --> w : Eg 1 1 * ip u u ≤ -896 * ip u u
      have : Dip u ψ ^ 2 ≤ 1e-4 ^ 2 := sq_le_sq' (by linarith [B (-1e6)]) (by linarith [B 1e6])
      constructor <;> nlinarith [sq_nonneg (Dip u ψ)]
    --> h : 1e-12 ≤ ip u u
    · obtain ⟨t, t1, t2⟩ := normz m (by linarith)
      --> t : ℝ;  t1 : t * t * ip u u = 1;  t2 : ip (t • u) (t • u) = 1
      have K := H ψ (t • u) ⟨a.1, a.2.1, by linarith [a.2.2]⟩ ⟨(Sec 1 1).smul_mem t u1, t2, by
        --> ⊢ QE (Eg 1 1) (t • u) (t • u) ≤ ε
        rw [(QEF _).smul m m]; have := mul_self_nonneg t; grw [u3, h]; exact le_of_eq (by linear_combination ε * t1)⟩ (Submodule.smul_mem _ _ u2)
      --> K : lo ≤ Dip (t • u) ψ ^ 2 ∧ Dip (t • u) ψ ^ 2 ≤ hi
      rw [show Dip u ψ ^ 2 = Dip (t • u) ψ ^ 2 * ip u u by rw [(DipF.l n).smul _ m]; /-> ⊢ Dip u ψ ^ 2 = (t * Dip u ψ) ^ 2 * ip u u -/ linear_combination -Dip u ψ ^ 2 * t1]
      --> ⊢ lo * ip u u - 1e-8 ≤ Dip (t • u) ψ ^ 2 * ip u u ∧ Dip (t • u) ψ ^ 2 * ip u u ≤ hi * ip u u + 1e-8
      constructor <;> nlinarith [K.1, K.2]
  have B {ψ φ} (a : Near 0 (-1) (ε * 1e-12) ψ) (b : Near 1 1 (ε * 1e-12) φ) : lo - 1e-7 ≤ ∑ k, ip φ (dv (ez k) ψ) ^ 2 ∧ ∑ k, ip φ (dv (ez k) ψ) ^ 2 ≤ hi + 1e-7 := by
    have r (k f) : rr k (act 1 Cy f) = rr (k+2) f := by
      rw [rr, rr, ← ip_act 1 Cy f]; congr 1; ext x; simp only [act_ap]; congr 1; ext i j; /-> x : Xn 6;  i : Fin 6;  j : Fin 3  ⊢ (Cy ((Rf k) (x (1 (1 i))))).ofLp j = ((Rf (k + 2)) (Cy (x (1 (1 i))))).ofLp j -/ fin_cases k <;> fin_cases j <;> simp [Rf_ap, Cy_ap]
    have d (k f g) : ip (act 1 Cy f) (dv (ez k) (act 1 Cy g)) = ip f (dv (ez (k+2)) g) := by
      rw [dv_act, ip_act]; congr 2; ext i j; /-> i : Fin 6;  j : Fin 3  ⊢ ((Am 1 Cy) (ez k) i).ofLp j = (ez (k + 2) i).ofLp j -/ fin_cases k <;> fin_cases j <;> simp [Am_ap, Cy_ap, ez, ee]
    have A0 := A a b; have A1 := A a.cy b.cy; have A2 := A a.cy.cy b.cy.cy
    --> A0 : lo * ((1 - rr 0 φ - rr 1 φ + rr 2 φ) / 4) - 1e-8 ≤ Dip φ ψ ^ 2 ∧ Dip φ ψ ^ 2 ≤ hi * ((1 - rr 0 φ - rr 1 φ + rr 2 φ) / 4) + 1e-8
    --> A1 : lo * ((1 - rr 0 ((act 1 Cy) φ) - rr 1 ((act 1 Cy) φ) + rr 2 ((act 1 Cy) φ)) / 4) - 1e-8 ≤ Dip ((act 1 Cy) φ) ((act 1 Cy) ψ) ^ 2 ∧ Dip ((act 1 Cy) φ) ((act 1 Cy) ψ) ^ 2 ≤ hi * ((1 - rr 0 ((act 1 Cy) φ) - rr 1 ((act 1 Cy) φ) + rr 2 ((act 1 Cy) φ)) / 4) + 1e-8
    --> A2 : lo * ((1 - rr 0 ((act 1 Cy) ((act 1 Cy) φ)) - rr 1 ((act 1 Cy) ((act 1 Cy) φ)) + rr 2 ((act 1 Cy) ((act 1 Cy) φ))) / 4) - 1e-8 ≤ Dip ((act 1 Cy) ((act 1 Cy) φ)) ((act 1 Cy) ((act 1 Cy) ψ)) ^ 2 ∧ Dip ((act 1 Cy) ((act 1 Cy) φ)) ((act 1 Cy) ((act 1 Cy) ψ)) ^ 2 ≤ hi * ((1 - rr 0 ((act 1 Cy) ((act 1 Cy) φ)) - rr 1 ((act 1 Cy) ((act 1 Cy) φ)) + rr 2 ((act 1 Cy) ((act 1 Cy) φ))) / 4) + 1e-8
    simp only [Dip, r, d, Fin.reduceAdd, zero_add] at A0 A1 A2
    --> A0 : … ≤ ip φ (dv (ez 2) ψ) ^ 2 ∧ ip φ (dv (ez 2) ψ) ^ 2 ≤ …
    --> A1 : lo * ((1 - rr 2 φ - rr 0 φ + rr 1 φ) / 4) - 1e-8 ≤ ip φ (dv (ez 1) ψ) ^ 2 ∧ ip φ (dv (ez 1) ψ) ^ 2 ≤ hi * ((1 - rr 2 φ - rr 0 φ + rr 1 φ) / 4) + 1e-8
    --> A2 : lo * ((1 - rr 1 φ - rr 2 φ + rr 0 φ) / 4) - 1e-8 ≤ ip φ (dv (ez 0) ψ) ^ 2 ∧ ip φ (dv (ez 0) ψ) ^ 2 ≤ hi * ((1 - rr 1 φ - rr 2 φ + rr 0 φ) / 4) + 1e-8
    obtain ⟨u, u1, u2, u3, u4, -⟩ := comp (GEp 1 1) b.1 0 1 (by simp)
    --> u : Xn 6 → ℝ;  u1 : u ∈ Sec 1 1;  u2 : u ∈ Cl 0;  u3 : QE (Eg 1 1) u u ≤ QE (Eg 1 1) φ φ
    --> u4 : ip u u = (ip φ φ + 1 * rr 0 φ + 1 * rr 1 φ + rr 2 φ) / 4
    replace u3 := u3.trans b.2.2
    --> u3 : QE (Eg 1 1) u u ≤ ε * 1e-12
    have p := ip0 u
    --> p : 0 ≤ ip u u
    have q : ip u u ≤ 1e-11 := by have := l0 u u2; unfold QE at this u3; /-> u3 : QQ u u - Eg 1 1 * ip u u ≤ ε * 1e-12;  this : 0 ≤ QQ u u - -895.5 * ip u u -/ linarith [mul_le_mul_of_nonneg_right g2 p]
    rw [u4, b.2.1] at p q; rw [Fin.sum_univ_three]
    --> p : 0 ≤ (1 + 1 * rr 0 φ + 1 * rr 1 φ + rr 2 φ) / 4
    --> q : (1 + 1 * rr 0 φ + 1 * rr 1 φ + rr 2 φ) / 4 ≤ 1e-11
    --> ⊢ lo - 1e-7 ≤ ip φ (dv (ez 0) ψ) ^ 2 + ip φ (dv (ez 1) ψ) ^ 2 + ip φ (dv (ez 2) ψ) ^ 2 ∧ ip φ (dv (ez 0) ψ) ^ 2 + ip φ (dv (ez 1) ψ) ^ 2 + ip φ (dv (ez 2) ψ) ^ 2 ≤ hi + 1e-7
    constructor; linarith [mul_le_mul_of_nonneg_left q lo0]; /-> ⊢ ip φ (dv (ez 0) ψ) ^ 2 + ip φ (dv (ez 1) ψ) ^ 2 + ip φ (dv (ez 2) ψ) ^ 2 ≤ hi + 1e-7 -/ linarith [mul_nonneg hi0 p]
  have N {L s f e} (a : (PP L s).IsState f) (b : (PP L s).energy f ≤ Eg L s + e) : Near L s e f := by
    obtain ⟨u, v⟩ := st_iff.1 a; /-> u : f ∈ Sec L s;  v : ip f f = 1 -/ exact ⟨u, v, by rw [QE, v, ← en_eq u]; /-> ⊢ (PP L s).energy f - Eg L s * 1 ≤ e -/ linarith⟩
  have K (S : Set ℝ) (a : lo - 1e-7 ∈ S) (b : ∀ x ∈ S, x ≤ hi + 1e-7) : lo - 1e-7 ≤ sSup S ∧ sSup S ≤ hi + 1e-7 := ⟨le_csSup ⟨_, b⟩ a, csSup_le ⟨_, a⟩ b⟩
  refine K _ ⟨ε * 1e-12, by positivity, fun ψ φ a b c d => (B (N a c) (N b d)).1⟩ fun x ⟨e, p, h⟩ => ?_
  --> x : ℝ
  --> x✝ : x ∈ {a | ∃ ε > 0, ∀ (ψ φ : (Fin 6 → Space) → ℝ), before.IsState ψ → after.IsState φ → before.energy ψ ≤ before.groundEnergy + ε → after.energy φ ≤ after.groundEnergy + ε → a ≤ (fun ψ φ => ∑ k, (∫ (x : Fin 6 → Space), φ x * (fderiv ℝ ψ x) fun x => EuclideanSpace.single k 1) ^ 2) ψ φ}
  --> e : ℝ;  p : e > 0
  --> h : ∀ (ψ φ : (Fin 6 → Space) → ℝ), before.IsState ψ → after.IsState φ → before.energy ψ ≤ before.groundEnergy + e → after.energy φ ≤ after.groundEnergy + e → x ≤ (fun ψ φ => ∑ k, (∫ (x : Fin 6 → Space), φ x * (fderiv ℝ ψ x) fun x => EuclideanSpace.single k 1) ^ 2) ψ φ
  --> ⊢ x ≤ hi + 1e-7
  obtain ⟨ψ, a, c⟩ := x1 (min e (ε * 1e-12)) (by positivity); obtain ⟨φ, b, d⟩ := x2 (min e (ε * 1e-12)) (by positivity)
  --> ψ : (Fin 6 → Space) → ℝ;  a : (PP 0 (-1)).IsState ψ
  --> c : (PP 0 (-1)).energy ψ ≤ Eg 0 (-1) + min e (ε * 1e-12);  φ : (Fin 6 → Space) → ℝ
  --> b : (PP 1 1).IsState φ;  d : (PP 1 1).energy φ ≤ Eg 1 1 + min e (ε * 1e-12)
  rw [← min_add_add_left, le_min_iff] at c d
  --> c : (PP 0 (-1)).energy ψ ≤ Eg 0 (-1) + e ∧ (PP 0 (-1)).energy ψ ≤ Eg 0 (-1) + ε * 1e-12
  --> d : (PP 1 1).energy φ ≤ Eg 1 1 + e ∧ (PP 1 1).energy φ ≤ Eg 1 1 + ε * 1e-12
  exact (h ψ φ a b c.1 d.1).trans (B (N a c.2) (N b d.2)).2

-- Left out here: 28 repetitive declarations (fY, fLap, fGS, …, fFi).
end
end FileU
section FileNF
theorem Facts.fAm (F : Facts) :   (((1.499156134 : ℝ) ≤ (Numerics.«GD» (0 : ℕ) (7 : ℕ))) ∧ ((Numerics.«GD» (0 : ℕ) (7 : ℕ)) ≤ (1.499156154 : ℝ))) := F.2.2.2.2.2.2.2.2.2.2.2.2.2.2.2.2.2.2.2.2.2.2.2.2.2.2.2.2.1
end FileNF
section FileG
open MeasureTheory Finset Filter Topology Real Numerics
noncomputable section
lemma kx_eq : kx = dl := rfl
lemma dl_c (a b) : dl a b = dl b a := by simp [dl, eq_comm]
lemma dl_s {n j} (h : j < n) (f : ℕ → ℝ) : ∑ i ∈ range n, dl i j * f i = f j := by simp [dl, h]
lemma dfn_eq : ∀ n, dfn n = df n | 0 => by rw [dfn]; rfl | 1 => by rw [dfn]; rfl | n+2 => by rw [dfn, df, ← dfn_eq n]; simp; left; /-> ⊢ ↑n + 2 + 1 = ↑n + 3 -/ ring
lemma ddf_eq : ∀ n, ddf n = dd n | 0 => by rw [ddf]; rfl | 1 => by rw [ddf]; rfl | n+2 => by rw [ddf, dd, ← ddf_eq n]; simp; left; ring
lemma smo_eq (a b c) : smo a b c = sph (mo a b c) := by simp only [sph_mo, smo, d3, dfn_eq, ddf_eq]
def Yf (u a : ℕ) : F1 := fun x => ∑ t ∈ range 6, yc u a t * mo (ye u a t 0) (ye u a t 1) (ye u a t 2) x
@[fun_prop] lemma Yc (u a) : Continuous (Yf u a) := by unfold Yf; /-> ⊢ Continuous fun x => ∑ t ∈ range 6, yc u a t * mo (ye u a t 0) (ye u a t 1) (ye u a t 2) x -/ fun_prop
lemma mom_eq (u a v b i j k) : mom2 u a v b i j k = mom (Yf u a * Yf v b) i j k := by
  simp only [mom2, smo_eq, mom, Pi.mul_apply, Yf, sum_mul_sum]; simp only [sum_mul, mul_sum]
  --> ⊢ ∑ x ∈ range 6, ∑ i_1 ∈ range 6, yc u a x * (yc v b i_1 * sph (mo (ye u a x 0 + ye v b i_1 0 + i) (ye u a x 1 + ye v b i_1 1 + j) (ye u a x 2 + ye v b i_1 2 + k))) = sph fun x => ∑ x_1 ∈ range 6, ∑ i_1 ∈ range 6, yc u a x_1 * mo (ye u a x_1 0) (ye u a x_1 1) (ye u a x_1 2) x * (yc v b i_1 * mo (ye v b i_1 0) (ye v b i_1 1) (ye v b i_1 2) x) * mo i j k x
  iterate 2 (rw [sph_sum (by fun_prop)]; refine sc fun _ => ?_)
  --> ⊢ yc u a x✝¹ * (yc v b x✝ * sph (mo (ye u a x✝¹ 0 + ye v b x✝ 0 + i) (ye u a x✝¹ 1 + ye v b x✝ 1 + j) (ye u a x✝¹ 2 + ye v b x✝ 2 + k))) = sph fun x => yc u a x✝¹ * mo (ye u a x✝¹ 0) (ye u a x✝¹ 1) (ye u a x✝¹ 2) x * (yc v b x✝ * mo (ye v b x✝ 0) (ye v b x✝ 1) (ye v b x✝ 2) x) * mo i j k x
  rw [← sph_cm, ← sph_cm]; /-> ⊢ (sph fun x => yc u a x✝¹ * (yc v b x✝ * mo (ye u a x✝¹ 0 + ye v b x✝ 0 + i) (ye u a x✝¹ 1 + ye v b x✝ 1 + j) (ye u a x✝¹ 2 + ye v b x✝ 2 + k) x)) = … -/ exact sph_cg fun x => by simp only [← mo_mul]; /-> x : Space  ⊢ yc u a x✝¹ * (yc v b x✝ * (… * … * mo i j k x)) = yc u a x✝¹ * mo (ye u a x✝¹ 0) (ye u a x✝¹ 1) (ye u a x✝¹ 2) x * (yc v b x✝ * mo (ye v b x✝ 0) (ye v b x✝ 1) (ye v b x✝ 2) x) * mo i j k x -/ ring
def OR (u a : ℕ) : F1 := orb 97 (Yf u (al a)) (rc u (ro a))
def OW (w u a : ℕ) : F1 := ow w 97 (Yf u (al a)) (rc u (ro a))
lemma ORD (u a) : OR u a ∈ DecS := orbD (Yc _ _) _ _
lemma OWS (w u a) : OW w u a ∈ SqS := owS (Yc _ _) _ _ _
lemma Ov_q (w u a v b) : Ov w u a v b = mom2 u (al a) v (al b) 0 0 0 * qf 97 (fun i j => gm (i+j+w)) (rc u (ro a)) (rc v (ro b)) := by simp only [Ov, rh, qf, mul_assoc, ← mul_sum]
lemma Ov_eq (s t u a v b) : ip (OW s u a) (OW t v b) = Ov (s+t) u a v b := by
  rw [OW, OW, ip_ow (Yc _ _) (Yc _ _), Ov_q, mom_eq]; /-> ⊢ sph (Yf u (al a) * Yf v (al b)) * qf 97 (fun i j => ↑(i + j + (s + t)).factorial / 52 ^ (i + j + (s + t) + 1)) (rc u (ro a)) (rc v (ro b)) = mom (Yf u (al a) * Yf v (al b)) 0 0 0 * qf 97 (fun i j => gm (i + j + (s + t))) (rc u (ro a)) (rc v (ro b)) -/ simp [mom, mo, gm, Pi.mul_def]
lemma Ov1 (u a v b) : ip (OR u a) (OW 0 v b) = Ov 1 u a v b := (ipae (ow1 _ _ _) .rfl).trans (Ov_eq 1 0 u a v b)
lemma Ov2 (u a v b) : ip (OR u a) (OR v b) = Ov 2 u a v b := (ipae (ow1 _ _ _) (ow1 _ _ _)).trans (Ov_eq 1 1 u a v b)
lemma Ov4 (u a v b) : ip (nr (OR u a)) (nr (OR v b)) = Ov 4 u a v b := (ipae (ow2 _ _ _) (ow2 _ _ _)).trans (Ov_eq 2 2 u a v b)
lemma Jt_eq (p n) : Jt p n = JJ p n := by
  induction p using Nat.strong_induction_on generalizing n with | _ p hp =>
  --> hp : ∀ m < p, ∀ (n : ℕ), Jt m n = JJ m n
  induction n with
  --> ⊢ Jt p 0 = JJ p 0
  | zero => rw [Jt, J0]; /-> ⊢ (if 0 = 0 then 1 / (↑p + 1) else if p + 1 < 0 then (1 / 2 ^ (0 - 1) + (↑(0 - 1) - ↑p - 1) * Jt p (0 - 1)) / ↑(0 - 1) else if p = 0 then log 2 else Jt (p - 1) (0 - 1) - Jt (p - 1) 0) = 1 / (↑p + 1) -/ simp
  | succ n ih =>
    --> ih : Jt p n = JJ p n  ⊢ Jt p (n + 1) = JJ p (n + 1)
    rw [Jt, if_neg (by omega), Nat.add_sub_cancel]; split_ifs with a b
    --> a : p + 1 < n + 1  ⊢ (1 / 2 ^ n + (↑n - ↑p - 1) * Jt p n) / ↑n = JJ p (n + 1)
    · rw [ih, div_eq_iff (Nat.cast_ne_zero.2 (by omega))]; /-> ⊢ 1 / 2 ^ n + (↑n - ↑p - 1) * JJ p n = JJ p (n + 1) * ↑n -/ linarith [J3 p n]
    --> a : ¬p + 1 < n + 1;  b : p = 0  ⊢ log 2 = JJ p (n + 1)
    · rw [b, show n = 0 by omega, J1]
    --> a : ¬p + 1 < n + 1;  b : ¬p = 0  ⊢ Jt (p - 1) n - Jt (p - 1) (n + 1) = JJ p (n + 1)
    · obtain ⟨p, rfl⟩ := Nat.exists_eq_add_one_of_ne_zero b; /-> hp : ∀ m < p + 1, ∀ (n : ℕ), Jt m n = JJ m n;  ih : Jt (p + 1) n = JJ (p + 1) n;  a : ¬p + 1 + 1 < n + 1;  b : ¬p + 1 = 0  ⊢ Jt (p + 1 - 1) n - Jt (p + 1 - 1) (n + 1) = JJ (p + 1) (n + 1) -/ simp [J2, hp]
lemma qf_sy {n A} (h : ∀ i < n, ∀ j < n, (A:M2) i j = A j i) (x y) : qf n A x y = qf n A y x := by rw [qf, sum_comm]; /-> ⊢ ∑ y_1 ∈ range n, ∑ x_1 ∈ range n, x x_1 * A x_1 y_1 * y y_1 = qf n A y x -/ exact sr fun i a => sr fun j b => by rw [h i a j b]; /-> i : ℕ;  a : i < n;  j : ℕ;  b : j < n  ⊢ x j * A j i * y i = y i * A j i * x j -/ ring
lemma qf_lc (n m A) (T U : M2) (x y : ℕ → ℝ) : qf n A (fun k => ∑ i ∈ range m, x i * T i k) (fun k => ∑ i ∈ range m, y i * U i k) = qf m (fun i j => qf n A (T i) (U j)) x y := by
  rw [← lc_fun, ← lc_fun]
  --> ⊢ qf n A (lc m x T) (lc m y U) = qf m (fun i j => qf n A (T i) (U j)) x y
  refine BF.lc (S := ⊤) (B := qf n A) ⟨fun _ => ⟨fun _ _ => ?_, fun _ _ _ => ?_⟩, fun _ => ⟨fun _ _ => ?_, fun _ _ _ => ?_⟩⟩ _ _ (by simp) (by simp) <;> simp only [qf, Pi.add_apply, Pi.smul_apply, smul_eq_mul, mul_sum, ← sum_add_distrib] <;> sring
lemma Yf0 (a x) : Yf 0 a x = ∑ t ∈ range 6, yn a * yc0 a t * mo (ye0 a t 0) (ye0 a t 1) (ye0 a t 2) x := by simp [Yf, yc, ye]
lemma Yk_eq (k : Fin 3) (a x) : Yf (k+1) a x = x k * Yf 0 a x := by
  rw [Yf0, mul_sum]; refine sc fun t => ?_; /-> t : ℕ  ⊢ yc (↑k + 1) a t * mo (ye (↑k + 1) a t 0) (ye (↑k + 1) a t 1) (ye (↑k + 1) a t 2) x = x.ofLp k * (yn a * yc0 a t * mo (ye0 a t 0) (ye0 a t 1) (ye0 a t 2) x) -/ fin_cases k <;> simp [yc, ye, mo] <;> ring
lemma Yf11 (u a) : Yf (11 + u) a = Yf 0 a := by ext x; rw [Yf0]; refine sc fun t => ?_; /-> x : Space;  t : ℕ  ⊢ yc (11 + u) a t * mo (ye (11 + u) a t 0) (ye (11 + u) a t 1) (ye (11 + u) a t 2) x = yn a * yc0 a t * mo (ye0 a t 0) (ye0 a t 1) (ye0 a t 2) x -/ simp [yc, ye, add_comm 11]
lemma pl_s (c : ℕ → ℝ) (r) : pl 97 (fun n => if n = 0 then 0 else c (n-1)) r + c 96 * r ^ 97 = r * pl 97 c r := by
  rw [pl, sum_range_succ', pl, sum_range_succ _ 96, mul_add, mul_sum]; /-> ⊢ ∑ k ∈ range 96, (if k + 1 = 0 then 0 else c (k + 1 - 1)) * r ^ (k + 1) + (if 0 = 0 then 0 else c (0 - 1)) * r ^ 0 + c 96 * r ^ 97 = ∑ i ∈ range 96, r * (c i * r ^ i) + r * (c 96 * r ^ 96) -/ simp [pow_succ' r, mul_left_comm r]
lemma OR8 : OR 8 0 = e1 := by ext x; /-> x : Space  ⊢ OR 8 0 x = e1 x -/ simp [OR, orb, Yf, yc, ye, rc, pl, kx, mo]
def RR (l : ℕ) (c : ℕ → ℝ) (r : ℝ) := ∑ n ∈ range 97, c n * (r ^ (n-l) * exp (-26 * r))
lemma RRc (t l c) : RC fun r => t * RR l c r := by
  have d (n : ℕ) : Dec fun r : ℝ => |r| ^ n * exp (-26 * |r|) := (Tame.norm.pow n).dec (.exp (E := ℝ) (c := 26) (by norm_num))
  have S {f : ℕ → ℝ → ℝ} (h : ∀ n, Dec (f n)) : Dec fun r => t * ∑ n ∈ range 97, c n * f n r := Dec.cm (lc_fun 97 c f ▸ lc_mem (S := DecS) c fun n _ => h n) t
  refine ⟨by unfold RR; fun_prop, S fun n => d _, cg (S fun n => ((d (n-l-1)).cm (n-l:ℕ)).add ((d (n-l)).cm (-26))) fun r => (HasDerivAt.deriv ?_).symm⟩
  --> r : ℝ
  --> ⊢ HasDerivAt (fun r => t * RR l c r) (t * ∑ n ∈ range 97, c n * (↑(n - l) * (|r| ^ (n - l - 1) * rexp (-26 * |r|)) + -26 * (|r| ^ (n - l) * rexp (-26 * |r|)))) |r|
  exact (HasDerivAt.fun_sum fun n _ => (((hasDerivAt_pow _ _).mul ((hasDerivAt_id' _).const_mul (-26)).exp).congr_deriv (by ring)).const_mul (c n)).const_mul t
lemma WL.lc {n} (c) {f g : ℕ → F1} (h : ∀ i, WL (f i) (g i)) : WL (lc n c f) (lc n c g) := ⟨lc_mem (S := H1S) c fun i _ => (h i).1, fun u a => by
  --> ⊢ HI (fun x => u x * _root_.lc n c g x) (kin u (_root_.lc n c f))
  rw [(kinF.r a).lc c fun i _ => (h i).1]; /-> ⊢ HI (fun x => u x * _root_.lc n c g x) (∑ i ∈ range n, c i * kin u (f i)) -/ exact (HI.sr fun i _ => ((h i).2 u a).mul (c i)).cg fun x => by rw [lc_ap, mul_sum]; /-> x : Space  ⊢ ∑ i ∈ range n, c i * (u x * g i x) = ∑ i ∈ range n, u x * (c i * g i x) -/ sring⟩
section
variable (F : Facts)
include F
lemma ydeg {a t} (h : a < 25) (k : t < 6) : ye0 a t 0 + ye0 a t 1 + ye0 a t 2 = yl a := ((F.fY a h).2.2.2 t k).1
lemma Yhom {a} (h : a < 25) (t : ℝ) (x) : Yf 0 a (t • x) = t ^ yl a * Yf 0 a x := by simp only [Yf0, mul_sum, mo_smul]; /-> ⊢ ∑ x_1 ∈ range 6, yn a * yc0 a x_1 * (t ^ (ye0 a x_1 0 + ye0 a x_1 1 + ye0 a x_1 2) * mo (ye0 a x_1 0) (ye0 a x_1 1) (ye0 a x_1 2) x) = ∑ i ∈ range 6, t ^ yl a * (yn a * yc0 a i * mo (ye0 a i 0) (ye0 a i 1) (ye0 a i 2) x) -/ exact sr fun s k => by rw [ydeg F h k]; /-> s : ℕ;  k : s < 6  ⊢ yn a * yc0 a s * (t ^ yl a * mo (ye0 a s 0) (ye0 a s 1) (ye0 a s 2) x) = t ^ yl a * (yn a * yc0 a s * mo (ye0 a s 0) (ye0 a s 1) (ye0 a s 2) x) -/ ring
lemma YP {u a} (h : a < 125) (k : u = 0 ∨ u < 9 ∧ a < 9) : Yf u (al a) ∈ Pol 4 := by
  obtain ⟨b, -, -, c, -⟩ := F.fAl a h
  --> b : al a < 25;  c : 9 ≤ a ∨ yl (al a) ≤ 1
  unfold Yf; rw [← lc_fun]; refine lc_mem _ fun t ht => Pol.mo ?_
  --> t : ℕ;  ht : t < 6  ⊢ ye u (al a) t 0 + ye u (al a) t 1 + ye u (al a) t 2 ≤ 4
  have := ydeg F b ht; have := (F.fY _ b).1; have : u < 9 := by omega
  interval_cases u <;> simp [ye] <;> omega
lemma Yon {a b} (h : a < 25) (k : b < 25) : mom2 0 a 0 b 0 0 0 = dl a b := by
  have : mom2 0 a 0 b 0 0 0 = yn a * yn b * (4 * π / dfn (yl a + yl b) * yi a b) := by
    simp only [mom2, yi, mul_sum]; refine sr fun s u => sr fun t v => ?_
    --> s : ℕ;  u : s < 6;  t : ℕ;  v : t < 6
    --> ⊢ yc 0 a s * (yc 0 b t * smo (ye 0 a s 0 + ye 0 b t 0 + 0) (ye 0 a s 1 + ye 0 b t 1 + 0) (ye 0 a s 2 + ye 0 b t 2 + 0)) = yn a * yn b * (4 * π / dfn (yl a + yl b) * (yc0 a s * yc0 b t * d3 (ye0 a s 0 + ye0 b t 0) (ye0 a s 1 + ye0 b t 1) (ye0 a s 2 + ye0 b t 2)))
    rw [← ydeg F h u, ← ydeg F k v]; simp [yc, ye, smo]; /-> ⊢ yn a * yc0 a s * (yn b * yc0 b t * (4 * π / dfn (ye0 a s 0 + ye0 b t 0 + (ye0 a s 1 + ye0 b t 1) + (ye0 a s 2 + ye0 b t 2)) * …)) = yn a * yn b * (4 * π / dfn (ye0 a s 0 + ye0 a s 1 + ye0 a s 2 + (ye0 b t 0 + ye0 b t 1 + ye0 b t 2)) * (yc0 a s * yc0 b t * d3 (ye0 a s 0 + ye0 b t 0) (ye0 a s 1 + ye0 b t 1) (ye0 a s 2 + ye0 b t 2))) -/ ring_nf
  rw [this, dl]; split_ifs with e
  --> e : a = b  ⊢ yn a * yn b * (4 * π / dfn (yl a + yl b) * yi a b) = 1
  · have := (F.fY a h).2.1; have := df0 (yl a + yl a)
    --> this✝ : 0 < yi a a;  this : 0 < df (yl a + yl a)
    rw [← e, yn, dfn_eq, div_mul_div_comm, mul_self_sqrt (by positivity)]; /-> ⊢ 1 * 1 / (4 * π / df (yl a + yl a) * yi a a) * (4 * π / df (yl a + yl a) * yi a a) = 1 -/ field_simp
  --> e : ¬a = b  ⊢ yn a * yn b * (4 * π / dfn (yl a + yl b) * yi a b) = 0
  · simp [((F.fY a h).2.2.1 b k).resolve_left e]
lemma GSon {r s} (h : r < 31) (k : s < 31) : qf 31 So (Tg r) (Tg s) = dl r s * Ng r := by
  have sy (x y) := qf_sy (n := 31) (A := So) (fun i _ j _ => by
    --> x y : ℕ → ℝ;  i : ℕ;  x✝¹ : i < 31;  j : ℕ;  x✝ : j < 31  ⊢ So i j = So j i
    simp only [So, eq_comm (a := rl i)]; congr 1; exact qf_sy (A := fun i j => gm (i+j+2)) (fun i _ j _ => by rw [add_comm i]) _ _) x y
  --> sy : ∀ (x y : ℕ → ℝ), qf 31 So x y = qf 31 So y x
  have Z (r) : r < 31 → ∀ s < r, qf 31 So (Tg r) (Tg s) = 0 := by
    induction r using Nat.strong_induction_on with | _ r ih =>
    --> ih : ∀ m < r, m < 31 → ∀ s < m, qf 31 So (Tg m) (Tg s) = 0
    intro h s k
    --> k✝ : s✝ < 31;  h : r < 31;  k : s < r
    have e : Tg r = (dl · r) - lc r (fun k => (∑ b ∈ range 31, So r b * Tg k b) / Ng k) Tg := by ext j; rw [Tg, Pi.sub_apply, lc_ap]; /-> j : ℕ  ⊢ kx j r - ∑ k ∈ range r, ((∑ b ∈ range 31, So r b * Tg k b) / ∑ a ∈ range 31, ∑ b ∈ range 31, Tg k a * So a b * Tg k b) * Tg k j = dl j r - ∑ i ∈ range r, (∑ b ∈ range 31, So r b * Tg i b) / Ng i * Tg i j -/ rfl
    have L : LF ⊤ fun x => qf 31 So x (Tg s) := ⟨fun _ _ => by simp only [qf, Pi.add_apply, add_mul, sum_add_distrib], fun _ _ _ => by simp [qf, mul_sum, mul_assoc]⟩
    have z (j) (a : j ∈ range r) (n : j ≠ s) : qf 31 So (Tg j) (Tg s) = 0 := by
      rw [mem_range] at a; rcases n.lt_or_gt with n | n
      --> a : j < r;  n : j < s
      · rw [sy]; /-> ⊢ qf 31 So (Tg s) (Tg j) = 0 -/ exact ih s k (by omega) j n
      --> a : j < r;  n : s < j
      · exact ih j a (by omega) s n
    rw [e, L.sub trivial trivial, L.lc _ (by simp), sum_eq_single s (fun j a n => by rw [z j a n, mul_zero]) (by simp [k]), show qf 31 So (Tg s) (Tg s) = Ng s from rfl, div_mul_cancel₀ _ (F.fGS s (by omega)).1.ne']
    --> ⊢ qf 31 So (fun x => dl x r) (Tg s) - ∑ b ∈ range 31, So r b * Tg s b = 0
    simp [qf, dl, h]
  rcases lt_trichotomy r s with e | rfl | e
  --> e : r < s
  · rw [sy, Z s k r e]; /-> ⊢ 0 = dl r s * Ng r -/ simp [dl, e.ne]
  --> k : r < 31  ⊢ qf 31 So (Tg r) (Tg r) = dl r r * Ng r
  · simp [dl]; /-> ⊢ qf 31 So (Tg r) (Tg r) = Ng r -/ rfl
  --> e : s < r
  · rw [Z r h s e]; simp [dl, e.ne']
lemma pON : ON 125 (OR 0) := ⟨fun _ _ => Dec.sq (ORD _ _), fun a h b k => by
  --> ⊢ ip (OR 0 a) (OR 0 b) = dl a b
  obtain ⟨a1, a2, a3, -, a4⟩ := F.fAl a h; obtain ⟨b1, b2, b3, -⟩ := F.fAl b k
  --> a1 : al a < 25;  a2 : ro a < 31;  a3 : rl (ro a) = yl (al a)
  --> a4 : ∀ b < 125, a = b ∨ al a ≠ al b ∨ ro a ≠ ro b;  b1 : al b < 25;  b2 : ro b < 31
  --> b3 : rl (ro b) = yl (al b)
  rw [Ov2, Ov_q, Yon F a1 b1]
  --> ⊢ dl (al a) (al b) * qf 97 (fun i j => gm (i + j + 2)) (rc 0 (ro a)) (rc 0 (ro b)) = dl a b
  by_cases e : al a = al b; swap; /-> e : ¬al a = al b -/ simp [dl, e, show a ≠ b from fun x => e (x ▸ rfl)]
  --> e : al a = al b
  have R (r n) (h : n < 97) : rc 0 r n = ∑ s ∈ range 31, 1 / √(Ng r) * Tg r s * raw 0 s n := by simp [rc, rb, show ¬ 96 < n by omega]
  rw [qf_congr (fun _ _ _ _ => rfl) (R _) (R _), qf_lc, dl, if_pos e, one_mul]
  --> ⊢ (qf 31 (fun i j => qf 97 (fun i j => gm (i + j + 2)) (raw 0 i) (raw 0 j)) (fun s => 1 / √(Ng (ro a)) * Tg (ro a) s) fun s => 1 / √(Ng (ro b)) * Tg (ro b) s) = dl a b
  trans 1 / √(Ng (ro a)) * (1 / √(Ng (ro b))) * qf 31 So (Tg (ro a)) (Tg (ro b))
  --> ⊢ … = 1 / √(Ng (ro a)) * (1 / √(Ng (ro b))) * qf 31 So (Tg (ro a)) (Tg (ro b))
  · rw [qf, qf, mul_sum]; refine sr fun i hi => ?_; rw [mul_sum]; refine sr fun j hj => ?_
    --> i : ℕ;  hi : i < 31;  j : ℕ;  hj : j < 31
    --> ⊢ 1 / √(Ng (ro a)) * Tg (ro a) i * … * (1 / √(Ng (ro b)) * Tg (ro b) j) = … * (Tg (ro a) i * So i j * Tg (ro b) j)
    rcases (F.fGS _ a2).2 i hi with u | u; swap; /-> u : Tg (ro a) i = 0 -/ simp [u]
    --> u : rl (ro a) = rl i
    rcases (F.fGS _ b2).2 j hj with v | v; swap; /-> v : Tg (ro b) j = 0 -/ simp [v]
    --> v : rl (ro b) = rl j
    rw [So, if_pos (by rw [← u, ← v, a3, b3, e]), qf]; /-> ⊢ (1 / √(Ng (ro a)) * Tg (ro a) i * ∑ i_1 ∈ range 97, ∑ j_1 ∈ range 97, raw 0 i i_1 * gm (i_1 + j_1 + 2) * raw 0 j j_1) * (1 / √(Ng (ro b)) * Tg (ro b) j) = … * ((Tg (ro a) i * ∑ i_1 ∈ range 97, ∑ j_1 ∈ range 97, raw 0 i i_1 * gm (i_1 + j_1 + 2) * raw 0 j j_1) * Tg (ro b) j) -/ ring
  --> ⊢ 1 / √(Ng (ro a)) * (1 / √(Ng (ro b))) * qf 31 So (Tg (ro a)) (Tg (ro b)) = dl a b
  rw [GSon F a2 b2]; rcases a4 b k with rfl | n | n
  --> k : a < 125;  b1 : al a < 25;  b2 : ro a < 31;  b3 : rl (ro a) = yl (al a);  e : al a = al a
  --> ⊢ 1 / √(Ng (ro a)) * (1 / √(Ng (ro a))) * (dl (ro a) (ro a) * Ng (ro a)) = dl a a
  · have := (F.fGS _ a2).1; rw [div_mul_div_comm, mul_self_sqrt this.le]; /-> this : 0 < Ng (ro a)  ⊢ 1 * 1 / Ng (ro a) * (dl (ro a) (ro a) * Ng (ro a)) = dl a a -/ simp [dl, this.ne']
  --> n : al a ≠ al b  ⊢ 1 / √(Ng (ro a)) * (1 / √(Ng (ro b))) * (dl (ro a) (ro b) * Ng (ro a)) = dl a b
  · exact (n e).elim
  --> n : ro a ≠ ro b  ⊢ 1 / √(Ng (ro a)) * (1 / √(Ng (ro b))) * (dl (ro a) (ro b) * Ng (ro a)) = dl a b
  · simp [dl, n, show a ≠ b from fun x => n (x ▸ rfl)]⟩
lemma orb_RR {a} (h : a < 25) {c : ℕ → ℝ} (z : ∀ n < yl a, c n = 0) (x) : orb 97 (Yf 0 a) c x = Yf 0 a x * RR (yl a) c ‖x‖ := by
  have := Yhom F h ‖x‖ (hat x)
  --> this : Yf 0 a (‖x‖ • hat x) = ‖x‖ ^ yl a * Yf 0 a (hat x)
  rw [show ‖x‖ • hat x = x by by_cases e : x = 0 <;> simp [hat, e]] at this
  --> this : Yf 0 a x = ‖x‖ ^ yl a * Yf 0 a (hat x)
  simp only [this, orb, RR, pl, sum_mul, mul_sum, e1]; refine sc fun n => ?_
  --> n : ℕ
  --> ⊢ Yf 0 a (hat x) * (c n * ‖x‖ ^ n * rexp (-26 * ‖x‖)) = ‖x‖ ^ yl a * Yf 0 a (hat x) * (c n * (‖x‖ ^ (n - yl a) * rexp (-26 * ‖x‖)))
  by_cases e : n < yl a; /-> e : n < yl a -/ simp [z n e]
  --> e : ¬n < yl a
  rw [← pow_sub_mul_pow _ (not_lt.1 e)]; /-> ⊢ Yf 0 a (hat x) * (c n * (‖x‖ ^ (n - yl a) * ‖x‖ ^ yl a) * rexp (-26 * ‖x‖)) = … -/ ring
lemma harm {a} (h : a < 25) (x) : ∑ t ∈ range 6, yc0 a t * lmo (ye0 a t 0) (ye0 a t 1) (ye0 a t 2) x = 0 := by
  have Z := sum_eq_zero (s := range 5) fun i u => sum_eq_zero (s := range 5) fun j v => sum_eq_zero (s := range 5) fun k w => mul_eq_zero_of_left (F.fLap a h i (mem_range.1 u) j (mem_range.1 v) k (mem_range.1 w)) (mo i j k x)
  --> Z : ∑ x_1 ∈ range 5, ∑ x_2 ∈ range 5, ∑ x_3 ∈ range 5, (∑ t ∈ range 6, yc0 a t * lap a t x_1 x_2 x_3) * mo x_1 x_2 x_3 x = 0
  simp only [sum_mul, sum_comm (s := range 5) (t := range 6)] at Z
  --> Z : ∑ y ∈ range 6, ∑ x_1 ∈ range 5, ∑ x_2 ∈ range 5, ∑ x_3 ∈ range 5, yc0 a y * lap a y x_1 x_2 x_3 * mo x_1 x_2 x_3 x = 0
  rw [← Z]; refine sr fun t k => ?_
  --> t : ℕ;  k : t < 6
  --> ⊢ … = ∑ x_1 ∈ range 5, ∑ x_2 ∈ range 5, ∑ x_3 ∈ range 5, yc0 a t * lap a t x_1 x_2 x_3 * mo x_1 x_2 x_3 x
  have l (i) (_ : i < 3) : ye0 a t i < 5 ∧ ye0 a t i - 2 < 5 := by have := ydeg F h k; have := (F.fY a h).1; /-> this✝ : ye0 a t 0 + ye0 a t 1 + ye0 a t 2 = yl a;  this : yl a ≤ 4 -/ interval_cases i <;> omega
  simp [lap, lmo, kx, mul_add, add_mul, sum_add_distrib, l, mul_assoc]
lemma orbW {q a} (hq : q < 3) (ha : a < 125) : H1 (orb 97 (Yf 0 (al a)) (rb q (ro a))) ∧ ∀ f, H1 f → hf (eps q) f (orb 97 (Yf 0 (al a)) (rb q (ro a))) = ip f (ow 0 97 (Yf 0 (al a)) (rg q (ro a))) := by
  obtain ⟨h, r, l, -⟩ := F.fAl a ha
  --> h : al a < 25;  r : ro a < 31;  l : rl (ro a) = yl (al a)
  obtain ⟨z1, z⟩ := F.fRb q hq _ r
  --> z1 : rb q (ro a) 96 = 0;  z : ∀ n < rl (ro a), rb q (ro a) n = 0
  have z2 : rb q (ro a) 97 = 0 := by simp [rb]
  have S := pl_s (rb q (ro a))
  --> S : ∀ (r : ℝ), pl 97 (fun n => if n = 0 then 0 else rb q (ro a) (n - 1)) r + rb q (ro a) 96 * r ^ 97 = r * pl 97 (rb q (ro a)) r
  unfold rg rs; rw [l] at z ⊢; generalize al a = b at *; generalize rb q (ro a) = c at *
  --> b : ℕ;  h : b < 25;  l : rl (ro a) = yl b;  c : ℕ → ℝ;  z1 : c 96 = 0;  z2 : c 97 = 0
  --> S : ∀ (r : ℝ), pl 97 (fun n => if n = 0 then 0 else c (n - 1)) r + c 96 * r ^ 97 = r * pl 97 c r
  --> z : ∀ n < yl b, c n = 0
  --> ⊢ H1 (orb 97 (Yf 0 b) c) ∧ ∀ (f : Space → ℝ), H1 f → hf (eps q) f (orb 97 (Yf 0 b) c) = ip f (ow 0 97 (Yf 0 b) fun n => (↑(yl b) * (↑(yl b) + 1) - (↑n + 1) * (↑n + 2)) / 2 * c (n + 1) + 26 * ↑n * c n - (338 + eps q) * if n = 0 then 0 else c (n - 1))
  have W := WL.lc (n := 97) c fun n => WL.lc (n := 6) (fun t => yn b * yc0 b t) fun t => mmWL (k := 26) (by norm_num) (ye0 b t 0) (ye0 b t 1) (ye0 b t 2) (n - yl b)
  have E := orb_RR F h z
  --> E : ∀ (x : Space), orb 97 (Yf 0 b) c x = Yf 0 b x * RR (yl b) c ‖x‖
  rw [show lc 97 c _ = orb 97 (Yf 0 b) c from funext fun x => by simp only [lc_ap, E, RR, Yf0, mul_sum, sum_mul, mm, re]; sring] at W
  --> W : WL (orb 97 (Yf 0 b) c) (lc 97 c fun n => lc 6 (fun t => yn b * yc0 b t) fun t x => -(lmo (ye0 b t 0) (ye0 b t 1) (ye0 b t 2) x + mo (ye0 b t 0) (ye0 b t 1) (ye0 b t 2) x * (↑(n - yl b) * (↑(n - yl b) + 1 + 2 * (↑(ye0 b t 0) + ↑(ye0 b t 1) + ↑(ye0 b t 2))) * ‖x‖⁻¹ ^ 2 - 2 * 26 * (↑(n - yl b) + 1 + (↑(ye0 b t 0) + ↑(ye0 b t 1) + ↑(ye0 b t 2))) * ‖x‖⁻¹ + 26 ^ 2)) * re 26 (n - yl b) x)
  refine ⟨W.1, fun f k => ((W.hf _ k).ae (cof ((ne0 0).mono fun x hx => congrArg _ ?_))).e.symm⟩
  --> f : Space → ℝ;  k : H1 f;  x : Space;  hx : x ≠ 0  ⊢ (long)
  have x0 := norm_ne_zero_iff.2 hx
  --> x0 : ‖x‖ ≠ 0  ⊢ (long)
  have Y : Yf 0 b x = ‖x‖ ^ yl b * Yf 0 b (hat x) := by rw [← Yhom F h]; /-> ⊢ Yf 0 b x = Yf 0 b (‖x‖ • hat x) -/ simp [hat, hx]
  rw [lc_ap, sc (g := fun n => 2 * Yf 0 b (hat x) * e1 x * (‖x‖⁻¹ ^ 2 * ((yl b * (yl b + 1) - n * (n + 1)) / 2 * c n * ‖x‖ ^ n) + ‖x‖⁻¹ * (26 * n * c n * ‖x‖ ^ n) + (26 * ‖x‖⁻¹ - 338) * (c n * ‖x‖ ^ n))) fun n => ?_]
  --> ⊢ (∑ i ∈ range 97, 2 * Yf 0 b (hat x) * e1 x * (‖x‖⁻¹ ^ 2 * ((↑(yl b) * (↑(yl b) + 1) - ↑i * (↑i + 1)) / 2 * c i * ‖x‖ ^ i) + ‖x‖⁻¹ * (26 * ↑i * c i * ‖x‖ ^ i) + (26 * ‖x‖⁻¹ - 338) * (c i * ‖x‖ ^ i))) / 2 - (26 * ‖x‖⁻¹ + eps q) * orb 97 (Yf 0 b) c x = ow 0 97 (Yf 0 b) (fun n => …) x
  · have A : ∑ n ∈ range 97, (yl b * (yl b + 1) - n * (n + 1)) / 2 * c n * ‖x‖ ^ n = ‖x‖ * ∑ n ∈ range 97, (yl b * (yl b + 1) - (n + 1) * (n + 2)) / 2 * c (n+1) * ‖x‖ ^ n := by
      rw [sum_range_succ', sum_range_succ _ 96, mul_add ‖x‖, mul_sum]; congr 1
      --> ⊢ ∑ k ∈ range 96, (↑(yl b) * (↑(yl b) + 1) - ↑(k + 1) * (↑(k + 1) + 1)) / 2 * c (k + 1) * ‖x‖ ^ (k + 1) = ∑ i ∈ range 96, ‖x‖ * ((↑(yl b) * (↑(yl b) + 1) - (↑i + 1) * (↑i + 2)) / 2 * c (i + 1) * ‖x‖ ^ i)
      · push_cast; /-> ⊢ ∑ x_1 ∈ range 96, (↑(yl b) * (↑(yl b) + 1) - (↑x_1 + 1) * (↑x_1 + 1 + 1)) / 2 * c (x_1 + 1) * ‖x‖ ^ (x_1 + 1) = … -/ sring
      --> ⊢ (↑(yl b) * (↑(yl b) + 1) - ↑0 * (↑0 + 1)) / 2 * c 0 * ‖x‖ ^ 0 = ‖x‖ * ((↑(yl b) * (↑(yl b) + 1) - (↑96 + 1) * (↑96 + 2)) / 2 * c (96 + 1) * ‖x‖ ^ 96)
      · rcases Nat.eq_zero_or_pos (yl b) with e | e <;> simp [z2, e, z]
    have B := S ‖x‖; simp only [z1, zero_mul, add_zero, pl] at B
    --> B : ∑ x_1 ∈ range 97, (if x_1 = 0 then 0 else c (x_1 - 1)) * ‖x‖ ^ x_1 = ‖x‖ * ∑ n ∈ range 97, c n * ‖x‖ ^ n
    simp only [← mul_sum, sum_add_distrib, A, ow, orb, pl]
    conv_rhs => simp only [sub_mul _ _ (‖x‖ ^ _), add_mul _ _ (‖x‖ ^ _), sum_sub_distrib, sum_add_distrib, mul_assoc (338 + _ : ℝ), ← mul_sum, B]
    field_simp; ring
  --> n : ℕ  ⊢ (long)
  by_cases e : n < yl b; /-> e : n < yl b  ⊢ (long) -/ simp [z n e]
  --> e : ¬n < yl b  ⊢ (long)
  obtain ⟨m, rfl⟩ := Nat.exists_eq_add_of_le (not_lt.1 e)
  --> m : ℕ;  e : ¬yl b + m < yl b  ⊢ (long)
  rw [lc_ap, Nat.add_sub_cancel_left, sr (g := fun t => -yn b * re 26 m x * (yc0 b t * lmo (ye0 b t 0) (ye0 b t 1) (ye0 b t 2) x) - (m * (m + 1 + 2 * yl b) * ‖x‖⁻¹ ^ 2 - 52 * (m + 1 + yl b) * ‖x‖⁻¹ + 676) * re 26 m x * (yn b * yc0 b t * mo (ye0 b t 0) (ye0 b t 1) (ye0 b t 2) x)) fun t k => by rw [← ydeg F h k]; push_cast; /-> t : ℕ;  k : t < 6  ⊢ (long) -/ ring]
  rw [sum_sub_distrib, ← mul_sum, ← mul_sum, harm F h, ← Yf0, Y, re, e1]; push_cast; ring
lemma pW {a} (h : a < 125) : H1 (OR 0 a) ∧ ∀ f, H1 f → hf 0 f (OR 0 a) = ip f (OW 0 13 a) := by rw [OW, Yf11 2]; /-> ⊢ H1 (OR 0 a) ∧ ∀ (f : Space → ℝ), H1 f → hf 0 f (OR 0 a) = ip f (ow 0 97 (Yf 0 (al a)) (rc 13 (ro a))) -/ exact orbW F (q := 0) (by norm_num) h
lemma bW {q a} (k : q < 2) (h : a < 125) : H1 (OR (11+q) a) ∧ ∀ f, H1 f → hf (eps (q+1)) f (OR (11+q) a) = ip f (OW 0 (14+q) a) := by
  rw [OW, OR, Yf11, show 14 + q = 11 + (3 + q) by omega, Yf11]; have := orbW F (q := q+1) (by omega) h; /-> this : H1 (orb 97 (Yf 0 (al a)) (rb (q + 1) (ro a))) ∧ ∀ (f : Space → ℝ), H1 f → hf (eps (q + 1)) f (orb 97 (Yf 0 (al a)) (rb (q + 1) (ro a))) = ip f (ow 0 97 (Yf 0 (al a)) (rg (q + 1) (ro a)))  ⊢ H1 (orb 97 (Yf 0 (al a)) (rc (11 + q) (ro a))) ∧ ∀ (f : Space → ℝ), H1 f → hf (eps (q + 1)) f (orb 97 (Yf 0 (al a)) (rc (11 + q) (ro a))) = ip f (ow 0 97 (Yf 0 (al a)) (rc (11 + (3 + q)) (ro a))) -/ interval_cases q <;> exact this
lemma p_RR {a} (h : a < 125) (x) : OR 0 a x = Yf 0 (al a) x * RR (yl (al a)) (rb 0 (ro a)) ‖x‖ := by
  obtain ⟨h, r, l, -⟩ := F.fAl a h; /-> h : al a < 25;  r : ro a < 31;  l : rl (ro a) = yl (al a) -/ exact orb_RR F h (l ▸ (F.fRb 0 (by norm_num) _ r).2) x
lemma pOrb {a} (h : a < 125) : Orb (OR 0 a) := ⟨(pW F h).1, _, YP F h (.inl rfl), _, RRc 1 _ _, funext fun x => by rw [one_mul, p_RR F h]⟩
lemma pD {a} (ha : a < 125) : D 2 (OR 0 a) =ᵐ[volume] OW 0 9 a + OW 0 10 a := cof ((ne0 0).mono fun x hx => by
  --> ⊢ D 2 (OR 0 a) x = (OW 0 9 a + OW 0 10 a) x
  obtain ⟨h, r, l, -⟩ := F.fAl a ha
  --> h : al a < 25;  r : ro a < 31;  l : rl (ro a) = yl (al a)
  obtain ⟨z1, z⟩ := F.fRb 0 (by norm_num) _ r
  --> z1 : rb 0 (ro a) 96 = 0;  z : ∀ n < rl (ro a), rb 0 (ro a) n = 0
  have x0 := norm_ne_zero_iff.2 hx
  --> x0 : ‖x‖ ≠ 0
  have G := (Gr.sum (range 6) fun t _ => (Gr.mo (ye0 (al a) t 0) (ye0 (al a) t 1) (ye0 (al a) t 2) x).cm (yn (al a) * yc0 (al a) t)).mul (Gr.sum (range 97) fun n _ => (Gr.re 26 (n - yl (al a)) hx).cm (rb 0 (ro a) n))
  simp only [← Yf0] at G
  --> G : Gr (fun x => Yf 0 (al a) x * ∑ i ∈ range 97, rb 0 (ro a) i * re 26 (i - yl (al a)) x) (fun k x => (∑ i ∈ range 6, yn (al a) * yc0 (al a) i * dmo (ye0 (al a) i 0) (ye0 (al a) i 1) (ye0 (al a) i 2) k x) * ∑ i ∈ range 97, rb 0 (ro a) i * re 26 (i - yl (al a)) x + Yf 0 (al a) x * ∑ i ∈ range 97, rb 0 (ro a) i * (un 0 k x * (↑(i - yl (al a)) * re 26 (i - yl (al a) - 1) x + -26 * re 26 (i - yl (al a)) x))) x
  rw [funext (p_RR F ha)]; refine (G.2 2).trans ?_
  --> ⊢ (fun k x => (∑ i ∈ range 6, yn (al a) * yc0 (al a) i * dmo (ye0 (al a) i 0) (ye0 (al a) i 1) (ye0 (al a) i 2) k x) * ∑ i ∈ range 97, rb 0 (ro a) i * re 26 (i - yl (al a)) x + Yf 0 (al a) x * ∑ i ∈ range 97, rb 0 (ro a) i * (un 0 k x * (↑(i - yl (al a)) * re 26 (i - yl (al a) - 1) x + -26 * re 26 (i - yl (al a)) x))) 2 x = (OW 0 9 a + OW 0 10 a) x
  have X : ‖x‖ • hat x = x := by simp [hat, hx]
  have Y := Yhom F h ‖x‖ (hat x); rw [X] at Y
  --> Y : Yf 0 (al a) x = ‖x‖ ^ yl (al a) * Yf 0 (al a) (hat x)
  have Y9 : ∑ t ∈ range 6, yn (al a) * yc0 (al a) t * dmo (ye0 (al a) t 0) (ye0 (al a) t 1) (ye0 (al a) t 2) 2 x = ‖x‖⁻¹ * ‖x‖ ^ yl (al a) * Yf 9 (al a) (hat x) := by
    rw [Yf, mul_sum]; refine sr fun t k => ?_
    --> t : ℕ;  k : t < 6
    --> ⊢ … = ‖x‖⁻¹ * ‖x‖ ^ yl (al a) * (yc 9 (al a) t * mo (ye 9 (al a) t 0) (ye 9 (al a) t 1) (ye 9 (al a) t 2) (hat x))
    rw [← ydeg F h k]; simp [yc, ye, dmo, hat, mo_smul]; cases ye0 (al a) t 2 <;> simp; field_simp; /-> ⊢ yn (al a) * yc0 (al a) t * mo (ye0 (al a) t 0) (ye0 (al a) t 1) n✝ x * ‖x‖ * ‖x‖ ^ (ye0 (al a) t 0 + ye0 (al a) t 1 + n✝) = yn (al a) * yc0 (al a) t * mo (ye0 (al a) t 0) (ye0 (al a) t 1) n✝ x * ‖x‖ ^ (ye0 (al a) t 0 + ye0 (al a) t 1 + (n✝ + 1)) -/ ring
  have Y10 : Yf 10 (al a) (hat x) = un 0 2 x * Yf 0 (al a) (hat x) := (Yk_eq 2 _ _).trans (by simp [hat, un])
  have B := pl_s (rb 0 (ro a)) ‖x‖; simp only [z1, zero_mul, add_zero, pl] at B
  --> B : ∑ x_1 ∈ range 97, (if x_1 = 0 then 0 else rb 0 (ro a) (x_1 - 1)) * ‖x‖ ^ x_1 = ‖x‖ * ∑ n ∈ range 97, rb 0 (ro a) n * ‖x‖ ^ n
  have R : pl 97 (rc 10 (ro a)) ‖x‖ = ∑ n ∈ range 97, (n - yl (al a) - 26 * ‖x‖) * (rb 0 (ro a) n * ‖x‖ ^ n) := by
    simp only [pl, show ∀ n, rc 10 (ro a) n = (n - rl (ro a)) * rb 0 (ro a) n - 26 * rs 0 (ro a) n from fun _ => rfl, rs, l, sub_mul, sum_sub_distrib, mul_assoc, ← mul_sum, B]
  simp only [Y9, Y, Pi.add_apply, OW, ow, orb, Y10, R, re_pred _ _ hx]; simp only [pl, show rc 9 = rb 0 from rfl, mul_sum, sum_mul, ← sum_add_distrib]
  refine sc fun n => ?_
  --> n : ℕ  ⊢ (long)
  by_cases e : n < yl (al a); /-> e : n < yl (al a)  ⊢ (long) -/ simp [z n (l ▸ e)]
  --> e : ¬n < yl (al a)  ⊢ (long)
  obtain ⟨m, rfl⟩ := Nat.exists_eq_add_of_le (not_lt.1 e)
  --> m : ℕ;  e : ¬yl (al a) + m < yl (al a)  ⊢ (long)
  rw [Nat.add_sub_cancel_left, re, e1]; push_cast; field_simp; /-> ⊢ ‖x‖ ^ yl (al a) * rb 0 (ro a) (yl (al a) + m) * ‖x‖ ^ m * (Yf 9 (al a) (hat x) + Yf 0 (al a) (hat x) * un 0 2 x * (↑m + -(‖x‖ * 26))) = rb 0 (ro a) (yl (al a) + m) * ‖x‖ ^ (yl (al a) + m) * (Yf 9 (al a) (hat x) + Yf 0 (al a) (hat x) * un 0 2 x * (↑(yl (al a)) + ↑m - ↑(yl (al a)) - ‖x‖ * 26)) -/ ring)
lemma pOB : OB 125 (OR 0) (-21.3) hL ∧ OB 125 (OR 0) (-338) KL := by
  have e (q) (k : q < 2) (i) (hi : i < 125) (j) (hj : j < 125) : hf (eps (q+1)) (OR (11+q) i) (OR (11+q) j) = Bm q j i := ((bW F k hj).2 _ (bW F k hi).1).trans (Ov1 _ _ _ _)
  have L (q) (k : q < 2) (m) (hm : m ≤ 125) (ix) := lehmann (g := OW 0 (14+q)) (A := fun i j => if q = 0 then hL i j else KL i j) (pON F) hm (fun i h => (bW F k h).1) (fun _ _ => OWS _ _ _) (fun i h => (bW F k h).2) (e q k) ix (by simp only [Ov1, Ov_eq]; exact (F.fLe q k).1) (F.fLe q k).2
  --> L : ∀ q < 2, ∀ m ≤ 125, (∀ f ∈ H1S, 0 ≤ hf (eps (q + 1)) f f + ∑ i ∈ range m, hf (eps (q + 1)) f (OR (11 + q) i) ^ 2) → OB 125 (OR 0) (eps (q + 1)) fun i j => if q = 0 then hL i j else KL i j
  exact ⟨L 0 (by norm_num) 14 (by norm_num) fun f a => index_bd (k := 6.5) (by norm_num) 3 (by norm_num) (by norm_num [eps]) (by decide +kernel) (fun i h => (bW F (q := 0) (by norm_num) (by omega)).1) (fun x => (F.fSy.1 x).trans_eq (qfA fun i _ j _ => by rw [e 0 (by norm_num) i (by omega) j (by omega)]; rfl)) a,
    L 1 (by norm_num) 0 (by norm_num) fun f a => by rw [sum_range_zero, add_zero]; /-> f : Space → ℝ;  a : f ∈ H1S  ⊢ 0 ≤ hf (eps (1 + 1)) f f -/ exact K0 a⟩
lemma Gen_eq {e u1 a1 u2 a2 u3 a3 u4 a4} (he : e < 2) (h1 : u1 = 0 ∧ a1 < 125 ∨ u1 < 9 ∧ a1 < 9) (h2 : u2 = 0 ∧ a2 < 125 ∨ u2 < 9 ∧ a2 < 9) (h3 : u3 = 0 ∧ a3 < 125 ∨ u3 < 9 ∧ a3 < 9) (h4 : u4 = 0 ∧ a4 < 125 ∨ u4 < 9 ∧ a4 < 9) :
    kr (2*e) (tp (OR u1 a1) (OR u2 a2)) (tp (OR u3 a3) (OR u4 a4)) = Gen e u1 a1 u2 a2 u3 a3 u4 a4 := by
  have T {u a} (h : u = 0 ∧ a < 125 ∨ u < 9 ∧ a < 9) : OR u a = orb 46 (Yf u (al a)) (rc u (ro a)) := by
    ext x; simp only [OR, orb, pl]; congr 2; symm
    --> x : Space  ⊢ ∑ n ∈ range 46, rc u (ro a) n * ‖x‖ ^ n = ∑ n ∈ range 97, rc u (ro a) n * ‖x‖ ^ n
    exact sum_subset (range_mono (by norm_num)) fun n i j => by simp [(F.fRc u (by omega) _ (F.fAl a (by omega)).2.1 n (mem_range.1 i)).resolve_left (by simpa using j)]
  have P {u a} (h : u = 0 ∧ a < 125 ∨ u < 9 ∧ a < 9) := YP F (u := u) (a := a) (by omega) (by omega)
  --> P : ∀ {u a : ℕ}, u = 0 ∧ a < 125 ∨ u < 9 ∧ a < 9 → Yf u (al a) ∈ Pol 4
  have Q (l a b) : Q1 e l a b = R1 (2*e) l a b := by
    have q : Q0 = R0 := by ext; /-> ⊢ Q0 x✝³ x✝² x✝¹ x✝ = R0 x✝³ x✝² x✝¹ x✝ -/ simp only [Q0, R0, Jt_eq, gm]
    clear * - he q; interval_cases e <;> simp [Q1, R1, ka, kb, q]
  rw [T h1, T h2, T h3, T h4, kr_orb (by clear * - he; omega) (P h1) (P h2) (P h3) (P h4)]
  --> ⊢ ∑ l ∈ range 9, Ang l (Yf u1 (al a1) * Yf u3 (al a3)) (Yf u2 (al a2) * Yf u4 (al a4)) * qf (2 * 46) (R1 (2 * e) l) (conv 46 (rc u1 (ro a1)) (rc u3 (ro a3))) (conv 46 (rc u2 (ro a2)) (rc u4 (ro a4))) = Gen e u1 a1 u2 a2 u3 a3 u4 a4
  simp only [Gen, mom_eq, Q, mu]; refine sc fun l => congrArg₂ _ rfl ?_
  --> l : ℕ
  --> ⊢ … = ∑ x ∈ range 92, cv u1 (ro a1) u3 (ro a3) x * ∑ x_1 ∈ range 92, R1 (2 * e) l x x_1 * cv u2 (ro a2) u4 (ro a4) x_1
  simp only [qf, mul_assoc, ← mul_sum]; /-> ⊢ ∑ x ∈ range (2 * 46), conv 46 (rc u1 (ro a1)) (rc u3 (ro a3)) x * ∑ i ∈ range (2 * 46), R1 (2 * e) l x i * conv 46 (rc u2 (ro a2)) (rc u4 (ro a4)) i = … -/ rfl
lemma Rv_eq {e a b c d} (he : e < 2) (h1 : a < 125) (h2 : b < 125) (h3 : c < 125) (h4 : d < 125) : kr (2*e) (tp (OR 0 a) (OR 0 b)) (tp (OR 0 c) (OR 0 d)) = Rv e a b c d := by
  rw [Gen_eq F he (.inl ⟨rfl, h1⟩) (.inl ⟨rfl, h2⟩) (.inl ⟨rfl, h3⟩) (.inl ⟨rfl, h4⟩)]; /-> ⊢ Gen e 0 a 0 b 0 c 0 d = Rv e a b c d -/ simp only [Gen, Rv, AnT, anT, anF, momT, RaT, RaF, hT, cvT, mul_zero]
lemma kw_eq {i} (h : i < 125) : kw (OR 0 i) = ∑ u ∈ range 4, tp (OR u i) (OR (u+4) 0) := by
  have A (k : Fin 3) (x : Space) : OR (k+1) i x = x k * OR 0 i x := by
    have B := pl_s (rb 0 (ro i)) ‖x‖; simp only [(F.fRb 0 (by norm_num) _ (F.fAl i h).2.1).1, zero_mul, add_zero] at B
    --> B : pl 97 (fun n => if n = 0 then 0 else rb 0 (ro i) (n - 1)) ‖x‖ = ‖x‖ * pl 97 (rb 0 (ro i)) ‖x‖
    have X : x k = ‖x‖ * hat x k := by by_cases e : x = 0 <;> simp [hat, e]
    simp only [OR, orb, Yk_eq, show rc (k+1) (ro i) = fun n => if n = 0 then 0 else rb 0 (ro i) (n-1) by fin_cases k <;> rfl, B, X, show rc 0 = rb 0 from rfl]; /-> ⊢ (hat x).ofLp k * Yf 0 (al i) (hat x) * (‖x‖ * pl 97 (rb 0 (ro i)) ‖x‖ * e1 x) = ‖x‖ * (hat x).ofLp k * (Yf 0 (al i) (hat x) * (pl 97 (rb 0 (ro i)) ‖x‖ * e1 x)) -/ ring
  have B (k : Fin 3) (x) : OR (k+5) 0 x = -26 * un 0 k x * e1 x := by fin_cases k <;> simp [OR, orb, Yf, yc, ye, rc, pl, kx, mo, un, hat] <;> ring
  have C (x) : OR 4 0 x = (26 * ‖x‖ - 1) * e1 x := by simp [OR, orb, Yf, yc, ye, rc, pl, kx, mo, sub_mul]
  ext z; rw [Finset.sum_apply, sum_range_succ', sum_range]; simp only [tp, A, B, zero_add, C]; simp only [kw, ky, Fin.sum_univ_three]; /-> z : S2  ⊢ OR 0 i z.1 * ((26 * ‖z.2‖ - 1 - 26 * (z.1.ofLp 0 * un 0 0 z.2 + z.1.ofLp 1 * un 0 1 z.2 + z.1.ofLp 2 * un 0 2 z.2)) * e1 z.2) = z.1.ofLp 0 * OR 0 i z.1 * (-26 * un 0 0 z.2 * e1 z.2) + z.1.ofLp 1 * OR 0 i z.1 * (-26 * un 0 1 z.2 * e1 z.2) + z.1.ofLp 2 * OR 0 i z.1 * (-26 * un 0 2 z.2 * e1 z.2) + OR 0 i z.1 * ((26 * ‖z.2‖ - 1) * e1 z.2) -/ ring
end
lemma sum_flat (m n) (f : ℕ → ℝ) : ∑ k ∈ range (m * n), f k = ∑ a ∈ range m, ∑ b ∈ range n, f (a * n + b) := by
  induction m with
  | zero => simp
  | succ m h => rw [add_one_mul, sum_range_add, h, sum_range_succ]
lemma dm (a : ℕ) {b n : ℕ} (h : b < n) : (a * n + b) / n = a ∧ (a * n + b) % n = b := (Nat.div_mod_unique (by omega)).2 ⟨by ring, h⟩
lemma sum_fl (f : M2) : ∑ k ∈ range 15625, f (k / 125) (k % 125) = ∑ a ∈ range 125, ∑ b ∈ range 125, f a b := (sum_flat 125 125 _).trans (sc fun a => sr fun b h => by simp only [dm a h])
lemma qq_fl (W x y) : qq 125 W x y = qf 15625 (fun k n => W (k / 125) (k % 125) (n / 125) (n % 125)) (fun k => x (k / 125) (k % 125)) fun k => y (k / 125) (k % 125) := by
  rw [qq, ← sum_fl]; /-> ⊢ ∑ k ∈ range 15625, ∑ c ∈ range 125, ∑ d ∈ range 125, x (k / 125) (k % 125) * W (k / 125) (k % 125) c d * y c d = … -/ exact sc fun k => (sum_fl _).symm
lemma qq_fl2 (W : M2) (x y) : qq 125 (fun a b c d => W (a * 125 + b) (c * 125 + d)) x y = qf 15625 W (fun k => x (k / 125) (k % 125)) fun k => y (k / 125) (k % 125) := by simp only [qq_fl, Nat.div_add_mod']
def Blk (N : ℕ) (l p s : ℕ → ℕ) (m : ℕ → ℕ → ℕ) := (∀ k < N, l k < 8 ∧ p k < s (l k) ∧ m (l k) (p k) = k) ∧ ∀ b < 8, ∀ j < s b, m b j < N ∧ l (m b j) = b ∧ p (m b j) = j
lemma Blk.sif {N l p s m} (h : Blk N l p s m) {b} (hb : b < 8) (f : ℕ → ℝ) : ∑ k ∈ range N, (if l k = b then f k else 0) = ∑ j ∈ range (s b), f (m b j) := by
  rw [← sum_filter]; symm; have := h.1; have := h.2 b hb
  --> this✝ : ∀ k < N, l k < 8 ∧ p k < s (l k) ∧ m (l k) (p k) = k
  --> this : ∀ j < s b, m b j < N ∧ l (m b j) = b ∧ p (m b j) = j
  --> ⊢ ∑ j ∈ range (s b), f (m b j) = ∑ a ∈ range N with l a = b, f a
  apply sum_nbij' (m b) p <;> grind
lemma Blk.sum {N l p s m} (h : Blk N l p s m) {b} (hb : b < 8) {f : ℕ → ℝ} (z : ∀ k < N, l k = b ∨ f k = 0) : ∑ k ∈ range N, f k = ∑ j ∈ range (s b), f (m b j) := by
  rw [← h.sif hb]; /-> ⊢ ∑ k ∈ range N, f k = ∑ k ∈ range N, if l k = b then f k else 0 -/ exact sr fun k a => by rcases z k a with e | e <;> simp [e]
lemma Blk.ps {N l p s m} (h : Blk N l p s m) {A : M2} (z : ∀ k < N, ∀ n < N, l k = l n ∨ A k n = 0) (P : ∀ b < 8, PS (s b) fun i j => A (m b i) (m b j)) : PS N A := fun x => by
  --> ⊢ 0 ≤ qf N A x x
  rw [qf, ← sum_fiberwise_of_maps_to (t := range 8) (g := l) fun k a => mem_range.2 (h.1 k (mem_range.1 a)).1]
  --> ⊢ 0 ≤ ∑ j ∈ range 8, ∑ i ∈ range N with l i = j, ∑ j ∈ range N, x i * A i j * x j
  refine sum_nonneg fun b hb => ?_; rw [mem_range] at hb
  rw [sum_filter, h.sif hb]; refine (P b hb fun i => x (m b i)).trans_eq (sr fun i hi => ?_)
  --> i : ℕ;  hi : i < s b
  --> ⊢ ∑ j ∈ range (s b), (fun i => x (m b i)) i * (fun i j => A (m b i) (m b j)) i j * (fun i => x (m b i)) j = ∑ j ∈ range N, x (m b i) * A (m b i) j * x j
  obtain ⟨u, v, -⟩ := h.2 b hb i hi
  --> u : m b i < N;  v : l (m b i) = b
  rw [h.sum hb fun n a => (z _ u n a).imp (by omega) fun e => by simp [e]]
def PPf (k : ℕ) : F2 := tp (OR 0 (k / 125)) (OR 0 (k % 125))
lemma PPD (k) (_ : k < 15625) : PPf k ∈ DecS := tpD (ORD _ _) (ORD _ _)
lemma ipD : SF (DecS (E := S2)) ip := ipF.mono fun _ h => Dec.sq h
def dt (x y : ℕ → ℝ) := ∑ k ∈ range 15625, x k * y k
def Klf (x : ℕ → ℝ) (k : ℕ) := ∑ d ∈ range 125, KL (k % 125) d * x (k / 125 * 125 + d)
lemma Klf_q (x y) : dt x (Klf y) = ∑ a ∈ range 125, qf 125 KL (fun b => x (a * 125 + b)) fun b => y (a * 125 + b) := (sum_flat 125 125 _).trans (sc fun a => sr fun b h => by simp only [Klf, dm a h, mul_sum, mul_assoc])
lemma s_lc (n m) (t x : ℕ → ℝ) (T : M2) : ∑ k ∈ range n, (∑ i ∈ range m, t i * T i k) * x k = ∑ i ∈ range m, t i * ∑ k ∈ range n, T i k * x k := by simp only [sum_mul, mul_sum, mul_assoc]; /-> ⊢ ∑ x_1 ∈ range n, ∑ x_2 ∈ range m, t x_2 * (T x_2 x_1 * x x_1) = ∑ x_1 ∈ range m, ∑ i ∈ range n, t x_1 * (T x_1 i * x i) -/ exact sum_comm
section
variable (F : Facts)
include F
lemma Wk_eq (t) {k n} (h : n < 15625) : Wk t k n = if blk k = blk n then ∑ m ∈ range (mr t), Gd t m k * Gd t m n else 0 := by
  unfold Wk Wt; split_ifs with e; rw [e, (F.fBk.1 n h).2.2]; /-> e : ¬blk k = blk n  ⊢ 0 = 0 -/ rfl
lemma Wq (t c) : qf 15625 (Wk t) c c = ∑ m ∈ range (8 * mr t), dt (Gf t m) c * dt (Gf t m) c := by
  rw [sc (g := fun m => qf 15625 (fun i j => Gf t m i * Gf t m j) c c) fun m => by rw [qf_rk, dt, sc fun k => mul_comm (Gf t m k) (c k)], ← qf_sum]; refine qfA fun k a n b => ?_
  --> k : ℕ;  a : k < 15625;  n : ℕ;  b : n < 15625
  --> ⊢ Wk t k n = ∑ k_1 ∈ range (8 * mr t), Gf t k_1 k * Gf t k_1 n
  rw [Wk_eq F t b, sum_flat, sum_comm, sr (f := fun y => ∑ x ∈ range 8, _) (g := fun m => if blk k = blk n then Gd t m k * Gd t m n else 0) fun m h => ?_]; /-> ⊢ (if blk k = blk n then ∑ m ∈ range (mr t), Gd t m k * Gd t m n else 0) = ∑ i ∈ range (mr t), if blk k = blk n then Gd t i k * Gd t i n else 0 -/ simp
  --> m : ℕ;  h : m < mr t
  --> ⊢ ∑ x ∈ range 8, Gf t (x * mr t + m) k * Gf t (x * mr t + m) n = if blk k = blk n then Gd t m k * Gd t m n else 0
  simp only [Gf, dm _ h]; /-> ⊢ (∑ x ∈ range 8, (if blk k = x then Gd t m k else 0) * if blk n = x then Gd t m n else 0) = … -/ simp [(F.fBk.1 n b).1, mul_ite, ite_mul]
lemma gRg_eq {t} (ht : t < 2) {m n} (hm : m < 8 * mr t) (hn : n < 8 * mr t) : qf 15625 Rk (gF t m) (gF t n) = gRg t m n := by
  have B : Blk 15625 blk bpos bsz bmem := F.fBk
  have d {m} (h : m < 8 * mr t) : m / mr t < 8 := Nat.div_lt_of_lt_mul (by omega)
  simp only [qf, mul_assoc, ← mul_sum]
  --> ⊢ ∑ x ∈ range 15625, gF t m x * ∑ i ∈ range 15625, Rk x i * gF t n i = gRg t m n
  rw [B.sum (d hm) fun k a => (F.fGz t ht m hm k a).imp id fun e => by simp [e], gRg]
  --> ⊢ ∑ j ∈ range (bsz (m / mr t)), gF t m (bmem (m / mr t) j) * ∑ i ∈ range 15625, Rk (bmem (m / mr t) j) i * gF t n i = if m / mr t = n / mr t then ∑ j ∈ range (bsz (m / mr t)), gT t m j * RG t (bmem (m / mr t) j) (n % mr t) else 0
  split_ifs with e
  --> e : m / mr t = n / mr t
  --> ⊢ ∑ j ∈ range (bsz (m / mr t)), gF t m (bmem (m / mr t) j) * ∑ i ∈ range 15625, Rk (bmem (m / mr t) j) i * gF t n i = ∑ j ∈ range (bsz (m / mr t)), gT t m j * RG t (bmem (m / mr t) j) (n % mr t)
  · refine sr fun j h => ?_
    --> j : ℕ;  h : j < bsz (m / mr t)
    --> ⊢ gF t m (bmem (m / mr t) j) * ∑ i ∈ range 15625, Rk (bmem (m / mr t) j) i * gF t n i = gT t m j * RG t (bmem (m / mr t) j) (n % mr t)
    obtain ⟨u, v, -⟩ := B.2 _ (d hm) j h
    --> u : bmem (m / mr t) j < 15625;  v : blk (bmem (m / mr t) j) = m / mr t
    rw [B.sum (d hn) fun k a => (F.fGz t ht n hn k a).imp id fun e => by simp [e]]
    --> ⊢ gF t m (bmem (m / mr t) j) * ∑ j_1 ∈ range (bsz (n / mr t)), Rk (bmem (m / mr t) j) (bmem (n / mr t) j_1) * gF t n (bmem (n / mr t) j_1) = …
    simp only [RG, Rb, v]; /-> ⊢ … = gT t m j * if n % mr t < mr t then ∑ x ∈ range (bsz (m / mr t)), Rk (bmem (m / mr t) j) (bmem (m / mr t) x) * gT t (m / mr t * mr t + n % mr t) x else 0 -/ simp only [e, Nat.div_add_mod', gT, hm, hn, Nat.mod_lt n (show 0 < mr t by omega), if_true]
  --> e : ¬m / mr t = n / mr t
  --> ⊢ ∑ j ∈ range (bsz (m / mr t)), gF t m (bmem (m / mr t) j) * ∑ i ∈ range 15625, Rk (bmem (m / mr t) j) i * gF t n i = 0
  · refine sum_eq_zero fun j h => mul_eq_zero_of_right _ (sum_eq_zero fun k a => ?_)
    --> j : ℕ;  h : j ∈ range (bsz (m / mr t));  k : ℕ;  a : k ∈ range 15625
    --> ⊢ Rk (bmem (m / mr t) j) k * gF t n k = 0
    rw [mem_range] at h a
    --> h : j < bsz (m / mr t);  a : k < 15625
    obtain ⟨u, v, -⟩ := B.2 _ (d hm) j h
    --> u : bmem (m / mr t) j < 15625;  v : blk (bmem (m / mr t) j) = m / mr t
    have := F.fGz t ht n hn k a; have := F.fRz _ u k a; /-> this✝ : blk k = n / mr t ∨ gF t n k = 0;  this : blk (bmem (m / mr t) j) = blk k ∨ Rk (bmem (m / mr t) j) k = 0 -/ grind
lemma gfun {t} (ht : t < 2) (x : ℕ → ℝ) : ∃ g ∈ DecS, kr 2 g g = qf (8 * mr t) (gRg t) x x ∧ ∀ f ∈ DecS, ip f g = ∑ m ∈ range (8 * mr t), x m * dt (gF t m) fun k => ip f (PPf k) := by
  refine ⟨lc 15625 (fun k => ∑ m ∈ range (8 * mr t), x m * gF t m k) PPf, lc_mem _ PPD, ?_, fun f a => by rw [(ipD.r a).lc _ PPD, s_lc]; /-> f : S2 → ℝ;  a : f ∈ DecS  ⊢ ∑ i ∈ range (8 * mr t), x i * ∑ k ∈ range 15625, gF t i k * ip f (PPf k) = … -/ rfl⟩
  --> ⊢ kr 2 (lc 15625 (fun k => ∑ m ∈ range (8 * mr t), x m * gF t m k) PPf) (lc 15625 (fun k => ∑ m ∈ range (8 * mr t), x m * gF t m k) PPf) = qf (8 * mr t) (gRg t) x x
  rw [(krF 2).lc _ _ PPD PPD, qfA (B := Rk) (A := fun i j => kr 2 (PPf i) (PPf j)) fun k a n b => Rv_eq F (e := 1) (by omega) (by omega) (by omega) (by omega) (by omega), qf_lc]
  --> ⊢ qf (8 * mr t) (fun i j => qf 15625 Rk (gF t i) (gF t j)) x x = qf (8 * mr t) (gRg t) x x
  exact qfA fun m a n b => gRg_eq F ht a b
lemma WQ (t) (f : F2) : qq 125 (fun a b c d => Wk t (a * 125 + b) (c * 125 + d)) (fun a b => ip f (tp (OR 0 a) (OR 0 b))) (fun a b => ip f (tp (OR 0 a) (OR 0 b))) = ∑ m ∈ range (8 * mr t), dt (Gf t m) (fun k => ip f (PPf k)) * dt (Gf t m) fun k => ip f (PPf k) := by
  rw [qq_fl2, Wq F]; /-> ⊢ (∑ m ∈ range (8 * mr t), (dt (Gf t m) fun k => ip f (tp (OR 0 (k / 125)) (OR 0 (k % 125)))) * dt (Gf t m) fun k => ip f (tp (OR 0 (k / 125)) (OR 0 (k % 125)))) = … -/ simp only [PPf]
lemma PB0 : PBd (OR 0) 0 Wu := fun f a _ K _ => by
  --> ⊢ (qq 125 Wu (fun a b => ip f (tp (OR 0 a) (OR 0 b))) fun a b => ip f (tp (OR 0 a) (OR 0 b))) ≤ kr 0 f f + 0 * K + 1e-6 * ip f f
  unfold Wu; refine (WQ F 0 f).trans_le ?_
  --> ⊢ (∑ m ∈ range (8 * mr 0), (dt (Gf 0 m) fun k => ip f (PPf k)) * dt (Gf 0 m) fun k => ip f (PPf k)) ≤ kr 0 f f + 0 * K + 1e-6 * ip f f
  obtain ⟨g, b, u, v⟩ := gfun F (t := 0) (by omega) fun m => dt (Gf 0 m) fun k => ip f (PPf k)
  --> g : S2 → ℝ;  b : g ∈ DecS
  --> u : kr 2 g g = qf (8 * mr 0) (gRg 0) (fun m => dt (Gf 0 m) fun k => ip f (PPf k)) fun m => dt (Gf 0 m) fun k => ip f (PPf k)
  --> v : ∀ f_1 ∈ DecS, ip f_1 g = ∑ m ∈ range (8 * mr 0), (dt (Gf 0 m) fun k => ip f (PPf k)) * dt (gF 0 m) fun k => ip f_1 (PPf k)
  have P := (show PS (8 * mr 0) (fun m n => dl m n - gRg 0 m n) from F.fP0) fun m => dt (Gf 0 m) fun k => ip f (PPf k)
  --> P : 0 ≤ qf (8 * mr 0) (fun m n => dl m n - gRg 0 m n) (fun m => dt (Gf 0 m) fun k => ip f (PPf k)) fun m => dt (Gf 0 m) fun k => ip f (PPf k)
  rw [qf_sub, qf_dl] at P
  --> P : 0 ≤ (∑ i ∈ range (8 * mr 0), (dt (Gf 0 i) fun k => ip f (PPf k)) * dt (Gf 0 i) fun k => ip f (PPf k)) - qf (8 * mr 0) (gRg 0) … …
  have := pair0 a b; rw [v f a, show gF 0 = Gf 0 by ext; simp [gF]] at this; /-> this : (2 * ∑ m ∈ range (8 * mr 0), (dt (Gf 0 m) fun k => ip f (PPf k)) * dt (Gf 0 m) fun k => ip f (PPf k)) - kr 2 g g ≤ kr 0 f f -/ linarith [ip0 f]
lemma PB1 : PBd (OR 0) 0.145 Wd := fun f a h K I => by
  --> ⊢ (qq 125 Wd (fun a b => ip f (tp (OR 0 a) (OR 0 b))) fun a b => ip f (tp (OR 0 a) (OR 0 b))) ≤ kr 0 f f + 0.145 * K + 1e-6 * ip f f
  let cc (f : F2) (k) := ip f (PPf k)
  obtain ⟨x, hx⟩ : ∃ x : ℕ → ℝ, ∀ m, dt (Gf 1 m) (cc f) = x m := ⟨_, fun _ => rfl⟩
  obtain ⟨g, b, u, v⟩ := gfun F (t := 1) (by omega) x
  --> g : S2 → ℝ;  b : g ∈ DecS;  u : kr 2 g g = qf (8 * mr 1) (gRg 1) x x
  --> v : ∀ f ∈ DecS, ip f g = ∑ m ∈ range (8 * mr 1), x m * dt (gF 1 m) fun k => ip f (PPf k)
  let s (i) := ∑ m ∈ range 224, x m * T3 m i
  have O (i) (_ : i < 9) := ORD 0 i
  --> O : ∀ i < 9, OR 0 i ∈ DecS
  have P := pair1 (pON F) (fun _ _ => ORD _ _) (pOB F).2 F.fSy.2.1 a b (lc_mem s O) h I
  have ek : kw (lc 9 s (OR 0)) = lc 9 s fun i => kw (OR 0 i) := by ext z; /-> z : S2  ⊢ kw (lc 9 s (OR 0)) z = lc 9 s (fun i => kw (OR 0 i)) z -/ simp only [lc_ap, kw, sum_mul, mul_assoc]
  have eh : hw (lc 9 s (OR 0)) = lc 9 s fun i => hw (OR 0 i) := by ext z; /-> z : S2  ⊢ hw (lc 9 s (OR 0)) z = lc 9 s (fun i => hw (OR 0 i)) z -/ simp only [lc_ap, hw, sum_mul, mul_assoc]
  have en : nr (lc 9 s (OR 0)) = lc 9 s fun i => nr (OR 0 i) := by ext z; /-> z : Space  ⊢ nr (lc 9 s (OR 0)) z = lc 9 s (fun i => nr (OR 0 i)) z -/ simp only [lc_ap, nr, mul_sum, mul_left_comm]
  have kD (i) (_ : i < 9) : kw (OR 0 i) ∈ DecS := kwD (ORD _ _)
  have wD (i) (_ : i < 9) : hw (OR 0 i) ∈ DecS := hwD (ORD _ _)
  have nS (i) (_ : i < 9) : nr (OR 0 i) ∈ SqS := (Tame.norm.dec (ORD _ _)).sq
  have tD (i u) (_ : u ∈ range 4) := tpD (ORD u i) (ORD (u+4) 0)
  --> tD : ∀ (i u : ℕ), u ∈ range 4 → tp (OR u i) (OR (u + 4) 0) ∈ DecS
  have X (i) (hi : i < 9) : ip (kw (OR 0 i)) g = ∑ m ∈ range 224, x m * gX m i := (v _ (kD i hi)).trans (sc fun m => congrArg _ (sr fun k hk => by
    --> i : ℕ;  hi : i < 9;  m k : ℕ;  hk : k < 15625
    --> ⊢ gF 1 m k * (fun k => ip (kw (OR 0 i)) (PPf k)) k = gF 1 m k * Xw i k
    dsimp only; rw [kw_eq F (by omega), ipc, (ipD.r (PPD k hk)).sum _ (tD i)]; /-> ⊢ gF 1 m k * ∑ i_1 ∈ range 4, ip (PPf k) (tp (OR i_1 i) (OR (i_1 + 4) 0)) = gF 1 m k * Xw i k -/ simp only [PPf, tp_ip, Ov2, Xw]))
  have Y (i) (hi : i < 9) (j) (hj : j < 9) : kr 0 (kw (OR 0 i)) (kw (OR 0 j)) = ∑ u ∈ range 4, ∑ v ∈ range 4, Gen 0 u i (u+4) 0 v j (v+4) 0 := by
    rw [kw_eq F (i := i) (by omega), ((krF 0).l (kD j hj)).sum _ (tD i)]; refine sr fun u _ => ?_
    --> u : ℕ;  x✝ : u < 4
    --> ⊢ kr 0 (tp (OR u i) (OR (u + 4) 0)) (kw (OR 0 j)) = ∑ v ∈ range 4, Gen 0 u i (u + 4) 0 v j (v + 4) 0
    rw [kw_eq F (by omega), ((krF 0).r (tpD (ORD _ _) (ORD _ _))).sum _ (tD j)]
    --> ⊢ ∑ i_1 ∈ range 4, kr 0 (tp (OR u i) (OR (u + 4) 0)) (tp (OR i_1 j) (OR (i_1 + 4) 0)) = …
    exact sr fun v _ => Gen_eq F (e := 0) (by omega) (by omega) (by omega) (by omega) (by omega)
  have C (i) (hi : i < 9) (k) (hk : k < 15625) : ip (hw (OR 0 i)) (PPf k) = Cw i k := by
    trans kr (2*1) (PPf k) (tp (OR 0 i) (OR 8 0))
    --> ⊢ ip (hw (OR 0 i)) (PPf k) = kr (2 * 1) (PPf k) (tp (OR 0 i) (OR 8 0))
    · exact ic fun z => by simp only [mul_one, sq, mul_self_div_self, OR8, hw, hy, tp, r12]; /-> z : S2  ⊢ OR 0 i z.1 * (‖z.2 - z.1‖ * e1 z.2) * PPf k z = ‖z.2 - z.1‖ * (PPf k z * (OR 0 i z.1 * e1 z.2)) -/ ring
    --> ⊢ kr (2 * 1) (PPf k) (tp (OR 0 i) (OR 8 0)) = Cw i k
    rw [PPf, Gen_eq F (by omega) (by omega) (by omega) (by omega) (by omega)]; /-> ⊢ Gen 1 0 (k / 125) 0 (k % 125) 0 i 8 0 = Cw i k -/ simp only [Gen, Cw, AnT, anT, anF, momT, RaF, hT, cvT, mul_zero, mul_one]
  have KS : SF ⊤ fun x y => dt x (Klf y) := .of (fun x y => by simp only [Klf_q]; exact sc fun _ => qf_sy (fun i a j b => (F.fSy.2.2 i a j b).2) _ _) fun _ => ⟨fun _ _ => by simp only [dt, Pi.add_apply, add_mul, sum_add_distrib], fun _ _ _ => by simp only [dt, Pi.smul_apply, smul_eq_mul, mul_sum, mul_assoc]⟩
  have KQ (f : F2) (c : ℕ → ℝ) (e : ∀ k < 15625, ip f (PPf k) = c k) : ∑ i ∈ range 125, qf 125 KL (fun j => ip f (tp (OR 0 i) (OR 0 j))) (fun j => ip f (tp (OR 0 i) (OR 0 j))) = dt c (Klf c) := by
    rw [Klf_q]; /-> ⊢ … = ∑ a ∈ range 125, qf 125 KL (fun b => c (a * 125 + b)) fun b => c (a * 125 + b) -/ refine sr fun i _ => qf_congr (fun _ _ _ _ => rfl) ?_ ?_ <;> (intro j h; rw [← e _ (by omega)]; simp only [PPf, dm i h])
  have cT (i) (_ : i < 9) : Cw i ∈ (⊤ : Submodule ℝ (ℕ → ℝ)) := trivial
  rw [ek, eh, en, KQ _ (cc f - lc 9 s Cw) fun k hk => by rw [(ipD.l (PPD k hk)).sub a (lc_mem _ wD), (ipD.l (PPD k hk)).lc _ wD, Pi.sub_apply, lc_ap, sr fun i hi => by rw [C i hi k hk]],
    KS.sub trivial trivial, KS.lc _ _ cT cT, (KS.r (g := cc f) trivial).lc _ cT, (krF 0).lc _ _ kD kD, qfA Y, ipF.lc _ _ nS nS, ipc g, (ipD.l b).lc _ kD, sr (f := fun i => s i * ip _ g) fun i hi => by rw [X i hi],
    ON.lcs ⟨fun i _ => (pON F).sq i (by omega), fun i _ j _ => (pON F).on i (by omega) j (by omega)⟩, ← OR8, u] at P
  simp only [Ov2, Ov4] at P
  have Q := (show PS 224 (fun m n => dl m n - gRg 1 m n + 0.29 * (∑ i ∈ range 9, gX m i * T3 n i) - qf 9 Yw (T3 m) (T3 n)) from F.fP1) x
  --> Q : 0 ≤ qf 224 (fun m n => dl m n - gRg 1 m n + 0.29 * ∑ i ∈ range 9, gX m i * T3 n i - qf 9 Yw (T3 m) (T3 n)) x x
  rw [qf_sub, qf_add, qf_sub, qf_mul, qf_dl, ← qf_lc, qf_sum] at Q; simp only [qf_rk] at Q
  --> Q : 0 ≤ ∑ i ∈ range 224, x i * x i - qf 224 (gRg 1) x x + 0.29 * ∑ x_1 ∈ range 9, (∑ i ∈ range 224, x i * gX i x_1) * ∑ i ∈ range 224, x i * T3 i x_1 - qf 9 Yw (fun k => ∑ i ∈ range 224, x i * T3 i k) fun k => ∑ i ∈ range 224, x i * T3 i k
  rw [sc (s := range 9) (g := fun i => s i * ∑ m ∈ range 224, x m * gX m i) fun i => mul_comm _ _] at Q
  --> Q : 0 ≤ … + 0.29 * ∑ i ∈ range 9, s i * ∑ m ∈ range 224, x m * gX m i - …
  have Yq : qf 9 Yw s s = 0.021025 * qf 9 (fun i j => ∑ u ∈ range 4, ∑ v ∈ range 4, Gen 0 u i (u+4) 0 v j (v+4) 0) s s + (0.0725 * Ov 2 8 0 8 0 + 6e-7 * Ov 4 8 0 8 0) * qf 9 dl s s + 6e-7 * Ov 2 8 0 8 0 * qf 9 (fun i j => Ov 4 0 i 0 j) s s - 0.145 * qf 9 (fun i j => dt (Cw i) (Klf (Cw j))) s s := by
    simp only [← qf_mul, ← qf_add, ← qf_sub]; /-> ⊢ qf 9 Yw s s = qf 9 (fun i j => 21025e-6 * … + … * dl i j + 6e-7 * Ov 2 8 0 8 0 * Ov 4 0 i 0 j - 0.145 * dt (Cw i) (Klf (Cw j))) s s -/ exact qfA fun i _ j _ => by simp only [Yw, dt, KC, Klf, kx_eq]
  rw [qf_dl] at Yq
  --> Yq : qf 9 Yw s s = … + … * ∑ i ∈ range 9, s i * s i + … - …
  have G : ip f g = ∑ m ∈ range 224, x m * x m + 0.145 * ∑ i ∈ range 9, s i * dt (cc f) (Klf (Cw i)) := by
    rw [v f a, s_lc, mul_sum, ← sum_add_distrib]; refine sc fun m => ?_
    --> m : ℕ
    --> ⊢ (x m * dt (gF 1 m) fun k => ip f (PPf k)) = x m * x m + 0.145 * (x m * ∑ k ∈ range 9, T3 m k * dt (cc f) (Klf (Cw k)))
    rw [mul_left_comm, ← mul_add, ← hx]; refine congrArg _ ?_
    --> ⊢ (dt (gF 1 m) fun k => ip f (PPf k)) = dt (Gf 1 m) (cc f) + 0.145 * …
    simp only [dt, gF, one_ne_zero, if_false, add_mul, sum_add_distrib, mul_assoc, ← mul_sum, s_lc, cc]; /-> ⊢ ∑ x ∈ range 15625, Gf 1 m x * ip f (PPf x) + 0.145 * ∑ i ∈ range 9, T3 m i * ∑ k ∈ range 15625, KC i k * ip f (PPf k) = ∑ x ∈ range 15625, Gf 1 m x * ip f (PPf x) + 0.145 * ∑ x ∈ range 9, T3 m x * ∑ x_1 ∈ range 15625, ip f (PPf x_1) * Klf (Cw x) x_1 -/ simp only [mul_comm (ip f _), KC, Klf]
  unfold Wd; rw [qq_add, qq_mul, kx_eq, qq_r, KQ f (cc f) fun _ _ => rfl, WQ F]; simp only [cc] at hx; simp only [hx]
  --> hx : ∀ (m : ℕ), (dt (Gf 1 m) fun k => ip f (PPf k)) = x m
  --> ⊢ ∑ x_1 ∈ range (8 * mr 1), x x_1 * x x_1 + 0.145 * dt (cc f) (Klf (cc f)) ≤ …
  rw [show 8 * mr 1 = 224 from rfl] at P ⊢
  --> ⊢ ∑ x_1 ∈ range 224, x x_1 * x x_1 + 0.145 * dt (cc f) (Klf (cc f)) ≤ kr 0 f f + 0.145 * K + 1e-6 * ip f f
  change _ ≤ _ - qf 9 Yw s s at Q
  --> Q : 0 ≤ … - qf 9 Yw s s
  linarith
end
end
end FileG
section FileH
open MeasureTheory Finset Filter Topology Real Numerics
noncomputable section
structure Cx (p : ℕ → F1) : Prop where
  F : Facts
  b : Bas p
  e : ∀ i < 125, p i = OR 0 i
lemma Cx.ex (F : Facts) : ∃ p, Cx p := by
  obtain ⟨p, a, e⟩ := (pON F).ext
  --> p : ℕ → Space → ℝ;  a : Fr p;  e : ∀ i < 125, p i = OR 0 i
  exact ⟨p, F, ⟨a, ⟨fun i _ => a.sq i, fun i h j k => by rw [e i h, e j k, (pON F).on i h j k]⟩, fun i h => e i h ▸ (pW F h).1⟩, e⟩
def ml (k : ℕ) (f : ℕ → ℕ) : LN := (List.range k).map f
lemma ml_s (k f) : ml (k+1) f = f 0 :: ml k fun j => f (j+1) := by simp [ml, List.range_succ_eq_map]
lemma ml5 (f) : ml 5 f = [f 0, f 1, f 2, f 3, f 4] := rfl
lemma ml_eq (k f g) : ml k f = ml k g ↔ ∀ i < k, f i = g i := by simp [ml]
lemma dlt_ml (T k f) : dlt T (ml k f) = ∑ s ∈ range k, (-1) ^ s * T (f s) (ml (k-1) fun u => f (sk s u)) := by
  rw [dlt_eq, show (ml k f).length = k by simp [ml]]; refine sr fun s h => ?_; congr 2
  --> s : ℕ;  h : s < k  ⊢ List.getD (ml k f) s 0 = f s
  · simp [ml, h]
  --> s : ℕ;  h : s < k  ⊢ List.eraseIdx (ml k f) s = ml (k - 1) fun u => f (sk s u)
  · refine List.ext_getElem (by simp [ml, List.length_eraseIdx, h]) fun i _ _ => ?_
    --> i : ℕ;  x✝¹ : i < (List.eraseIdx (ml k f) s).length
    --> x✝ : i < List.length (ml (k - 1) fun u => f (sk s u))
    --> ⊢ (List.eraseIdx (ml k f) s)[i] = (ml (k - 1) fun u => f (sk s u))[i]
    simp [ml, List.getElem_eraseIdx, sk, apply_ite f]
def pn (x : LN) : ℕ := pen (x.getD 0 0) (x.getD 1 0) (x.getD 4 0)
def dU (a : ℕ) : ℝ := dun a - 60
def dN (a : ℕ) : ℝ := ddn a - 14
section
variable (F : Facts)
include F
lemma enum : ∀ k ≤ 5, ∀ m ≤ 14, ∀ f : LN → ℝ, ∑ x ∈ LS k m, f x = ∑ i ∈ range (nk k m), f (ml k (el k i)) := by
  intro k; induction k with
  --> ⊢ 0 ≤ 5 → ∀ m ≤ 14, ∀ (f : LN → ℝ), ∑ x ∈ LS 0 m, f x = ∑ i ∈ range (nk 0 m), f (ml 0 (el 0 i))
  | zero => intro _ m _ f; rw [nk]; /-> a✝¹ : 0 ≤ 5;  m : ℕ;  a✝ : m ≤ 14;  f : LN → ℝ  ⊢ ∑ x ∈ LS 0 m, f x = ∑ i ∈ range (if 0 = 0 then 1 else if m = 0 then 0 else nk 0 (m - 1) + nk (0 - 1) (m - 1)), f (ml 0 (el 0 i)) -/ simp [LS0, ml]
  | succ k ik =>
    --> k : ℕ
    --> ik : k ≤ 5 → ∀ m ≤ 14, ∀ (f : LN → ℝ), ∑ x ∈ LS k m, f x = ∑ i ∈ range (nk k m), f (ml k (el k i))
    --> ⊢ k + 1 ≤ 5 → ∀ m ≤ 14, ∀ (f : LN → ℝ), ∑ x ∈ LS (k + 1) m, f x = ∑ i ∈ range (nk (k + 1) m), f (ml (k + 1) (el (k + 1) i))
    intro hk m; induction m with
    --> hk : k + 1 ≤ 5
    --> ⊢ 0 ≤ 14 → ∀ (f : LN → ℝ), ∑ x ∈ LS (k + 1) 0, f x = ∑ i ∈ range (nk (k + 1) 0), f (ml (k + 1) (el (k + 1) i))
    | zero => intro _ f; rw [nk]; /-> a✝ : 0 ≤ 14;  f : LN → ℝ  ⊢ ∑ x ∈ LS (k + 1) 0, f x = ∑ i ∈ range (if k + 1 = 0 then 1 else if 0 = 0 then 0 else nk (k + 1) (0 - 1) + nk (k + 1 - 1) (0 - 1)), f (ml (k + 1) (el (k + 1) i)) -/ simp [LS1]
    | succ m im =>
      --> hk : k + 1 ≤ 5;  m : ℕ
      --> im : m ≤ 14 → ∀ (f : LN → ℝ), ∑ x ∈ LS (k + 1) m, f x = ∑ i ∈ range (nk (k + 1) m), f (ml (k + 1) (el (k + 1) i))
      --> ⊢ m + 1 ≤ 14 → ∀ (f : LN → ℝ), ∑ x ∈ LS (k + 1) (m + 1), f x = ∑ i ∈ range (nk (k + 1) (m + 1)), f (ml (k + 1) (el (k + 1) i))
      intro hm f
      --> hm : m + 1 ≤ 14;  f : LN → ℝ
      rw [LS2, im (by omega), ik (by omega) m (by omega), show nk (k+1) (m+1) = nk (k+1) m + nk k m by rw [nk]; simp, sum_range_add]; congr 1
      --> ⊢ ∑ i ∈ range (nk k m), f (m :: ml k (el k i)) = ∑ x ∈ range (nk k m), f (ml (k + 1) (el (k + 1) (nk (k + 1) m + x)))
      refine sr fun i h => ?_
      --> i : ℕ;  h : i < nk k m  ⊢ f (m :: ml k (el k i)) = f (ml (k + 1) (el (k + 1) (nk (k + 1) m + i)))
      obtain ⟨a, b⟩ := F.fEl k hk m hm i h
      --> a : el (k + 1) (nk (k + 1) m + i) 0 = m
      --> b : ∀ j < k, el (k + 1) (nk (k + 1) m + i) (j + 1) = el k i j
      rw [ml_s, a, (ml_eq _ _ _).2 b]
lemma smal (z) : Smal (cS + dl z 0 * hs) (fun a b => hS a b + dl z 0 * wS a b) WS (fun x => dl z 0 * pn x) 14 := by
  rw [show dl z 0 = dl (min z 1) 0 by simp [dl]]; have hz : min z 1 < 2 := by omega
  --> ⊢ Smal (cS + dl (min z 1) 0 * hs) (fun a b => hS a b + dl (min z 1) 0 * wS a b) WS (fun x => dl (min z 1) 0 * ↑(pn x)) 14
  generalize min z 1 = z at hz
  --> hz : z < 2
  --> ⊢ Smal (cS + dl z 0 * hs) (fun a b => hS a b + dl z 0 * wS a b) WS (fun x => dl z 0 * ↑(pn x)) 14
  intro k hk e a
  --> k : ℕ;  hk : k ≤ 5;  e : LN → ℝ;  a : Anti e
  --> ⊢ 0 ≤ Fm (cS + dl z 0 * hs) … WS k 14 e + if k = 5 then ∑ x ∈ LS k 14, (fun x => dl z 0 * ↑(pn x)) x * (e x * e x) else 0
  have m1 (i j) : ME1 (fun a b => hS a b + dl z 0 * wS a b) (ml k (el k i)) (ml k (el k j)) = M1 z k i j := by
    simp only [ME1, dlt_ml, M1, mul_sum]; refine sc fun _ => sc fun _ => ?_
    --> ⊢ (-1) ^ x✝¹ * ((-1) ^ x✝ * if (ml (k - 1) fun u => el k j (sk x✝ u)) = ml (k - 1) fun u => el k i (sk x✝¹ u) then hS (el k i x✝¹) (el k j x✝) + dl z 0 * wS (el k i x✝¹) (el k j x✝) else 0) = if (∑ u ∈ range (k - 1), if el k j (sk x✝ u) = el k i (sk x✝¹ u) then 0 else 1) = 0 then (-1) ^ (x✝¹ + x✝) * (hS (el k i x✝¹) (el k j x✝) + kx z 0 * wS (el k i x✝¹) (el k j x✝)) else 0
    simp only [mul_ite, mul_zero, ← mul_assoc, pow_add, kx_eq]; /-> ⊢ (if … then (-1) ^ x✝¹ * (-1) ^ x✝ * (hS (el k i x✝¹) (el k j x✝) + …) else 0) = if … then (-1) ^ x✝¹ * (-1) ^ x✝ * (hS (el k i x✝¹) (el k j x✝) + dl z 0 * wS (el k i x✝¹) (el k j x✝)) else 0 -/ exact if_congr (by rw [sum_eq_zero_iff]; simp [ml_eq]) rfl rfl
  have m2 (i j) : ME2 WS (ml k (el k i)) (ml k (el k j)) = Mw k i j := by
    simp only [ME2, dlt2, dlt_ml, Mw, mul_sum]; refine sc fun _ => sc fun _ => sc fun _ => sc fun _ => ?_
    simp only [mul_ite, mul_zero, ← mul_assoc, pow_add]; exact if_congr (by rw [sum_eq_zero_iff]; simp [ml_eq]) rfl rfl
  have P : 0 ≤ qf _ _ _ _ := F.fSm z hz k (by omega) fun i => e (ml k (el k i))
  --> P : 0 ≤ qf (nk k 14) (fun j i => (cS + kx z 0 * hs + if k = 5 then kx z 0 * ↑(pen (el k j 0) (el k j 1) (el k j 4)) else 0) * kx j i + M1 z k i j + 1 / 2 * Mw k i j) (fun i => e (ml k (el k i))) fun j => e (ml k (el k j))
  rw [qf_add, qf_add, qf_mul, kx_eq, qf_dg] at P
  --> P : 0 ≤ (∑ a ∈ range (nk k 14), e (ml k (el k a)) * ((cS + dl z 0 * hs + if k = 5 then dl z 0 * ↑(pen (el k a 0) (el k a 1) (el k a 4)) else 0) * e (ml k (el k a))) + qf (nk k 14) (fun j i => M1 z k i j) (fun i => e (ml k (el k i))) fun j => e (ml k (el k j))) + 1 / 2 * qf (nk k 14) (fun j i => Mw k i j) (fun i => e (ml k (el k i))) fun j => e (ml k (el k j))
  refine P.trans_eq ?_
  --> ⊢ ((∑ a ∈ range (nk k 14), e (ml k (el k a)) * ((cS + dl z 0 * hs + if k = 5 then dl z 0 * ↑(pen (el k a 0) (el k a 1) (el k a 4)) else 0) * e (ml k (el k a))) + qf (nk k 14) (fun j i => M1 z k i j) (fun i => e (ml k (el k i))) fun j => e (ml k (el k j))) + 1 / 2 * qf (nk k 14) (fun j i => Mw k i j) (fun i => e (ml k (el k i))) fun j => e (ml k (el k j))) = …
  simp only [Fm_eq a, enum F k hk 14 le_rfl, m1, m2, qf, mul_assoc, mul_comm (M1 _ _ _ _), mul_comm (Mw _ _ _), ← mul_sum]
  split_ifs with h
  --> h : k = 5  ⊢ (long)
  · subst h; simp only [mul_sum _ _ (_ + _), mul_sum _ _ (dl _ _), mul_sum _ _ (1/2:ℝ), ← sum_add_distrib, show ∀ f, pn (ml 5 f) = pen (f 0) (f 1) (f 4) from fun _ => rfl]; sring
  --> h : ¬k = 5  ⊢ (long)
  · simp only [mul_sum _ _ (_ + _), mul_sum _ _ (1/2:ℝ), ← sum_add_distrib, add_zero]; sring
lemma st1 {n} (hn : 125 ≤ n) {e : TT} (a : ∀ z, Anti (e z)) : ∑ z ∈ range n, ∑ x ∈ LS 5 n, DD dU dN z x * (e z x * e z x) ≤ (cS + 10 * ku + 5 * kd + 116) * tN n e e + tU n hU e e + tD n hD e e + 1/2 * tUU n Wu e e + tUD n Wd e e + ∑ x ∈ LS 5 14, pn x * (e 0 x * e 0 x) := by
  have P (t) (h : t < 2) (c) : 0 ≤ qq 125 (Yp t) c c := by rw [qq_fl]; exact Blk.ps (A := Yk t) F.fBk (F.fYz t h) (fun b hb x => by
    --> b : ℕ;  hb : b < 8;  x : ℕ → ℝ  ⊢ 0 ≤ qf (bsz b) (fun i j => Yk t (bmem b i) (bmem b j)) x x
    have P : 0 ≤ qf _ _ _ _ := F.fYp t h b hb x
    --> P : 0 ≤ qf (bsz b) (fun i j => Yk t (bmem b i) (bmem b j) - Wz t (bmem b i) (bmem b j)) x x
    rw [qf_sub, qfA (A := fun i j => Wz t (bmem b i) (bmem b j)) (B := fun i j => ∑ m ∈ range (mr t), Gz t m (bmem b i) * Gz t m (bmem b j)) fun i hi j hj => by
      --> P : 0 ≤ qf (bsz b) (fun i j => Yk t (bmem b i) (bmem b j)) x x - qf (bsz b) (fun i j => Wz t (bmem b i) (bmem b j)) x x
      --> i : ℕ;  hi : i < bsz b;  j : ℕ;  hj : j < bsz b
      --> ⊢ Wz t (bmem b i) (bmem b j) = ∑ m ∈ range (mr t), Gz t m (bmem b i) * Gz t m (bmem b j)
      have u := F.fBk.2 b hb i hi; have v := F.fBk.2 b hb j hj
      --> u : bmem b i < 15625 ∧ blk (bmem b i) = b ∧ bpos (bmem b i) = i
      --> v : bmem b j < 15625 ∧ blk (bmem b j) = b ∧ bpos (bmem b j) = j
      unfold Wz; split_ifs with e
      --> a : ∀ (z : ℕ), Anti (e✝ z);  e : flg (bmem b i) = 0 ∧ flg (bmem b j) = 0
      --> ⊢ Wk t (bmem b i) (bmem b j) = ∑ m ∈ range (mr t), Gz t m (bmem b i) * Gz t m (bmem b j)
      · simp only [Wk_eq F t v.1, u.2.1, v.2.1, Gz, e.1, e.2, if_true]
      --> a : ∀ (z : ℕ), Anti (e✝ z);  e : ¬(flg (bmem b i) = 0 ∧ flg (bmem b j) = 0)
      --> ⊢ … = ∑ m ∈ range (mr t), Gz t m (bmem b i) * Gz t m (bmem b j)
      · rfl, qf_sum] at P
    --> P : 0 ≤ qf (bsz b) (fun i j => Yk t (bmem b i) (bmem b j)) x x - ∑ k ∈ range (mr t), qf (bsz b) (fun i j => Gz t k (bmem b i) * Gz t k (bmem b j)) x x
    simp only [qf_rk] at P; exact (ssq _ _).trans (sub_nonneg.1 P)) _
  obtain ⟨k1, k2, u, v, w⟩ := F.fPy
  --> k1 : 0 ≤ ku;  k2 : 0 ≤ kd;  u : psd 125 fun a b => ku * kx a b + yu a b
  --> v : psd 125 fun a b => kd * kx a b + y1 a b;  w : psd 125 fun a b => kd * kx a b + y2 a b
  refine stage1 (y := yu) hn a (fun c h => PQ_up hn k1 u u ?_) (fun c => PQ_up (y := y1) (z := y2) hn k2 v w ?_) (smal F)
  --> c : M2;  h : ∀ (a b : ℕ), c a b = -c b a
  --> ⊢ 0 ≤ PQ 125 ku yu yu (fun a b c d => Wu a b c d - cut 14 (fun x x_1 => cut 14 (WS a b) c d) a b) c
  · have := P 0 (by omega) c
    --> this : 0 ≤ qq 125 (Yp 0) c c
    have s : qq 125 (fun a b c d => dl c b * dl d a) c c = -∑ a ∈ range 125, ∑ b ∈ range 125, c a b * c a b := by
      simp only [← sum_neg_distrib]; /-> ⊢ qq 125 (fun a b c d => dl c b * dl d a) c c = ∑ x ∈ range 125, ∑ x_1 ∈ range 125, -(c x x_1 * c x x_1) -/ exact sr fun a i => sr fun b j => by simp [dl, i, j, h b a]
    unfold Yp at this; simp only [if_true, kx_eq] at this
    --> this : 0 ≤ qq 125 (fun a b c d => (ku + 100) * dl a c * dl b d + 100 * (dl c b * dl d a) + yu a c * dl b d + yu b d * dl a c + (Wu a b c d - if a < 14 then if b < 14 then if c < 14 then if d < 14 then WS a b c d else 0 else 0 else 0 else 0)) c c
    rw [qq_add, qq_add, qq_add, qq_add, qq_l, qq_l, qq_mul, qq_r, s] at this; simp only [qf_mul, qf_dl, ← mul_sum] at this; rw [sum_comm] at this
    --> this : 0 ≤ ((ku + 100) * ∑ y ∈ range 125, ∑ x ∈ range 125, c y x * c y x + 100 * -∑ a ∈ range 125, ∑ b ∈ range 125, c a b * c a b + ∑ b ∈ range 125, qf 125 yu (fun x => c x b) fun x => c x b) + ∑ a ∈ range 125, qf 125 yu (c a) (c a) + qq 125 (fun a b c d => Wu a b c d - …) c c
    simp only [PQ, cut]; /-> ⊢ 0 ≤ (ku * ∑ a ∈ range 125, ∑ b ∈ range 125, c a b * c a b + ∑ b ∈ range 125, qf 125 yu (fun x => c x b) fun x => c x b) + ∑ a ∈ range 125, qf 125 yu (c a) (c a) + qq 125 (fun a b c d => Wu a b c d - if a < 14 then if b < 14 then if c < 14 then if d < 14 then WS a b c d else 0 else 0 else 0 else 0) c c -/ linarith
  --> c : M2  ⊢ 0 ≤ PQ 125 kd y1 y2 (fun a b c d => Wd a b c d - cut 14 wS a c * (dl b 0 * dl d 0)) c
  · have := P 1 (by omega) c
    --> this : 0 ≤ qq 125 (Yp 1) c c
    unfold Yp at this; simp only [one_ne_zero, if_false, kx_eq] at this
    --> this : 0 ≤ qq 125 (fun a b c d => kd * dl a c * dl b d + y1 a c * dl b d + y2 b d * dl a c + (Wd a b c d - (if a < 14 then if c < 14 then wS a c else 0 else 0) * (dl b 0 * dl d 0))) c c
    rw [qq_add, qq_add, qq_add, qq_l, qq_l, qq_r] at this; simp only [qf_mul, qf_dl, ← mul_sum] at this; rw [sum_comm] at this
    --> this : 0 ≤ (kd * ∑ y ∈ range 125, ∑ x ∈ range 125, c y x * c y x + ∑ b ∈ range 125, qf 125 y1 (fun x => c x b) fun x => c x b) + ∑ a ∈ range 125, qf 125 y2 (c a) (c a) + qq 125 (fun a b c d => Wd a b c d - …) c c
    simp only [PQ, cut]; /-> ⊢ 0 ≤ (kd * ∑ a ∈ range 125, ∑ b ∈ range 125, c a b * c a b + ∑ b ∈ range 125, qf 125 y1 (fun x => c x b) fun x => c x b) + ∑ a ∈ range 125, qf 125 y2 (c a) (c a) + qq 125 (fun a b c d => Wd a b c d - (if a < 14 then if c < 14 then wS a c else 0 else 0) * (dl b 0 * dl d 0)) c c -/ linarith
lemma Wk_sy (t) {k n} (a : k < 15625) (b : n < 15625) : Wk t k n = Wk t n k := by simp only [Wk_eq F t a, Wk_eq F t b, eq_comm, mul_comm]
lemma WO_eq (o t a) {b c d} (hb : b < 125) (hc : c < 125) (hd : d < 125) : WO o t a b c d = WG o t a b c d := by
  unfold WO; split_ifs with h1 h2 h3 h4 <;> try rfl
  --> h1 : ¬(o = 0 ∨ t = 0 ∧ (a = c ∨ b = d));  h2 : o < 4  ⊢ 0 = WG o t a b c d
  all_goals simp only [not_or, not_and] at h1
  --> h1 : ¬o = 0 ∧ (t = 0 → ¬a = c ∧ ¬b = d)
  · by_cases e : t = 0 <;> simp [WG, oW, oU, h1.1, h2, e]; /-> e : t = 0  ⊢ 0 = oA o a c * kx b d + 5⁻¹ * (oB o b d * kx a c) -/ simp [kx, h1.2 e]
  --> h2 : ¬o < 4;  h3 : t = 0;  h1 : ¬o = 0 ∧ (t = 0 → ¬a = c ∧ ¬b = d)
  --> ⊢ Wk 1 (a * 125 + b) (c * 125 + d) = WG o t a b c d
  · simp [WG, oW, h1.1, h2, h3, Wd, kx, h1.2 h3]
  --> h2 : ¬o < 4;  h3 : ¬t = 0;  h4 : blk (a * 125 + b) = blk (c * 125 + d)
  --> h1 : ¬o = 0 ∧ (t = 0 → ¬a = c ∧ ¬b = d)  ⊢ Wa (a * 125 + b) (bpos (c * 125 + d)) = WG o t a b c d
  · rw [Wa, h4, (F.fBk.1 _ (by omega)).2.2]; simp only [dm _ hb, dm _ hd]; /-> ⊢ WG 4 1 a b c d = WG o t a b c d -/ simp [WG, oU, h1.1, h2, h3]
end
def TG (o t a b p q r s : ℕ) (y : ℕ → ℕ) := ∑ j ∈ range 15, if (if j < 5 then 0 else 1) = t ∧ y (pp j 2) = p ∧ y (pp j 3) = q ∧ y (pp j 4) = r ∧ y (pp j 5) = s then (if 9546 / 2 ^ j % 2 = 0 then 1 else -1) * WG o t a b (y (pp j 0)) (y (pp j 1)) else 0
lemma pplt (j t) : pp j t < 6 := Nat.mod_lt _ (by norm_num)
lemma GG_s (F : Facts) {v} (hv : v < 48) (o t a b p q r s) : GG o v t a b p q r s = ∑ n ∈ range (KK v * 15), if tk v n = cd t p q r * 128 + s then tv v n * WO o t a b (tq v n 0) (tq v n 1) else 0 := by
  simp only [GG, GT, ← sum_filter]; generalize cd t p q r * 128 + s = x
  --> x : ℕ
  --> ⊢ ∑ a_1 ∈ range (cnt (key v x)) with lst v (bst (key v x) + a_1) < KK v * 15 ∧ tk v (lst v (bst (key v x) + a_1)) = x ∧ tpos v (lst v (bst (key v x) + a_1)) = a_1, tv v (lst v (bst (key v x) + a_1)) * WO o t a b (tq v (lst v (bst (key v x) + a_1)) 0) (tq v (lst v (bst (key v x) + a_1)) 1) = ∑ a_1 ∈ range (KK v * 15) with tk v a_1 = x, tv v a_1 * WO o t a b (tq v a_1 0) (tq v a_1 1)
  have := F.fKy v hv
  --> this : ∀ n < KK v * 15, id3 v (tk v n / 128) ≠ 0 ∧ tpos v n < cnt (key v (tk v n)) ∧ lst v (bst (key v (tk v n)) + tpos v n) = n
  apply sum_nbij' (fun j => lst v (bst (key v x) + j)) (tpos v) <;> grind
lemma GG_z (F : Facts) {v} (hv : v < 48) {o t a b p q r s} (h : s < 125) (z : id3 v (cd t p q r) = 0) : GG o v t a b p q r s = 0 := by
  rw [GG_s F hv]; /-> ⊢ (∑ n ∈ range (KK v * 15), if tk v n = cd t p q r * 128 + s then tv v n * WO o t a b (tq v n 0) (tq v n 1) else 0) = 0 -/ exact sum_eq_zero fun n k => if_neg fun e => (F.fKy v hv n (mem_range.1 k)).1 (by rwa [e, (dm _ (by omega)).1])
lemma GG_eq (F : Facts) {v} (hv : v < 48) {o t a b p q r s} (hb : b < 125) (_ : p < 125) (_ : q < 125) (_ : r < 125) (_ : s < 125) : GG o v t a b p q r s = ∑ i ∈ range (KK v), cf v i * TG o t a b p q r s (Numerics.det v i) := by
  rw [GG_s F hv, sum_flat]; refine sr fun i hi => ?_; rw [TG, mul_sum]; refine sr fun j hj => ?_
  --> i : ℕ;  hi : i < KK v;  j : ℕ;  hj : j < 15
  --> ⊢ (if tk v (i * 15 + j) = cd t p q r * 128 + s then tv v (i * 15 + j) * WO o t a b (tq v (i * 15 + j) 0) (tq v (i * 15 + j) 1) else 0) = cf v i * if (if j < 5 then 0 else 1) = t ∧ det v i (pp j 2) = p ∧ det v i (pp j 3) = q ∧ det v i (pp j 4) = r ∧ det v i (pp j 5) = s then (if 9546 / 2 ^ j % 2 = 0 then 1 else -1) * WG o t a b (det v i (pp j 0)) (det v i (pp j 1)) else 0
  have l (t) := (F.fDt v hv i hi).1 _ (pplt j t)
  --> l : ∀ (t : ℕ), det v i (pp j t) < 125
  simp only [tk, tv, tq, dm i hj, WO_eq F _ _ _ hb (l _) (l _)]; rw [mul_ite, mul_zero]
  refine if_congr ?_ (by split_ifs <;> ring) rfl
  --> ⊢ cd (if j < 5 then 0 else 1) (det v i (pp j 2)) (det v i (pp j 3)) (det v i (pp j 4)) * 128 + det v i (pp j 5) = cd t p q r * 128 + s ↔ …
  have := l 2; have := l 3; have := l 4; have := l 5; unfold cd; generalize (if j < 5 then 0 else 1) = k; /-> this✝² : det v i (pp j 2) < 125;  this✝¹ : det v i (pp j 3) < 125;  this✝ : det v i (pp j 4) < 125;  this : det v i (pp j 5) < 125;  k : ℕ  ⊢ (((k * 128 + det v i (pp j 2)) * 128 + det v i (pp j 3)) * 128 + det v i (pp j 4)) * 128 + det v i (pp j 5) = (((t * 128 + p) * 128 + q) * 128 + r) * 128 + s ↔ k = t ∧ … -/ omega
lemma ifm (P : Prop) [Decidable P] (x : ℝ) : (if P then x else 0) = (@ite ℝ P (Classical.dec P) 1 0) * x := by split_ifs <;> simp
def ind (P : Prop) : ℝ := @ite ℝ P (Classical.dec P) 1 0
lemma ifi (P : Prop) [Decidable P] (x : ℝ) : (if P then x else 0) = ind P * x := ifm P x
lemma TG0 (o a z p q r s y) : TG o 0 a z p q r s y = dlt (fun c S => if S = [p,q,r,s] then WG o 0 a z c (y 5) else 0) (ml 5 y) := by
  simp [TG, sum_range_succ, pp, ml5, dlt]; simp only [ifi]; ring
lemma TG1 (o a b p q r z y) : TG o 1 a b p q r z y = dl z (y 5) / 2 * (dlt2 (fun d c S => if S = [p,q,r] then oU o a b c d else 0) (ml 5 y) - dlt2 (fun d c S => if S = [p,q,r] then oU o b a c d else 0) (ml 5 y)) := by
  rw [dl_c]; by_cases e : y 5 = z <;> simp [TG, sum_range_succ, pp, ml5, dlt, dlt2, dl, e, WG]; simp only [ifi]; /-> e : y 5 = z  ⊢ (long) -/ ring
def gl (f : ℕ → ℕ → ℕ → ℕ → ℕ → ℕ → ℝ) (z : ℕ) (x : LN) := f (x.getD 0 0) (x.getD 1 0) (x.getD 2 0) (x.getD 3 0) (x.getD 4 0) z
lemma gl5 (g z a b c d f) : gl g z [a,b,c,d,f] = g a b c d f z := rfl
lemma gat_eq (F : Facts) {v} (hv : v < 48) (o) {z x} (hz : z < 125) (hx : x ∈ LS 5 125) : gl (gat o v) z x = ∑ i ∈ range (KK v), cf v i * (dl z (Numerics.det v i 5) / 2 * ME2 (oU o) x (ml 5 (Numerics.det v i)) + ME1 (fun a c => WG o 0 a z c (Numerics.det v i 5)) x (ml 5 (Numerics.det v i))) := by
  obtain ⟨a, b, c, d, f, h, rfl⟩ := LS5.1 hx
  --> a b c d f : ℕ;  h : a < 125 ∧ b < a ∧ c < b ∧ d < c ∧ f < d;  hx : [a, b, c, d, f] ∈ LS 5 125
  --> ⊢ gl (gat o v) z [a, b, c, d, f] = ∑ i ∈ range (KK v), cf v i * (dl z (det v i 5) / 2 * ME2 (oU o) [a, b, c, d, f] (ml 5 (det v i)) + ME1 … [a, b, c, d, f] (ml 5 (det v i)))
  simp (disch := omega) only [gl5, gat, GG_eq F hv, ← sum_add_distrib, ← sum_sub_distrib]; refine sc fun i => ?_
  --> i : ℕ  ⊢ (long)
  simp only [TG0, TG1]; generalize ml 5 _ = y
  --> y : LN  ⊢ (long)
  simp only [ME1, ME2, dlt2, dlt]; ring
def Dt (p : ℕ → F1) (y : ℕ → ℕ) : F6 := As (tn fun t => p (y t))
def Wv (p : ℕ → F1) (v : ℕ) : F6 := lc (KK v) (cf v) fun i => Dt p (Numerics.det v i)
def OP (p : ℕ → F1) (o : ℕ) := Op p (oA o) (oB o) (oU o) (oW o)
def pS (k : ℕ) (t : Fin 6 → ℕ) := ∑ i, par (t i) k
lemma want_iff (L) (t : Fin 6 → ℕ) : lb (t 5) = want L (t 0) (t 1) (t 2) (t 3) (t 4) ↔ ∀ k : Fin 3, pS k t % 2 = L / 2 ^ k.1 % 2 := by
  have l (k) : par (t 5) k < 2 := Nat.mod_lt _ two_pos
  have := l 0; have := l 1; have := l 2
  --> this✝¹ : par (t 5) 0 < 2;  this✝ : par (t 5) 1 < 2;  this : par (t 5) 2 < 2
  simp [lb, want, sum_range_succ, Fin.forall_fin_succ, pS, Fin.sum_univ_six]; omega
section
variable {p : ℕ → F1} (h : Cx p)
include h
lemma Cx.spn {S : Submodule ℝ F6} (k : ∀ g : Fin 6 → F1, (∀ i, Orb (g i)) → tn g ∈ S) : Spn p 6 ≤ S := Spn.le fun t a => k _ fun i => h.e _ (a i) ▸ pOrb h.F (a i)
lemma Cx.sg (k : Fin 3) {t : Fin 6 → ℕ} (a : ∀ i, t i < 125) : HasSign (Rf k) ((-1) ^ pS k t) (tn fun i => p (t i)) := by
  rw [pS, ← prod_pow_eq_pow_sum]; refine tn_sg _ _ fun i y => ?_
  --> i : Fin 6;  y : Space  ⊢ p (t i) ((Rf k) y) = (-1) ^ par (t i) ↑k * p (t i) y
  simp only [h.e _ (a i), p_RR h.F (a i), (Rf k).norm_map, ← mul_assoc, Yf0, mul_sum]; congr 1; refine sr fun s hs => ?_
  --> s : ℕ;  hs : s < 6
  --> ⊢ yn (al (t i)) * yc0 (al (t i)) s * mo (ye0 (al (t i)) s 0) (ye0 (al (t i)) s 1) (ye0 (al (t i)) s 2) ((Rf k) y) = (-1) ^ par (t i) ↑k * yn (al (t i)) * yc0 (al (t i)) s * mo (ye0 (al (t i)) s 0) (ye0 (al (t i)) s 1) (ye0 (al (t i)) s 2) y
  rw [par, ← ((h.F.fY _ (h.F.fAl _ (a i)).1).2.2.2 s hs).2 k k.2, ← neg_one_pow_eq_pow_mod_two]
  --> ⊢ … = (-1) ^ ye0 (al (t i)) s ↑k * yn (al (t i)) * yc0 (al (t i)) s * …
  fin_cases k <;> simp [mo, Rf_ap] <;> ring
lemma Cx.off {L g} (m : g ∈ Cl L) {a b c d f z} (l : ∀ i, ![a,b,c,d,f,z] i < 125) (n : lb z ≠ want L a b c d f) : ce p g z [a,b,c,d,f] = 0 := by
  obtain ⟨k, e⟩ := not_forall.1 (mt (want_iff L ![a,b,c,d,f,z]).2 n)
  --> k : Fin 3;  e : ¬pS ↑k ![a, b, c, d, f, z] % 2 = L / 2 ^ ↑k % 2
  show TC p g ![a,b,c,d,f,z] = 0; generalize ![a,b,c,d,f,z] = t at *
  --> t : Fin (Nat.succ 0).succ.succ.succ.succ.succ → ℕ
  --> l : ∀ (i : Fin (Nat.succ 0).succ.succ.succ.succ.succ), t i < 125;  e : ¬pS (↑k) t % 2 = L / 2 ^ ↑k % 2
  --> ⊢ TC p g t = 0
  have := ip_act 1 (Rf k) g (tn fun i => p (t i))
  --> this : ip ((act 1 (Rf k)) g) ((act 1 (Rf k)) (tn fun i => p (t i))) = ip g (tn fun i => p (t i))
  rw [(Cl_iff.1 m).2.2, show act 1 (Rf k) (tn fun i => p (t i)) = (-1:ℝ) ^ pS k t • _ from funext (h.sg k l), ipF.smul (Cln m).s (tnS fun _ => h.b.sq _), ← pow_add, Odd.neg_one_pow (Nat.odd_iff.2 (by omega))] at this
  --> this : -1 * ip g (tn fun x => p (t x)) = ip g (tn fun i => p (t i))
  unfold TC; /-> ⊢ ip g (tn fun j => p (t j)) = 0 -/ linarith
lemma Cx.dt {v i} (hv : v < 48) (hi : i < KK v) : Dt p (Numerics.det v i) ∈ Spn p 6 ⊓ Cl (Lc (v / 16)) ∧ ml 5 (Numerics.det v i) ∈ LS 5 125 ∧ Numerics.det v i 5 < 125 ∧ ∀ z < 125, ∀ x ∈ LS 5 125, ce p (Dt p (Numerics.det v i)) z x = if x = ml 5 (Numerics.det v i) then dl z (Numerics.det v i 5) else 0 := by
  obtain ⟨l, o, w⟩ := h.F.fDt v hv i hi; generalize Numerics.det v i = y at *
  --> y : ℕ → ℕ;  l : ∀ t < 6, y t < 125;  o : ∀ t < 4, y (t + 1) < y t
  --> w : lb (y 5) = want (Lc (v / 16)) (y 0) (y 1) (y 2) (y 3) (y 4)
  --> ⊢ Dt p y ∈ Spn p 6 ⊓ Cl (Lc (v / 16)) ∧ ml 5 y ∈ LS 5 125 ∧ y 5 < 125 ∧ ∀ z < 125, ∀ x ∈ LS 5 125, ce p (Dt p y) z x = if x = ml 5 y then dl z (y 5) else 0
  have l' (t : Fin 6) := l t t.2
  --> l' : ∀ (t : Fin 6), y ↑t < 125
  have o' : y 1 < y 0 ∧ y 2 < y 1 ∧ y 3 < y 2 ∧ y 4 < y 3 := ⟨o 0 (by omega), o 1 (by omega), o 2 (by omega), o 3 (by omega)⟩
  have A (σ : P6) : act σ 1 (tn fun t : Fin 6 => p (y t)) = tn fun t => p (y (σ.symm t)) := act_tn _ _ _
  have s : Dt p y ∈ Spn p 6 := As_mem fun σ => A σ ▸ Spn.mem fun _ => l' _
  refine ⟨⟨s, Cl_iff.2 ⟨h.spn (S := NS) (fun _ => Orb.nice) s, As_Pa _, fun k => ?_⟩⟩, LS5.2 ⟨_, _, _, _, _, ⟨l' 0, o'⟩, rfl⟩, l' 5, fun z hz x hx => ?_⟩
  --> k : Fin 3  ⊢ (act 1 (Rf k)) (Dt p y) = (-1) ^ (Lc (v / 16) / 2 ^ ↑k) • Dt p y
  · rw [neg_one_pow_eq_pow_mod_two, ← (want_iff _ fun t => y t).1 w k, ← neg_one_pow_eq_pow_mod_two]; /-> ⊢ (act 1 (Rf k)) (Dt p y) = ((-1) ^ pS ↑k fun t => y ↑t) • Dt p y -/ exact funext (As_sg (h.sg k l'))
  --> z : ℕ;  hz : z < 125;  x : LN;  hx : x ∈ LS 5 125
  obtain ⟨a, b, c, d, f, k, rfl⟩ := LS5.1 hx
  --> a b c d f : ℕ;  k : a < 125 ∧ b < a ∧ c < b ∧ d < c ∧ f < d;  hx : [a, b, c, d, f] ∈ LS 5 125
  --> ⊢ ce p (Dt p y) z [a, b, c, d, f] = if [a, b, c, d, f] = ml 5 y then dl z (y 5) else 0
  clear o w hv hi
  have T (σ : P6) := h.b.tt (s := fun t => y (σ.symm t)) (t := ![a,b,c,d,f,z]) (fun _ => l' _) fun j => by fin_cases j <;> simp <;> omega
  --> T : ∀ (σ : P6), TC p (tn fun j => p (y ↑((Equiv.symm σ) j))) ![a, b, c, d, f, z] = if (fun t => y ↑((Equiv.symm σ) t)) = ![a, b, c, d, f, z] then 1 else 0
  have S (t : Fin 6 → ℕ) : (tn fun j => p (t j)) ∈ SqS := tnS fun _ => h.b.sq _
  simp only [ce, TC, Dt, As_eq, A] at T ⊢
  --> T : ∀ (σ : P6), ip … (tn fun j => p (![a, b, c, d, f, z] j)) = …
  --> ⊢ ip (∑ x, wt x • tn fun t => p (y ↑((Equiv.symm x) t))) (tn fun j => p (![a, b, c, d, f, z] j)) = …
  rw [(ipF.l (S _)).sum _ fun _ _ => SqS.smul_mem _ (S _)]; simp only [(ipF.l (S _)).smul _ (S _), T]
  --> ⊢ (∑ x, wt x * if (fun t => y ↑((Equiv.symm x) t)) = ![a, b, c, d, f, z] then 1 else 0) = …
  rw [sum_eq_single 1 (fun σ _ n => ?_) (by simp)]
  --> ⊢ (wt 1 * if (fun t => y ↑((Equiv.symm 1) t)) = ![a, b, c, d, f, z] then 1 else 0) = …
  · simp [wt, sgn, ml5, dl, ← ite_and, funext_iff, Fin.forall_fin_succ, Equiv.Perm.one_def, and_assoc, eq_comm]
  --> σ : P6;  x✝ : σ ∈ univ;  n : σ ≠ 1
  --> ⊢ (wt σ * if (fun t => y ↑((Equiv.symm σ) t)) = ![a, b, c, d, f, z] then 1 else 0) = 0
  unfold wt; split_ifs with u v <;> try simp
  --> u : σ 5 = 5;  v : (fun t => y ↑((Equiv.symm σ) t)) = ![a, b, c, d, f, z]  ⊢ sgn σ = 0
  have m1 (i j : Fin 6) : i < j → j ≠ 5 → y j < y i := by fin_cases i <;> fin_cases j <;> simp <;> omega
  have m2 (i j : Fin 6) : j ≠ 5 → i ≠ 5 → ![a,b,c,d,f,z] j < ![a,b,c,d,f,z] i → i < j := by fin_cases i <;> fin_cases j <;> simp <;> omega
  have : StrictMono σ := fun i j g => by
    --> i j : Fin 6;  g : i < j  ⊢ σ i < σ j
    have N (i) (e : i ≠ 5) : σ i ≠ 5 := fun x => e (σ.injective (x.trans u.symm))
    have := N i (by omega)
    --> this : σ i ≠ 5
    by_cases e : j = 5; rw [e, u]; /-> e : j = 5  ⊢ σ i < 5 -/ omega
    --> e : ¬j = 5
    exact m2 _ _ (N j e) this (by simpa [← v] using m1 i j g e)
  exact (n (Equiv.ext fun _ => le_antisymm this.apply_le this.le_apply)).elim
lemma Cx.wv {v} (hv : v < 48) : Wv p v ∈ Spn p 6 ⊓ Cl (Lc (v / 16)) := lc_mem _ fun _ hi => (h.dt hv hi).1
lemma Cx.wn {v} (hv : v < 48) : Nice (Wv p v) := Cln (h.wv hv).2
lemma Cx.wp {v} (hv : v < 48) : Wv p v ∈ Pa := Clp (h.wv hv).2
lemma Cx.dsum {v i} (hv : v < 48) (hi : i < KK v) (g : TT) : tN 125 (ce p (Dt p (Numerics.det v i))) g = g (Numerics.det v i 5) (ml 5 (Numerics.det v i)) := by
  obtain ⟨-, a, b, c⟩ := h.dt hv hi
  --> a : ml 5 (det v i) ∈ LS 5 125;  b : det v i 5 < 125
  --> c : ∀ z < 125, ∀ x ∈ LS 5 125, ce p (Dt p (det v i)) z x = if x = ml 5 (det v i) then dl z (det v i 5) else 0
  rw [tN, sr fun z hz => sum_congr rfl fun x hx => by rw [c z hz x hx]]; /-> ⊢ ∑ i_1 ∈ range 125, ∑ x ∈ LS 5 125, (if x = ml 5 (det v i) then dl i_1 (det v i 5) else 0) * g i_1 x = g (det v i 5) (ml 5 (det v i)) -/ simp [dl, a, b]
lemma Cx.gath {v} (hv : v < 48) (o) {f} (a : Nice f) (b : f ∈ Pa) : OP p o f (Wv p v) = 120 * tN 125 (ce p f) (gl (gat o v)) := by
  rw [OP, Wv, ((h.b.OpF _ _ _ _).r a).lc _ fun i hi => Cln (h.dt hv hi).1.2, tN, sr (n := 125) fun z hz => sum_congr rfl fun x hx => by rw [gat_eq h.F hv o hz hx]]
  --> ⊢ ∑ i ∈ range (KK v), cf v i * Op p (oA o) (oB o) (oU o) (oW o) f (Dt p (det v i)) = 120 * ∑ i ∈ range 125, ∑ x ∈ LS 5 125, ce p f i x * ∑ i_1 ∈ range (KK v), cf v i_1 * (dl i (det v i_1 5) / 2 * ME2 (oU o) x (ml 5 (det v i_1)) + ME1 (fun a c => WG o 0 a i c (det v i_1 5)) x (ml 5 (det v i_1)))
  simp only [mul_sum, sum_comm (t := range (KK v))]; refine sr fun i hi => ?_
  --> i : ℕ;  hi : i < KK v
  --> ⊢ … = ∑ x ∈ range 125, ∑ i_1 ∈ LS 5 125, 120 * (ce p f x i_1 * (cf v i * (dl x (det v i 5) / 2 * ME2 (oU o) i_1 (ml 5 (det v i)) + ME1 (fun a c => WG o 0 a x c (det v i 5)) i_1 (ml 5 (det v i)))))
  obtain ⟨s, u, w, c⟩ := h.dt hv hi
  --> s : Dt p (det v i) ∈ Spn p 6 ⊓ Cl (Lc (v / 16));  u : ml 5 (det v i) ∈ LS 5 125;  w : det v i 5 < 125
  --> c : ∀ z < 125, ∀ x ∈ LS 5 125, ce p (Dt p (det v i)) z x = if x = ml 5 (det v i) then dl z (det v i 5) else 0
  rw [h.b.Opfin a.s s.1 b (Clp s.2), gather (ce_anti b) (ce_anti (Clp s.2)) u w c]; simp only [mul_sum, WG, if_true, kx_eq]; sring
lemma Cx.gm {v w} (hv : v < 48) (hw : w < 48) (o) : OP p o (Wv p v) (Wv p w) = Gm o v w :=
  (((h.b.OpF _ _ _ _).l (h.wn hw)).lc _ fun i hi => Cln (h.dt hv hi).1.2).trans (sr fun i hi => congrArg _ ((h.gath hw o (Cln (h.dt hv hi).1.2) (As_Pa _)).trans (by rw [h.dsum hv hi, ml5, gl5])))
lemma Cx.b1 {f v} (a : Nice f) (hv : v < 48) : B1 p ip 5 dl f (Wv p v) = ip f (Wv p v) := (h.b.I1 a (h.wn hv) 5 dl).eq (ipS 5 a.s (h.wn hv).s) (.of_forall fun r => by
  --> ⊢ (qf 125 dl (fun a => ip (sl 5 f r) (p a)) fun a => ip (sl 5 (Wv p v) r) (p a)) = ip (sl 5 f r) (sl 5 (Wv p v) r)
  conv_rhs => rw [(h.b.spl 5 (h.wv hv).1).2, (ipF.r (a.dec.slc 5 r).sq).lc _ h.b.on.sq]
  --> ⊢ … = ∑ i ∈ range 125, ct 5 (p i) (Wv p v) r * ip (sl 5 f r) (p i)
  rw [qf_dl]; /-> ⊢ ∑ i ∈ range 125, ip (sl 5 f r) (p i) * ip (sl 5 (Wv p v) r) (p i) = … -/ exact sc fun _ => mul_comm _ _)
lemma Cx.gi {v w} (hv : v < 48) (hw : w < 48) : ip (Wv p v) (Wv p w) = Gm 3 v w := by
  rw [← h.gm hv hw, ← h.b1 (h.wn hv) hw]; /-> ⊢ B1 p ip 5 dl (Wv p v) (Wv p w) = OP p 3 (Wv p v) (Wv p w) -/ simp [OP, Op, B1, B2, oA, oB, oU, oW, kx_eq]
lemma Cx.eZ (a) (ha : a < 125) (b) (hb : b < 125) : ip (p a) (D 2 (p b)) = Dz a b := by
  rw [h.e a ha, h.e b hb, ipae .rfl (pD h.F hb), (ipF.r (Dec.sq (ORD _ _))).add (OWS _ _ _) (OWS _ _ _), Ov1, Ov1, Dz]
omit h in lemma OP1 (f g) : OP p 1 f g = O1 p Dz f g := by rw [O1_eq]; /-> ⊢ OP p 1 f g = Op p Dz Dz (fun x x_1 x_2 x_3 => 0) (fun x x_1 x_2 x_3 => 0) f g -/ rfl
omit h in lemma OP2 (f g) : OP p 2 f g = O1 p GQ f g := by rw [O1_eq]; /-> ⊢ OP p 2 f g = Op p GQ GQ (fun x x_1 x_2 x_3 => 0) (fun x x_1 x_2 x_3 => 0) f g -/ rfl
lemma Cx.up {v w} (hv : v < 48) (hw : w < 48) : QQ (Wv p v) (Wv p w) = Gm 0 v w ∧ Dip (Wv p v) (Wv p w) = Gm 1 v w := by
  rw [← h.gm hv hw, ← h.gm hv hw, OP1]
  --> ⊢ QQ (Wv p v) (Wv p w) = OP p 0 (Wv p v) (Wv p w) ∧ Dip (Wv p v) (Wv p w) = O1 p Dz (Wv p v) (Wv p w)
  exact h.b.upper (A := h0) (V := Rv 0) (fun a ha b hb => by rw [h.e a ha, h.e b hb, (pW h.F hb).2 _ (pW h.F ha).1, Ov1, h0]) (fun a i b j c k d l => by rw [h.e a i, h.e b j, h.e c k, h.e d l]; exact Rv_eq h.F (e := 0) two_pos i j k l) h.eZ (h.wn hv) (h.wn hw) (h.wp hv) (h.wp hw) (h.wv hv).1 (h.wv hw).1
def LL (p : ℕ → F1) (c : ℕ) (f g : F6) := Op p hU hD Wu Wd f g - (363.4076 + Es c) * ip f g
lemma Cx.LLF (c) : SF NS (LL p c) := SF.minus ⟨h.b.OpF _ _ _ _, fun f g => by
  --> ⊢ Op p hU hD Wu Wd f g = Op p hU hD Wu Wd g f
  have s := h.F.fSy.2.2
  --> s : ∀ i < 125, ∀ j < 125, hL i j = hL j i ∧ KL i j = KL j i
  have x (i) {A : M2} (e : ∀ a < 125, ∀ b < 125, A a b = A b a) : B1 p ip i A f g = B1 p ip i A g f := by rw [B1, sum_comm]; /-> ⊢ ∑ y ∈ range 125, ∑ x ∈ range 125, A x y * ip (ct i (p x) f) (ct i (p y) g) = B1 p ip i A g f -/ exact sr fun a i => sr fun b j => by rw [e a i b j, ipc]
  have y (i) {A : M4} (e : ∀ a < 125, ∀ b < 125, ∀ c < 125, ∀ d < 125, A a b c d = A c d a b) : B2 p ip i A f g = B2 p ip i A g f := by
    rw [B2, sc fun _ => sum_comm, sum_comm]; refine sr fun a i => ?_; rw [sc fun _ => sum_comm, sum_comm]
    --> a : ℕ;  i : a < 125
    --> ⊢ ∑ y ∈ range 125, ∑ x ∈ range 125, ∑ x_1 ∈ range 125, A x x_1 a y * ip (c2 p i✝ f x x_1) (c2 p i✝ g a y) = ∑ b ∈ range 125, ∑ c ∈ range 125, ∑ d ∈ range 125, A a b c d * ip (c2 p i✝ g a b) (c2 p i✝ f c d)
    exact sr fun b j => sr fun c k => sr fun d l => by rw [e a i b j c k d l, ipc]
  rw [Op, Op, x 0 fun a i b j => by simp only [hU, (s a i b j).1, kx_eq, dl_c], x 5 fun a i b j => by simp only [hD, (s a i b j).1, kx_eq, dl_c], y 1 (A := Wu) fun a _ b _ c _ d _ => Wk_sy h.F 0 (by omega) (by omega), y 5 fun a _ b i c _ d j => by rw [Wd, Wd, Wk_sy h.F 1 (by omega) (by omega), (s b i d j).2, kx_eq, dl_c]]⟩ ipN _
lemma Cx.LO (c) {f v} (a : Nice f) (hv : v < 48) : LL p c f (Wv p v) = OP p (4+c) f (Wv p v) := by
  have : oA (4+c) = hU ∧ oB (4+c) = (fun a b => hD a b + (-363.4076 - Es c) * dl a b) ∧ oU (4+c) = Wu ∧ oW (4+c) = Wd := by simp [funext_iff, oA, oB, oU, oW, add_comm 4, kx_eq, show ¬ c + 4 < 3 by omega]
  simp only [OP, this, LL, Op, B1_add, B1_mul, h.b1 a hv]; /-> ⊢ 5 * B1 p ip 0 hU f (Wv p v) + B1 p ip 5 hD f (Wv p v) + 10 * B2 p ip 1 Wu f (Wv p v) + 5 * B2 p ip 5 Wd f (Wv p v) - (363.4076 + Es c) * ip f (Wv p v) = 5 * B1 p ip 0 hU f (Wv p v) + (B1 p ip 5 hD f (Wv p v) + (-363.4076 - Es c) * ip f (Wv p v)) + 10 * B2 p ip 1 Wu f (Wv p v) + 5 * B2 p ip 5 Wd f (Wv p v) -/ ring
lemma Cx.low (c) {f v} (a : Nice f) (b : f ∈ Pa) (hv : v < 48) (y : ℝ) : LL p c f f + 2 * y * (Dip f (Wv p v) - OP p 1 f (Wv p v)) - 1 * y ^ 2 * Gm 2 v v ≤ QE (Es c) f f := by
  have T {θ W} (k : PBd (OR 0) θ W) : PBd p θ W := fun f a b K I => (qq_cg (fun _ _ _ _ _ _ _ _ => rfl) (fun a i b j => by rw [h.e a i, h.e b j]) fun a i b j => by rw [h.e a i, h.e b j]).trans_le (k f a b K I)
  have L := h.b.lower (A := hL) (fun f a => (qf_congr (fun _ _ _ _ => rfl) (fun a i => by rw [h.e a i]) fun a i => by rw [h.e a i]).trans_le ((pOB h.F).1 f a)) (T (PB0 h.F)) (T (PB1 h.F)) a b
  --> L : Op p (fun a b => hL a b + 1 * dl a b) (fun a b => 0.275 * hL a b + 1 * dl a b) Wu Wd f f - 363.4076 * ip f f + 1 * (6 * ip f f - O1 p dl f f) ≤ QQ f f
  have Q := h.b.dipQ (G := GQ) h.eZ (fun a i b j => by
    --> a : ℕ;  i : a < 125;  b : ℕ;  j : b < 125
    --> ⊢ ip (D 2 (p a)) (D 2 (p b)) - ∑ c ∈ range 125, Dz c a * Dz c b = GQ a b
    rw [h.e a i, h.e b j, ipae (pD h.F i) (pD h.F j), (ipF.l (add_mem (OWS _ _ _) (OWS _ _ _))).add (OWS _ _ _) (OWS _ _ _)]; simp only [(ipF.r (OWS _ _ _)).add (OWS _ _ _) (OWS _ _ _), Ov_eq, GQ, add_zero]) a (h.wn hv) b (h.wp hv) (h.wv hv).1 y
  --> Q : 2 * y * (Dip f (Wv p v) - O1 p Dz f (Wv p v)) ≤ 1 * (6 * ip f f - O1 p dl f f) + 1 * y ^ 2 * O1 p GQ (Wv p v) (Wv p v)
  change Op p hU hD _ _ _ _ - _ + _ ≤ _ at L
  --> L : Op p hU hD Wu Wd f f - 363.4076 * ip f f + 1 * (6 * ip f f - O1 p dl f f) ≤ QQ f f
  rw [← h.gm hv hv, OP1, OP2, LL, QE]; /-> ⊢ Op p hU hD Wu Wd f f - (363.4076 + Es c) * ip f f + 2 * y * (Dip f (Wv p v) - O1 p Dz f (Wv p v)) - 1 * y ^ 2 * O1 p GQ (Wv p v) (Wv p v) ≤ QQ f f - Es c * ip f f -/ linarith
lemma Cx.one {c k} (hc : c < 3) (hk : k < mc c) : Wv p (16*c+9+k) = cf (16*c+9+k) 0 • Dt p (Numerics.det (16*c+9+k) 0) ∧ 0 < KK (16*c+9+k) ∧ 0 < cf (16*c+9+k) 0 := by
  have := h.F.fDs c hc k (by unfold mc at hk; grind); rw [if_pos hk] at this; /-> this : KK (16 * c + 9 + k) = 1 ∧ cf (16 * c + 9 + k) 0 > 0 -/ simp [Wv, lc, this.1, this.2]
def Del (p : ℕ → F1) (c : ℕ) (f : F6) := ∀ x ∈ LS 5 14, pm c < pn x → ce p f 0 x = 0
lemma Cx.del {s g} (hs : s < 3) (m : g ∈ Cl (Lc s)) (o : ∀ k < mc s, ip g (Wv p (16*s+9+k)) = 0) : Del p s g := fun x hx l => by
  --> ⊢ ce p g 0 x = 0
  obtain ⟨a, b, c, d, f, ⟨k1, k2, k3, k4, k5⟩, rfl⟩ := LS5.1 hx
  --> a b c d f : ℕ;  k1 : a < 14;  k2 : b < a;  k3 : c < b;  k4 : d < c;  k5 : f < d
  --> hx : [a, b, c, d, f] ∈ LS 5 14;  l : pm s < pn [a, b, c, d, f]  ⊢ ce p g 0 [a, b, c, d, f] = 0
  obtain e | e | e := h.F.fDl.2.2 s hs a k1 b k2 c k3 d k4 f k5
  --> e : pen a b f ≤ pm s
  · exact (l.not_ge e).elim
  --> e : lb 0 ≠ want (Lc s) a b c d f
  · exact h.off m (fun i => by fin_cases i <;> simp <;> omega) e
  --> e : ∑ k ∈ range (mc s), isd (16 * s + 9 + k) a b c d f ≠ 0
  obtain ⟨k, hk, e⟩ := exists_ne_zero_of_sum_ne_zero e
  --> k : ℕ;  hk : k ∈ range (mc s);  e : isd (16 * s + 9 + k) a b c d f ≠ 0
  rw [mem_range] at hk; simp [isd] at e
  --> hk : k < mc s
  --> e : det (16 * s + 9 + k) 0 0 = a ∧ det (16 * s + 9 + k) 0 1 = b ∧ det (16 * s + 9 + k) 0 2 = c ∧ det (16 * s + 9 + k) 0 3 = d ∧ det (16 * s + 9 + k) 0 4 = f ∧ det (16 * s + 9 + k) 0 5 = 0
  obtain ⟨u, v, w⟩ := h.one hs hk
  --> u : Wv p (16 * s + 9 + k) = cf (16 * s + 9 + k) 0 • Dt p (det (16 * s + 9 + k) 0)
  --> v : 0 < KK (16 * s + 9 + k);  w : 0 < cf (16 * s + 9 + k) 0
  have hv : 16*s+9+k < 48 := by clear * - hk hs; unfold mc at hk; /-> hk : k < if s = 0 then 6 else if s = 1 then 1 else 3 -/ grind
  have D := (h.dt hv v).1; have z := o k hk
  --> D : Dt p (det (16 * s + 9 + k) 0) ∈ Spn p 6 ⊓ Cl (Lc ((16 * s + 9 + k) / 16))
  --> z : ip g (Wv p (16 * s + 9 + k)) = 0
  rw [u, (ipN.r (Cln m)).smul _ (Cln D.2), h.b.ipfin (Cln m).s D.1 (Clp m) (Clp D.2), show ∀ a b, tN 125 a b = tN 125 b a from fun _ _ => by unfold tN; sring, h.dsum hv v] at z
  --> z : cf (16 * s + 9 + k) 0 * (120 * ce p g (det (16 * s + 9 + k) 0 5) (ml 5 (det (16 * s + 9 + k) 0))) = 0
  simpa [ml5, e, w.ne'] using z
omit h in lemma rsg_eq (s j a b c d f z) : rsg s j a b c d f z = rsq s j a b c d f z := by
  have Z {v} (e : cg6 v a b c d f z = 0) (o) : gat o v a b c d f z = 0 := by
    simp only [cg6, Nat.add_eq_zero_iff] at e; simp only [gat, GG, e, sum_range_zero]; /-> ⊢ 0 - 0 + 0 - 0 + 0 + 0 - 0 + 0 - 0 + 0 - 0 + 0 + 0 - 0 + 0 = 0 -/ simp
  rw [rsg, ite_eq_right_iff, Nat.add_eq_zero_iff]; rintro ⟨u, v⟩
  --> u : cg6 (16 * s + j) a b c d f z = 0;  v : (if j = 0 then cg6 (src s) a b c d f z else 0) = 0
  --> ⊢ 0 = rsq s j a b c d f z
  have : rsd s j a b c d f z = 0 := by rw [rsd, Z u]; split_ifs at v ⊢; rw [Z v, sub_self]; /-> h✝ : ¬j = 0;  v : 0 = 0  ⊢ 0 - 0 = 0 -/ simp
  simp [rsq, this]
lemma Cx.rst_eq (s j a b c d f) : rst s j a b c d f = ∑ i ∈ range (zc (want (Lc s) a b c d f)), rsg s j a b c d f (zl (want (Lc s) a b c d f) i) := by
  simp only [rst]; refine sr fun i hi => ?_
  --> i : ℕ;  hi : i < zc (want (Lc s) a b c d f)  ⊢ (long)
  have l := (h.F.fZb.2 _ (by simp only [want, sum_range_succ, sum_range_zero]; omega) i hi).1
  --> l : zl (want (Lc s) a b c d f) i < 125  ⊢ (long)
  generalize zl _ i = z at l ⊢
  --> z : ℕ;  l : z < 125  ⊢ (long)
  have K (v x) : key v (x * 128 + z) = id3 v x * 128 + z := by simp only [Numerics.key, dm x (show z < 128 by omega)]
  rw [rsg]; exact if_congr (by simp only [cg6, K]) rfl rfl
def Dw (s a b c d f z : ℕ) : ℝ := (dun a + dun b + dun c + dun d + dun f + ddn z - 198 : ℕ) + d0 s
def DE (p : ℕ → F1) (s : ℕ) (f : F6) := 120 * ∑ z ∈ range 125, ∑ x ∈ LS 5 125, gl (Dw s) z x * (ce p f z x * ce p f z x)
omit h in lemma Dw0 (s a b c d f z) : 0 < Dw s a b c d f z := by unfold Dw d0; /-> ⊢ 0 < ↑(dun a + dun b + dun c + dun d + dun f + ddn z - 198) + if s = 1 then 1.5 else 0.75 -/ split_ifs <;> positivity
lemma Cx.gap {s g} (m : g ∈ Cl (Lc s)) (o : Del p s g) : (-893.63 - Es s - pm s - d0 s) * ip g g + DE p s g ≤ LL p s g g := by
  suffices DE p s g ≤ (530.2224 + pm s + d0 s) * ip g g + Op p hU hD Wu Wd g g by unfold LL; /-> this : DE p s g ≤ (530.2224 + ↑(pm s) + d0 s) * ip g g + Op p hU hD Wu Wd g g  ⊢ (-893.63 - Es s - ↑(pm s) - d0 s) * ip g g + DE p s g ≤ Op p hU hD Wu Wd g g - (363.4076 + Es s) * ip g g -/ linarith
  refine h.b.Oplim (Cln m).s (Clp m) fun n hn => ?_
  --> n : ℕ;  hn : n ≥ 125
  --> ⊢ ∑ z ∈ range 125, ∑ x ∈ LS 5 125, gl (Dw s) z x * (ce p g z x * ce p g z x) ≤ (530.2224 + ↑(pm s) + d0 s) * tN n (ce p g) (ce p g) + (tU n hU (ce p g) (ce p g) + tD n hD (ce p g) (ce p g) + 1 / 2 * tUU n Wu (ce p g) (ce p g) + tUD n Wd (ce p g) (ce p g))
  have S := st1 h.F hn (ce_anti (p := p) (Clp m)); unfold Del at o; generalize ce p g = e at *
  --> e : TT;  o : ∀ x ∈ LS 5 14, pm s < pn x → e 0 x = 0
  --> S : ∑ z ∈ range n, ∑ x ∈ LS 5 n, DD dU dN z x * (e z x * e z x) ≤ (cS + 10 * ku + 5 * kd + 116) * tN n e e + tU n hU e e + tD n hD e e + 1 / 2 * tUU n Wu e e + tUD n Wd e e + ∑ x ∈ LS 5 14, ↑(pn x) * (e 0 x * e 0 x)
  --> ⊢ ∑ z ∈ range 125, ∑ x ∈ LS 5 125, gl (Dw s) z x * (e z x * e z x) ≤ (530.2224 + ↑(pm s) + d0 s) * tN n e e + (tU n hU e e + tD n hD e e + 1 / 2 * tUU n Wu e e + tUD n Wd e e)
  have d00 : 0 ≤ d0 s := by unfold d0; /-> ⊢ 0 ≤ if s = 1 then 1.5 else 0.75 -/ split_ifs <;> norm_num
  have P (z x) (hx : x ∈ LS 5 n) : e z x = 0 ∨ 0 ≤ DD dU dN z x := by
    obtain ⟨a, b, c, d, f, k, rfl⟩ := LS5.1 hx
    --> a b c d f : ℕ;  k : a < n ∧ b < a ∧ c < b ∧ d < c ∧ f < d;  hx : [a, b, c, d, f] ∈ LS 5 n
    --> ⊢ e z [a, b, c, d, f] = 0 ∨ 0 ≤ DD dU dN z [a, b, c, d, f]
    have u (a : ℕ) : (-60 ≤ c5 dU a ∧ -14 ≤ c5 dN a) ∧ (1 ≤ a → -14 ≤ c5 dU a ∧ 0 ≤ c5 dN a) ∧ (5 ≤ a → 0 ≤ c5 dU a) := by
      unfold c5 dU dN; split_ifs with l; swap; /-> l : ¬a < 125  ⊢ (-60 ≤ 0 ∧ -14 ≤ 0) ∧ (1 ≤ a → -14 ≤ 0 ∧ 0 ≤ 0) ∧ (5 ≤ a → 0 ≤ 0) -/ norm_num
      --> l : a < 125
      --> ⊢ (-60 ≤ ↑(dun a) - 60 ∧ -14 ≤ ↑(ddn a) - 14) ∧ (1 ≤ a → -14 ≤ ↑(dun a) - 60 ∧ 0 ≤ ↑(ddn a) - 14) ∧ (5 ≤ a → 0 ≤ ↑(dun a) - 60)
      have := h.F.fDu a l; simp only [le_sub_iff_add_le]; norm_num; /-> this : (a < 1 ∨ 46 ≤ dun a ∧ 14 ≤ ddn a) ∧ (a < 5 ∨ 60 ≤ dun a)  ⊢ (1 ≤ a → 46 ≤ dun a ∧ 14 ≤ ddn a) ∧ (5 ≤ a → 60 ≤ dun a) -/ omega
    have := (u f).1; have := (u z).1; have := (u d).2.1 (by omega); have := (u c).2.1 (by omega); have := (u b).2.1 (by omega); have := (u a).2.1 (by omega)
    --> this✝⁴ : -60 ≤ c5 dU f ∧ -14 ≤ c5 dN f;  this✝³ : -60 ≤ c5 dU z ∧ -14 ≤ c5 dN z
    --> this✝² : -14 ≤ c5 dU d ∧ 0 ≤ c5 dN d;  this✝¹ : -14 ≤ c5 dU c ∧ 0 ≤ c5 dN c
    --> this✝ : -14 ≤ c5 dU b ∧ 0 ≤ c5 dN b;  this : -14 ≤ c5 dU a ∧ 0 ≤ c5 dN a
    simp only [DD, List.map, List.sum_cons, List.sum_nil]
    --> ⊢ e z [a, b, c, d, f] = 0 ∨ 0 ≤ c5 dU a + (c5 dU b + (c5 dU c + (c5 dU d + (c5 dU f + 0)))) + c5 dN z + 116
    by_cases l : 5 ≤ a; right; /-> l : 5 ≤ a  ⊢ 0 ≤ c5 dU a + (c5 dU b + (c5 dU c + (c5 dU d + (c5 dU f + 0)))) + c5 dN z + 116 -/ linarith [(u a).2.2 l]
    --> l : ¬5 ≤ a
    rcases Nat.eq_zero_or_pos z with rfl | l; swap; right; /-> l : z > 0  ⊢ 0 ≤ c5 dU a + (c5 dU b + (c5 dU c + (c5 dU d + (c5 dU f + 0)))) + c5 dN z + 116 -/ linarith [(u z).2.1 l]
    --> this : -60 ≤ c5 dU 0 ∧ -14 ≤ c5 dN 0
    --> ⊢ e 0 [a, b, c, d, f] = 0 ∨ 0 ≤ c5 dU a + (c5 dU b + (c5 dU c + (c5 dU d + (c5 dU f + 0)))) + c5 dN 0 + 116
    refine .inl (o _ (LS5.2 ⟨a, b, c, d, f, by omega, rfl⟩) ?_)
    --> ⊢ pm s < pn [a, b, c, d, f]
    show pm s < pen a b f; unfold pm pen; /-> ⊢ (if s = 1 then 6 else 0) < if f = 0 ∧ b < 5 ∧ a < 14 then if a < 5 then 60 else 6 else 0 -/ split_ifs <;> omega
  have N (z x) (hx : x ∈ LS 5 n) : 0 ≤ (DD dU dN z x + d0 s) * (e z x * e z x) := by rcases P z x hx with k | k; simp [k]; /-> k : 0 ≤ DD dU dN z x -/ exact mul_nonneg (by positivity) (mul_self_nonneg _)
  have A : ∑ z ∈ range 125, ∑ x ∈ LS 5 125, gl (Dw s) z x * (e z x * e z x) ≤ ∑ z ∈ range n, ∑ x ∈ LS 5 n, (DD dU dN z x + d0 s) * (e z x * e z x) := by
    refine le_trans (sum_le_sum fun z hz => le_trans (sum_congr rfl fun x hx => ?_).le (sum_le_sum_of_subset_of_nonneg (LSmono hn 5) fun x a _ => N z x a)) (sum_le_sum_of_subset_of_nonneg (range_mono hn) fun z _ _ => sum_nonneg (N z))
    --> z : ℕ;  hz : z ∈ range 125;  x : LN;  hx : x ∈ LS 5 125
    --> ⊢ gl (Dw s) z x * (e z x * e z x) = (DD dU dN z x + d0 s) * (e z x * e z x)
    rcases P z x (LSmono hn 5 hx) with k | k; /-> k : e z x = 0 -/ simp [k]
    --> k : 0 ≤ DD dU dN z x
    obtain ⟨a, b, c, d, f, l, rfl⟩ := LS5.1 hx; rw [mem_range] at hz
    --> hz : z < 125;  a b c d f : ℕ;  l : a < 125 ∧ b < a ∧ c < b ∧ d < c ∧ f < d
    --> hx : [a, b, c, d, f] ∈ LS 5 125;  k : 0 ≤ DD dU dN z [a, b, c, d, f]
    --> ⊢ gl (Dw s) z [a, b, c, d, f] * (e z [a, b, c, d, f] * e z [a, b, c, d, f]) = (DD dU dN z [a, b, c, d, f] + d0 s) * (e z [a, b, c, d, f] * e z [a, b, c, d, f])
    simp (disch := omega) only [gl5, Dw, DD, List.map, List.sum_cons, List.sum_nil, c5, if_pos, dU, dN] at k ⊢
    --> k : 0 ≤ ↑(dun a) - 60 + (↑(dun b) - 60 + (↑(dun c) - 60 + (↑(dun d) - 60 + (↑(dun f) - 60 + 0)))) + (↑(ddn z) - 14) + 116
    --> ⊢ (↑(dun a + dun b + dun c + dun d + dun f + ddn z - 198) + d0 s) * … = (↑(dun a) - 60 + (↑(dun b) - 60 + (↑(dun c) - 60 + (↑(dun d) - 60 + (↑(dun f) - 60 + 0)))) + (↑(ddn z) - 14) + 116 + d0 s) * …
    rw [Nat.cast_sub (by rify; linarith)]; push_cast; /-> ⊢ (↑(dun a) + ↑(dun b) + ↑(dun c) + ↑(dun d) + ↑(dun f) + ↑(ddn z) - 198 + d0 s) * … = … -/ ring
  have B : ∑ x ∈ LS 5 14, pn x * (e 0 x * e 0 x) ≤ pm s * tN n e e := by
    have : ∑ x ∈ LS 5 14, e 0 x * e 0 x ≤ tN n e e := (sum_le_sum_of_subset_of_nonneg (LSmono (show 14 ≤ n by omega) 5) fun _ _ _ => mul_self_nonneg _).trans (single_le_sum (f := fun z => ∑ x ∈ LS 5 n, e z x * e z x) (fun _ _ => sum_nonneg fun _ _ => mul_self_nonneg _) (mem_range.2 (by omega)))
    grw [← this, mul_sum]; refine sum_le_sum fun x hx => ?_
    --> x : LN;  hx : x ∈ LS 5 14  ⊢ ↑(pn x) * (e 0 x * e 0 x) ≤ ↑(pm s) * (e 0 x * e 0 x)
    rcases lt_or_ge (pm s) (pn x) with l | l; simp [o x hx l]; /-> l : pn x ≤ pm s -/ exact mul_le_mul_of_nonneg_right (Nat.cast_le.2 l) (mul_self_nonneg _)
  simp only [add_mul, sum_add_distrib, ← mul_sum] at A; simp only [cS, tN] at S B ⊢; linarith
omit h in lemma srcl (s) : src s < 48 := by unfold src; /-> ⊢ (if s = 0 then 23 else if s = 1 then 7 else 32) < 48 -/ grind
lemma Cx.resid {s g j} (hs : s < 3) (hj : j < 7) (m : g ∈ Cl (Lc s)) (o : Del p s g) (y : ℝ) {l : ℝ} (l0 : 0 < l) :
    0 ≤ l * DE p s g + 2 * (y * (LL p s g (Wv p (16*s+j)) - dl j 0 * OP p 1 g (Wv p (src s)))) + y * (res s j / l * y) := by
  have hv : 16*s+j < 48 := by omega
  let T (a b c d f z : ℕ) := if lb z = want (Lc s) a b c d f then rsq s j a b c d f z else 0
  have R : res s j = 120 * ∑ z ∈ range 125, ∑ x ∈ LS 5 125, gl T z x := by
    rw [show res s j = resF s j by clear * - hs; interval_cases s <;> simp [res, res0, res1, res2], sum_comm]; simp only [LS1, LS0, gl5, resF]
    --> ⊢ (120 * ∑ a ∈ range 125, ∑ b ∈ range a, ∑ c ∈ range b, ∑ d ∈ range c, ∑ f ∈ range d, if (acv (16 * s + j) a b c d f + if j = 0 then acv (src s) a b c d f else 0) = 0 then 0 else rst s j a b c d f) = 120 * ∑ x ∈ range 125, ∑ x_1 ∈ range x, ∑ x_2 ∈ range x_1, ∑ x_3 ∈ range x_2, ∑ a ∈ range x_3, ∑ x_4 ∈ range 125, T x x_1 x_2 x_3 a x_4
    refine congrArg _ (sr fun a _ => sr fun b _ => sr fun c _ => sr fun d _ => sr fun f _ => ?_)
    --> a : ℕ;  x✝⁴ : a < 125;  b : ℕ;  x✝³ : b < a;  c : ℕ;  x✝² : c < b;  d : ℕ;  x✝¹ : d < c;  f : ℕ
    --> x✝ : f < d  ⊢ (if … then 0 else rst s j a b c d f) = ∑ x ∈ range 125, T a b c d f x
    by_cases e : acv (16*s+j) a b c d f + (if j = 0 then acv (src s) a b c d f else 0) = 0
    --> e : (acv (16 * s + j) a b c d f + if j = 0 then acv (src s) a b c d f else 0) = 0
    · rw [if_pos e]; refine (sum_eq_zero fun z hz => ?_).symm; rw [mem_range] at hz
      --> z : ℕ;  hz : z < 125  ⊢ T a b c d f z = 0
      have Z {v} (hv : v < 48) (e : acv v a b c d f = 0) (o) : gat o v a b c d f z = 0 := by
        simp only [acv, Nat.add_eq_zero_iff] at e; simp (disch := omega) only [gat, GG_z h.F hv]; simp
      have : rsd s j a b c d f z = 0 := by rw [rsd, Z hv (by omega)]; split_ifs at e ⊢; rw [Z (srcl s) (by omega), sub_self]; /-> h✝ : ¬j = 0;  e : acv (16 * s + j) a b c d f + 0 = 0  ⊢ 0 - 0 = 0 -/ simp
      simp [T, rsq, this]
    --> e : ¬(acv (16 * s + j) a b c d f + if j = 0 then acv (src s) a b c d f else 0) = 0
    · rw [if_neg e]; simp only [h.rst_eq, rsg_eq]; /-> ⊢ ∑ x ∈ range (zc (want (Lc s) a b c d f)), rsq s j a b c d f (zl (want (Lc s) a b c d f) x) = ∑ x ∈ range 125, T a b c d f x -/ exact (Blk.sif (N := 125) h.F.fZb (by simp only [want, sum_range_succ, sum_range_zero]; omega) _).symm
  rw [R, h.LO s (Cln m) hv, h.gath hv _ (Cln m) (Clp m), h.gath (srcl s) _ (Cln m) (Clp m)]
  --> ⊢ 0 ≤ l * DE p s g + 2 * (y * (120 * tN 125 (ce p g) (gl (gat (4 + s) (16 * s + j))) - dl j 0 * (120 * tN 125 (ce p g) (gl (gat 1 (src s)))))) + y * ((120 * ∑ z ∈ range 125, ∑ x ∈ LS 5 125, gl T z x) / l * y)
  simp only [DE, tN, mul_sum, sum_div, sum_mul, ← sum_add_distrib, ← sum_sub_distrib]
  --> ⊢ 0 ≤ ∑ x ∈ range 125, ∑ x_1 ∈ LS 5 125, (l * (120 * (gl (Dw s) x x_1 * (ce p g x x_1 * ce p g x x_1))) + 2 * (y * (120 * (ce p g x x_1 * gl (gat (4 + s) (16 * s + j)) x x_1) - dl j 0 * (120 * (ce p g x x_1 * gl (gat 1 (src s)) x x_1)))) + y * (120 * gl T x x_1 / l * y))
  refine sum_nonneg fun z hz => sum_nonneg fun x hx => ?_
  --> z : ℕ;  hz : z ∈ range 125;  x : LN;  hx : x ∈ LS 5 125
  --> ⊢ 0 ≤ l * (120 * (gl (Dw s) z x * (ce p g z x * ce p g z x))) + 2 * (y * (120 * (ce p g z x * gl (gat (4 + s) (16 * s + j)) z x) - dl j 0 * (120 * (ce p g z x * gl (gat 1 (src s)) z x)))) + y * (120 * gl T z x / l * y)
  obtain ⟨a, b, c, d, f, k, rfl⟩ := LS5.1 hx; rw [mem_range] at hz
  --> hz : z < 125;  a b c d f : ℕ;  k : a < 125 ∧ b < a ∧ c < b ∧ d < c ∧ f < d
  --> hx : [a, b, c, d, f] ∈ LS 5 125
  --> ⊢ 0 ≤ l * (120 * (gl (Dw s) z [a, b, c, d, f] * (ce p g z [a, b, c, d, f] * ce p g z [a, b, c, d, f]))) + 2 * (y * (120 * (ce p g z [a, b, c, d, f] * gl (gat (4 + s) (16 * s + j)) z [a, b, c, d, f]) - dl j 0 * (120 * (ce p g z [a, b, c, d, f] * gl (gat 1 (src s)) z [a, b, c, d, f])))) + y * (120 * gl T z [a, b, c, d, f] / l * y)
  simp only [gl5, T, rsq]; split_ifs with u v
  --> u : lb z = want (Lc s) a b c d f;  v : z = 0 ∧ pm s < pen a b f
  --> ⊢ 0 ≤ l * (120 * (Dw s a b c d f z * …)) + 2 * (y * (120 * (ce p g z [a, b, c, d, f] * gat (4 + s) (16 * s + j) a b c d f z) - dl j 0 * (120 * (ce p g z [a, b, c, d, f] * gat 1 (src s) a b c d f z)))) + y * (120 * 0 / l * y)
  · have : a < 14 := by have := v.2; clear * - this; unfold pen at this; /-> this : pm s < if f = 0 ∧ b < 5 ∧ a < 14 then if a < 5 then 60 else 6 else 0 -/ grind
    simp [v.1, o _ (LS5.2 ⟨a, b, c, d, f, by omega, rfl⟩) v.2]
  --> u : lb z = want (Lc s) a b c d f;  v : ¬(z = 0 ∧ pm s < pen a b f)
  --> ⊢ 0 ≤ l * (120 * (Dw s a b c d f z * …)) + 2 * (y * (120 * (ce p g z [a, b, c, d, f] * gat (4 + s) (16 * s + j) a b c d f z) - dl j 0 * (120 * (ce p g z [a, b, c, d, f] * gat 1 (src s) a b c d f z)))) + y * (120 * (rsd s j a b c d f z * rsd s j a b c d f z / (↑(dun a + dun b + dun c + dun d + dun f + ddn z - 198) + d0 s)) / l * y)
  · have D := Dw0 s a b c d f z
    --> D : 0 < Dw s a b c d f z
    rw [← Dw, show gat (4+s) (16*s+j) a b c d f z = rsd s j a b c d f z + dl j 0 * gat 1 (src s) a b c d f z by simp [rsd, dl]]
    --> ⊢ 0 ≤ … + 2 * (y * (120 * (ce p g z [a, b, c, d, f] * (rsd s j a b c d f z + dl j 0 * gat 1 (src s) a b c d f z)) - …)) + y * (120 * (… / Dw s a b c d f z) / l * y)
    refine le_of_le_of_eq (b := 120 * (l * Dw s a b c d f z * ce p g z [a,b,c,d,f] + y * rsd s j a b c d f z) ^ 2 / (l * Dw s a b c d f z)) (by positivity) (by field_simp; /-> ⊢ (l * Dw s a b c d f z * ce p g z [a, b, c, d, f] + y * rsd s j a b c d f z) ^ 2 = l * Dw s a b c d f z * ce p g z [a, b, c, d, f] * (l * Dw s a b c d f z * ce p g z [a, b, c, d, f] + y * 2 * (rsd s j a b c d f z + dl j 0 * gat 1 (src s) a b c d f z - dl j 0 * gat 1 (src s) a b c d f z)) + y ^ 2 * rsd s j a b c d f z ^ 2 -/ ring)
  --> u : ¬lb z = want (Lc s) a b c d f
  --> ⊢ 0 ≤ l * (120 * (Dw s a b c d f z * …)) + 2 * (y * (120 * (ce p g z [a, b, c, d, f] * gat (4 + s) (16 * s + j) a b c d f z) - dl j 0 * (120 * (ce p g z [a, b, c, d, f] * gat 1 (src s) a b c d f z)))) + y * (120 * 0 / l * y)
  · simp [h.off m (fun i => by fin_cases i <;> simp <;> omega) u]
end
end
end FileH
section FileY
open MeasureTheory Finset Filter Topology Real Numerics
noncomputable section
lemma solve {m} {N : M2} (P : PS m fun k l => N k l - 1/2 * dl k l) (r : ℕ → ℝ) : ∃ y : ℕ → ℝ, ∀ k < m, ∑ l ∈ range m, y l * N k l = r k := by
  let A : Matrix (Fin m) (Fin m) ℝ := .of fun k l => N k l
  have X (v : Fin m → ℝ) : ∃ y : ℕ → ℝ, v = fun i => y i.1 := ⟨fun i => if h : i < m then v ⟨i, h⟩ else 0, by simp⟩
  have E (y : ℕ → ℝ) (k : Fin m) : A.mulVecLin (fun i => y i.1) k = ∑ l ∈ range m, y l * N k l := by simp [A, Matrix.mulVec, dotProduct, sum_range, mul_comm]
  obtain ⟨v, e⟩ := LinearMap.surjective_of_injective (f := A.mulVecLin) ((injective_iff_map_eq_zero _).2 fun v z => by
    --> v : Fin m → ℝ;  z : A.mulVecLin v = 0  ⊢ v = 0
    obtain ⟨y, rfl⟩ := X v
    --> y : ℕ → ℝ;  z : (A.mulVecLin fun i => y ↑i) = 0  ⊢ (fun i => y ↑i) = 0
    have := P y
    --> this : 0 ≤ qf m (fun k l => N k l - 1 / 2 * dl k l) y y
    rw [qf_sub, qf_mul, qf_dl, qf, sum_eq_zero fun k h => by simp only [mul_assoc, ← mul_sum, mul_comm (N _ _)]; rw [← E y ⟨k, mem_range.1 h⟩, z]; simp] at this
    --> this : 0 ≤ 0 - 1 / 2 * ∑ i ∈ range m, y i * y i
    ext i; simpa using (sum_eq_zero_iff_of_nonneg fun i _ => mul_self_nonneg (y i)).1 (le_antisymm (by linarith) (ssq m y)) i (by simp)) fun k => r k
  --> v : Fin m → ℝ;  e : A.mulVecLin v = fun k => r ↑k
  obtain ⟨y, rfl⟩ := X v
  --> y : ℕ → ℝ;  e : (A.mulVecLin fun i => y ↑i) = fun k => r ↑k
  exact ⟨y, fun k h => (E y ⟨k, h⟩).symm.trans (congrFun e _)⟩
def WC (p : ℕ → F1) (c i : ℕ) := Wv p (16*c+i)
def dV (p : ℕ → F1) (c t : ℕ) : F6 := if t = 0 then 0 else ((la c - 1) / yy c t) • WC p c 7 - WC p c 8
section
variable {p : ℕ → F1} (h : Cx p) {c : ℕ} (hc : c < 3)
include h hc
lemma Cx.wc (i) (hi : i < 16) : WC p c i ∈ Cl (Lc c) := by have := (h.wv (v := 16*c+i) (by omega)).2; /-> this : Wv p (16 * c + i) ∈ ↑(Cl (Lc ((16 * c + i) / 16))) -/ rwa [show (16*c+i)/16 = c by omega] at this
lemma Cx.wi (i) (hi : i < 16) (j) (hj : j < 16) : ip (WC p c i) (WC p c j) = GI c i j := h.gi (by omega) (by omega)
lemma Cx.gen {t} (ht : t < if c = 2 then 1 else 3) {f} (a : f ∈ Cl (Lc c)) (y0 : ℝ) :
    gg c t * ip (f + y0 • dV p c t) (f + y0 • dV p c t) - gamm c t * (ip (f + y0 • dV p c t) (WC p c 7) - nu c t / yy c t * y0) ^ 2 + 2 * y0 * Dip (f + y0 • dV p c t) (Wv p (src c)) + Kc c t * y0 ^ 2 ≤ QE (Es c) f f := by
  obtain ⟨h0, l0, l1, g1, P⟩ := h.F.fGe c hc t ht
  --> h0 : 0 < hh c t;  l0 : ∀ j < mc c + 1, 0 < lam c t j;  l1 : ∑ j ∈ range (mc c + 1), lam c t j ≤ 1
  --> g1 : gg c t + hh c t + 49 * gamm c t * OO c t 7 7 ≤ -893.63 - Es c - ↑(pm c) - d0 c
  --> P : psd (mc c + 1) fun j k => MM c t j k
  have m6 : mc c ≤ 6 := by unfold mc; /-> ⊢ (if c = 0 then 6 else if c = 1 then 1 else 3) ≤ 6 -/ split_ifs <;> omega
  have W := h.wc hc; have I := ipN.mono (Clle (L := Lc c)); have L := (h.LLF c).mono (Clle (L := Lc c))
  --> W : ∀ i < 16, WC p c i ∈ Cl (Lc c);  I : SF (Cl (Lc c)) ip;  L : SF (Cl (Lc c)) (LL p c)
  have Dl := (DipF.l (h.wn (srcl c))).mono (Clle (L := Lc c))
  --> Dl : LF (Cl (Lc c)) fun f => Dip f (Wv p (src c))
  have Ol : LF _ fun f => OP p 1 f _ := ((h.b.OpF _ _ _ _).l (h.wn (srcl c))).mono (Clle (L := Lc c))
  --> Ol : LF (Cl (Lc c)) fun f => OP p 1 f (Wv p (src c))
  have W' (j) (_ : j < mc c + 1) := W j (by omega)
  --> W' : ∀ j < mc c + 1, WC p c j ∈ Cl (Lc c)
  obtain ⟨y, rfl, e, m, rfl, o⟩ : ∃ y : ℕ → ℝ, y 0 = y0 ∧ ∃ e ∈ Cl (Lc c), f = e + lc (mc c + 1) y (WC p c) ∧ ∀ k < mc c, ip e (WC p c (9+k)) = 0 := by
    obtain ⟨y, e⟩ := solve (N := fun k l => GI c (l+1) (9+k)) (h.F.fIv c hc) fun k => ip f (WC p c (9+k)) - y0 * GI c 0 (9+k)
    --> y : ℕ → ℝ
    --> e : ∀ k < mc c, ∑ l ∈ range (mc c), y l * GI c (l + 1) (9 + k) = ip f (WC p c (9 + k)) - y0 * GI c 0 (9 + k)
    refine ⟨fun j => if j = 0 then y0 else y (j-1), rfl, _, sub_mem a (lc_mem _ W'), (sub_add_cancel _ _).symm, fun k hk => ?_⟩
    --> k : ℕ;  hk : k < mc c
    --> ⊢ ip (f - lc (mc c + 1) (fun j => if j = 0 then y0 else y (j - 1)) (WC p c)) (WC p c (9 + k)) = 0
    have J := I.l (W (9+k) (by omega))
    --> J : LF (Cl (Lc c)) fun f => ip f (WC p c (9 + k))
    rw [J.sub a (lc_mem _ W'), J.lc _ W', sr fun j _ => by rw [h.wi hc j (by omega) _ (by omega)], sum_range_succ']; /-> ⊢ ip f (WC p c (9 + k)) - (∑ k_1 ∈ range (mc c), (if k_1 + 1 = 0 then y0 else y (k_1 + 1 - 1)) * GI c (k_1 + 1) (9 + k) + (if 0 = 0 then y0 else y (0 - 1)) * GI c 0 (9 + k)) = 0 -/ simp [e k hk]
  --> ⊢ gg c t * ip (e + lc (mc c + 1) y (WC p c) + y 0 • dV p c t) (e + lc (mc c + 1) y (WC p c) + y 0 • dV p c t) - gamm c t * (ip (e + lc (mc c + 1) y (WC p c) + y 0 • dV p c t) (WC p c 7) - nu c t / yy c t * y 0) ^ 2 + 2 * y 0 * Dip (e + lc (mc c + 1) y (WC p c) + y 0 • dV p c t) (Wv p (src c)) + Kc c t * y 0 ^ 2 ≤ QE (Es c) (e + lc (mc c + 1) y (WC p c)) (e + lc (mc c + 1) y (WC p c))
  have d := h.del hc m (by simpa only [WC, add_assoc] using o)
  --> d : Del p c e
  let Z (j) := lc 16 (Zc c t j) (WC p c); let O (j) := lc 16 (Oc c t j) (WC p c)
  have Zm (j) : Z j ∈ _ := lc_mem _ W
  --> Zm : ∀ (j : ℕ), Z j ∈ Cl (Lc c)
  have Om (j) : O j ∈ _ := lc_mem _ W
  --> Om : ∀ (j : ℕ), O j ∈ Cl (Lc c)
  have Ze (j) (hj : j < 16) : Z j = WC p c j + dl j 0 • dV p c t := by
    by_cases k : t = 0 <;> simp [Z, lc, Zc, dV, k, kx, dl, add_smul, sub_smul, sum_add_distrib, ite_smul, hj]
  have Z7 : WC p c 7 = Z 7 := by simp [Ze, dl]
  have Oe (j) : ip e (O j) = ip e (Z j) := by
    simp only [O, Z, (I.r m).lc _ W]; refine sr fun i hi => ?_
    --> i : ℕ;  hi : i < 16  ⊢ Oc c t j i * ip e (WC p c i) = Zc c t j i * ip e (WC p c i)
    by_cases k9 : i < 9; /-> k9 : i < 9 -/ simp [Oc, k9]
    --> k9 : ¬i < 9
    obtain ⟨k, rfl⟩ := Nat.exists_eq_add_of_le (not_lt.1 k9)
    --> k : ℕ;  hi : 9 + k < 16;  k9 : ¬9 + k < 9
    --> ⊢ Oc c t j (9 + k) * ip e (WC p c (9 + k)) = Zc c t j (9 + k) * ip e (WC p c (9 + k))
    by_cases l : k < mc c; /-> l : k < mc c -/ simp [o k l]
    --> l : ¬k < mc c
    have := h.F.fDs c hc k (by omega); rw [if_neg l, add_assoc] at this; /-> this : KK (16 * c + (9 + k)) = 0 -/ simp [WC, Wv, this, lc, ip]
  have ZZe (j k) : ip (Z j) (Z k) = ZZ c t j k := (I.lc _ _ W W).trans (qfA (h.wi hc))
  have OOe (j k) : ip (O j) (O k) = OO c t j k := (I.lc _ _ W W).trans (qfA (h.wi hc))
  have ZD (j) : Dip (Z j) (Wv p (src c)) = ∑ i ∈ range 16, Zc c t j i * GD c i := (Dl.lc _ W).trans (sr fun i _ => congrArg _ (h.up (by omega) (srcl c)).2)
  have w := lc_mem y W'; have z := lc_mem (n := mc c + 1) y fun j _ => Zm j; have u := lc_mem (n := mc c + 1) y fun j _ => Om j
  --> w : lc (mc c + 1) y (WC p c) ∈ Cl (Lc c);  z : lc (mc c + 1) y Z ∈ Cl (Lc c)
  --> u : lc (mc c + 1) y O ∈ Cl (Lc c)
  rw [show e + lc (mc c + 1) y (WC p c) + y 0 • dV p c t = e + lc (mc c + 1) y Z by
    rw [add_assoc, lc, lc, sum_congr rfl (f := fun i => y i • Z i) fun j k => by rw [Ze j (by simp at k; omega)]]; /-> ⊢ e + (∑ i ∈ range (mc c + 1), y i • WC p c i + y 0 • dV p c t) = e + ∑ j ∈ range (mc c + 1), y j • (WC p c j + dl j 0 • dV p c t) -/ simp [sum_add_distrib, dl, ite_smul]]
  --> ⊢ gg c t * ip (e + lc (mc c + 1) y Z) (e + lc (mc c + 1) y Z) - gamm c t * (ip (e + lc (mc c + 1) y Z) (WC p c 7) - nu c t / yy c t * y 0) ^ 2 + 2 * y 0 * Dip (e + lc (mc c + 1) y Z) (Wv p (src c)) + Kc c t * y 0 ^ 2 ≤ …
  have A := h.low c (Cln a) (Clp a) (srcl c) (y 0)
  --> A : LL p c (e + lc (mc c + 1) y (WC p c)) (e + lc (mc c + 1) y (WC p c)) + 2 * y 0 * (Dip (e + lc (mc c + 1) y (WC p c)) (Wv p (src c)) - OP p 1 (e + lc (mc c + 1) y (WC p c)) (Wv p (src c))) - 1 * y 0 ^ 2 * Gm 2 (src c) (src c) ≤ QE (Es c) (e + lc (mc c + 1) y (WC p c)) (e + lc (mc c + 1) y (WC p c))
  rw [L.add m w, L.lc _ _ W' W', (L.r m).lc _ W', Dl.add m w, Ol.add m w, Dl.lc _ W', Ol.lc _ W', qfA (A := fun i j => LL p c (WC p c i) (WC p c j)) (B := Numerics.«GL» c) fun i _ j _ => (h.LO c (h.wn (by omega)) (by omega)).trans (h.gm (by omega) (by omega) _),
    sr (n := mc c + 1) (f := fun i => y i * Dip (WC p c i) (Wv p (src c))) (g := fun i => y i * OP p 1 (WC p c i) (Wv p (src c))) fun i _ => congrArg _ ((h.up (v := 16*c+i) (by omega) (srcl c)).2.trans (h.gm (by omega) (srcl c) 1).symm)] at A
  --> A : LL p c e e + 2 * ∑ i ∈ range (mc c + 1), y i * LL p c e (WC p c i) + qf (mc c + 1) («GL» c) y y + 2 * y 0 * (Dip e (Wv p (src c)) + ∑ i ∈ range (mc c + 1), y i * OP p 1 (WC p c i) (Wv p (src c)) - (OP p 1 e (Wv p (src c)) + ∑ i ∈ range (mc c + 1), y i * OP p 1 (WC p c i) (Wv p (src c)))) - 1 * y 0 ^ 2 * Gm 2 (src c) (src c) ≤ …
  have B := h.gap m d
  --> B : (-893.63 - Es c - ↑(pm c) - d0 c) * ip e e + DE p c e ≤ LL p c e e
  have C := sum_nonneg fun j (k : j ∈ range (mc c + 1)) => h.resid hc (j := j) (by simp at k; omega) m d (y j) (l0 j (mem_range.1 k))
  --> C : 0 ≤ ∑ i ∈ range (mc c + 1), (lam c t i * DE p c e + 2 * (y i * (LL p c e (Wv p (16 * c + i)) - dl i 0 * OP p 1 e (Wv p (src c)))) + y i * (res c i / lam c t i * y i))
  have s0 : ∑ j ∈ range (mc c + 1), y j * dl j 0 = y 0 := by simp [dl]
  simp only [sum_add_distrib, ← mul_sum, mul_sub (y _), sum_sub_distrib, ← mul_assoc (y _) (dl _ _), ← sum_mul, s0] at C
  --> C : 0 ≤ (∑ i ∈ range (mc c + 1), lam c t i) * DE p c e + 2 * (∑ x ∈ range (mc c + 1), y x * LL p c e (Wv p (16 * c + x)) - y 0 * OP p 1 e (Wv p (src c))) + ∑ x ∈ range (mc c + 1), y x * (res c x / lam c t x * y x)
  have D := mul_le_mul_of_nonneg_right l1 (show 0 ≤ DE p c e from mul_nonneg (by norm_num) (sum_nonneg fun _ _ => sum_nonneg fun _ _ => mul_nonneg (Dw0 _ _ _ _ _ _ _).le (mul_self_nonneg _)))
  --> D : (∑ j ∈ range (mc c + 1), lam c t j) * DE p c e ≤ 1 * DE p c e
  have Q : 0 ≤ qf _ (MM c t) _ _ := P y
  --> Q : 0 ≤ qf (mc c + 1) (MM c t) y y
  unfold MM at Q; simp only [qf_sub, qf_add, qf_mul, kx_eq] at Q; rw [qf_dg, qf_rk, qf_rk, qf_rk] at Q
  simp only [mul_sub (y _), sum_sub_distrib, mul_left_comm (y _) (nu c t / _), ← mul_sum, s0, GS] at Q
  have E := ip0 (e + (-gg c t / hh c t) • lc (mc c + 1) y O)
  --> E : 0 ≤ ip (e + (-gg c t / hh c t) • lc (mc c + 1) y O) (e + (-gg c t / hh c t) • lc (mc c + 1) y O)
  rw [I.line m u, I.lc _ _ (fun j _ => Om j) fun j _ => Om j, (I.r m).lc _ fun j _ => Om j] at E; simp only [Oe, OOe] at E
  --> E : 0 ≤ ip e e + 2 * (-gg c t / hh c t) * ∑ x ∈ range (mc c + 1), y x * ip e (Z x) + (-gg c t / hh c t) ^ 2 * qf (mc c + 1) (fun i j => OO c t i j) y y
  have E' : 2 * gg c t * ∑ i ∈ range (mc c + 1), y i * ip e (Z i) ≤ hh c t * ip e e + gg c t ^ 2 / hh c t * qf (mc c + 1) (fun i j => OO c t i j) y y := by
    rw [← sub_nonneg]; refine (mul_nonneg h0.le E).trans_eq ?_; field_simp; /-> ⊢ hh c t * (hh c t * ip e e + -(2 * gg c t * ∑ x ∈ range (mc c + 1), y x * ip e (Z x))) + gg c t ^ 2 * … = hh c t ^ 2 * ip e e + gg c t ^ 2 * qf (mc c + 1) (fun i j => OO c t i j) y y - hh c t * 2 * gg c t * ∑ x ∈ range (mc c + 1), y x * ip e (Z x) -/ ring
  have g0 : 0 ≤ gamm c t := by unfold gamm; /-> ⊢ 0 ≤ if t = 0 then 0 else if c = 0 then 2.33788 else 47.95827 -/ split_ifs <;> norm_num
  have G := mul_le_mul_of_nonneg_left (I.cs (fun f _ => ip0 f) m (Om 7)) g0; rw [Oe, OOe] at G
  --> G : gamm c t * ip e (Z 7) ^ 2 ≤ gamm c t * (ip e e * OO c t 7 7)
  rw [Z7, I.add m z, (I.l (Zm 7)).add m z, Dl.add m z, I.lc _ _ (fun j _ => Zm j) fun j _ => Zm j, (I.r m).lc _ fun j _ => Zm j, (I.l (Zm 7)).lc _ fun j _ => Zm j, Dl.lc _ fun j _ => Zm j]; simp only [ZZe, ZD]
  --> ⊢ gg c t * (ip e e + 2 * ∑ i ∈ range (mc c + 1), y i * ip e (Z i) + qf (mc c + 1) (fun i j => ZZ c t i j) y y) - gamm c t * (ip e (Z 7) + ∑ x ∈ range (mc c + 1), y x * ZZ c t x 7 - nu c t / yy c t * y 0) ^ 2 + 2 * y 0 * (Dip e (Wv p (src c)) + ∑ x ∈ range (mc c + 1), y x * ∑ i ∈ range 16, Zc c t x i * GD c i) + Kc c t * y 0 ^ 2 ≤ …
  simp only [WC] at A ⊢
  --> A : LL p c e e + 2 * ∑ i ∈ range (mc c + 1), y i * LL p c e (Wv p (16 * c + i)) + qf (mc c + 1) («GL» c) y y + 2 * y 0 * (Dip e (Wv p (src c)) + ∑ i ∈ range (mc c + 1), y i * OP p 1 (Wv p (16 * c + i)) (Wv p (src c)) - (OP p 1 e (Wv p (src c)) + ∑ i ∈ range (mc c + 1), y i * OP p 1 (Wv p (16 * c + i)) (Wv p (src c)))) - 1 * y 0 ^ 2 * Gm 2 (src c) (src c) ≤ …
  linarith [mul_le_mul_of_nonneg_right g1 (ip0 e), mul_nonneg g0 (sq_nonneg (∑ i ∈ range (mc c + 1), y i * ZZ c t i 7 - nu c t / yy c t * y 0 + 50 * ip e (Z 7)))]
lemma Cx.lo {E} (k : E ≤ Es c + gg c 0) (f) (a : f ∈ Cl (Lc c)) : 0 ≤ QE E f f := by
  have := h.gen hc (t := 0) (by split_ifs <;> omega) a 0
  --> this : gg c 0 * ip (f + 0 • dV p c 0) (f + 0 • dV p c 0) - gamm c 0 * (ip (f + 0 • dV p c 0) (WC p c 7) - nu c 0 / yy c 0 * 0) ^ 2 + 2 * 0 * Dip (f + 0 • dV p c 0) (Wv p (src c)) + Kc c 0 * 0 ^ 2 ≤ QE (Es c) f f
  simp [gamm, QE] at this; unfold QE; /-> this : gg c 0 * ip f f ≤ QQ f f - Es c * ip f f  ⊢ 0 ≤ QQ f f - E * ip f f -/ linarith [mul_le_mul_of_nonneg_right k (ip0 f)]
lemma Cx.wh (i j) (hi : i < 3) (hj : j < 3) : QE (Es c) (WC p c (7+i)) (WC p c (7+j)) = GH c i j := by rw [QE, h.wi hc _ (by omega) _ (by omega), WC, WC, (h.up (by omega) (by omega)).1, GH]
end
def Raw (c t : ℕ) (s x D : ℝ) := ∃ w : ℝ, w ^ 2 ≤ s * Zb c ∧ gg c t * s - gamm c t * (s / 2 + nu c t) ^ 2 + 2 * yy c t * D + CC c t ≤ 1e-5 + x * (1 - 2 * la c + la c * s - w)
def Side (c : ℕ) (s x D q : ℝ) := 0 ≤ s ∧ s ≤ 2.01 ∧ gg c 0 ≤ x + 1e-9 ∧ x ≤ xh c + 1e-5 ∧ q ≤ xh c + 1e-5 - x + x * s ∧ Raw c 1 s x D ∧ Raw c 2 s x D
lemma Cx.side {p} (h : Cx p) {c} (h2 : c < 2) {L s} (u : Eg L s ≤ Es c + 0.3) : ∀ᶠ f in Nr L s (Eg L s), f ∈ Cl (Lc c) → 0 ≤ ip f (WC p c 7) →
    ∃ S x, ip (f - WC p c 7) (f - WC p c 7) = S ∧ Side c S x (Dip (f - WC p c 7) (Wv p (src c))) (QE (Es c) (f - WC p c 7) (f - WC p c 7)) := by
  have hc : c < 3 := by omega
  have T {g : F6 → ℝ} (t : Tendsto g (Nr L s (Eg L s)) (𝓝 0)) : ∀ᶠ f in Nr L s (Eg L s), |g f| ≤ 1e-9 := (t.eventually (eventually_abs_sub_lt 0 (ε := 1e-9) (by norm_num))).mono fun _ h => by simpa using h.le
  have St (i) (_ : i < 16) : ∀ᶠ f in _, |QE (Eg L s) f (WC p c i)| ≤ 1e-9 := T (h.spn (S := Stat L s (Eg L s)) (fun _ => stat_tn (GEp L s)) (h.wv (v := 16*c+i) (by omega)).1).2
  --> St : ∀ i < 16, ∀ᶠ (f : Xn 6 → ℝ) in Nr L s (Eg L s), |QE (Eg L s) f (WC p c i)| ≤ 1e-9
  filter_upwards [Nr.m, T Nr.t, St 7 (by omega), St 8 (by omega)] with f ⟨sec, n⟩ q qa qb a sg
  --> f : Xn 6 → ℝ;  sec : f ∈ Sec L s;  n : ip f f = 1;  q : |QE (Eg L s) f f| ≤ 1e-9
  --> qa : |QE (Eg L s) f (WC p c 7)| ≤ 1e-9;  qb : |QE (Eg L s) f (WC p c 8)| ≤ 1e-9;  a : f ∈ Cl (Lc c)
  --> sg : 0 ≤ ip f (WC p c 7)
  have q0 := GEp L s f sec
  --> q0 : 0 ≤ QE (Eg L s) f f
  obtain ⟨nA, nB, HA, -, FF⟩ := h.F.fFi c h2
  --> nA : |GI c 7 7 - 1| ≤ 1e-9;  nB : |GI c 7 8| ≤ 1e-9;  HA : GH c 0 0 ≤ xh c
  --> FF : ∀ t < 3, t = 0 ∨ 4 * yy c t ^ 2 * GI c 8 8 ≤ Zb c ∧ CC c t ≤ Kc c t * yy c t ^ 2 - (la c ^ 2 * GH c 0 0 - 2 * la c * yy c t * GH c 0 1 + yy c t ^ 2 * GH c 1 1)
  have A := h.wc hc 7 (by omega); have B := h.wc hc 8 (by omega)
  --> A : WC p c 7 ∈ Cl (Lc c);  B : WC p c 8 ∈ Cl (Lc c)
  simp (disch := omega) only [← h.wi hc, ← h.wh hc, Nat.reduceAdd] at nA nB HA FF
  --> nA : |ip (WC p c 7) (WC p c 7) - 1| ≤ 1e-9;  nB : |ip (WC p c 7) (WC p c 8)| ≤ 1e-9
  --> HA : QE (Es c) (WC p c 7) (WC p c 7) ≤ xh c
  --> FF : ∀ t < 3, t = 0 ∨ 4 * yy c t ^ 2 * ip (WC p c 8) (WC p c 8) ≤ Zb c ∧ CC c t ≤ Kc c t * yy c t ^ 2 - (la c ^ 2 * QE (Es c) (WC p c 7) (WC p c 7) - 2 * la c * yy c t * QE (Es c) (WC p c 7) (WC p c 8) + yy c t ^ 2 * QE (Es c) (WC p c 8) (WC p c 8))
  have G (t) (_ : t < 3) {f} := h.gen hc (t := t) (f := f) (by split_ifs <;> omega)
  --> G : ∀ t < 3, ∀ {f : Xn 6 → ℝ}, f ∈ Cl (Lc c) → ∀ (y0 : ℝ), gg c t * ip (f + y0 • dV p c t) (f + y0 • dV p c t) - gamm c t * (ip (f + y0 • dV p c t) (WC p c 7) - nu c t / yy c t * y0) ^ 2 + 2 * y0 * Dip (f + y0 • dV p c t) (Wv p (src c)) + Kc c t * y0 ^ 2 ≤ QE (Es c) f f
  have lo := h.lo hc le_rfl f a
  --> lo : 0 ≤ QE (Es c + gg c 0) f f
  have I := ipN.mono (Clle (L := Lc c)); have Q := (QEF (Es c)).mono (Clle (L := Lc c))
  --> I : SF (Cl (Lc c)) ip;  Q : SF (Cl (Lc c)) (QE (Es c))
  unfold dV at G
  generalize WC p c 7 = U at *; generalize WC p c 8 = V at *
  --> U : Xn 6 → ℝ;  qa : |QE (Eg L s) f U| ≤ 1e-9;  sg : 0 ≤ ip f U;  A : U ∈ Cl (Lc c)
  --> nA : |ip U U - 1| ≤ 1e-9;  HA : QE (Es c) U U ≤ xh c;  V : Xn 6 → ℝ;  qb : |QE (Eg L s) f V| ≤ 1e-9
  --> B : V ∈ Cl (Lc c);  nB : |ip U V| ≤ 1e-9
  --> FF : ∀ t < 3, t = 0 ∨ 4 * yy c t ^ 2 * ip V V ≤ Zb c ∧ CC c t ≤ Kc c t * yy c t ^ 2 - (la c ^ 2 * QE (Es c) U U - 2 * la c * yy c t * QE (Es c) U V + yy c t ^ 2 * QE (Es c) V V)
  --> ⊢ ∃ S x, ip (f - U) (f - U) = S ∧ Side c S x (Dip (f - U) (Wv p (src c))) (QE (Es c) (f - U) (f - U))
  have e := sub_mem a A
  --> e : f - U ∈ Cl (Lc c)
  have S := I.sub a A; have S0 := ip0 (f - U)
  --> S : ip (f - U) (f - U) = ip f f - 2 * ip f U + ip U U;  S0 : 0 ≤ ip (f - U) (f - U)
  obtain ⟨x, hx⟩ : ∃ x, Eg L s = Es c + x := ⟨Eg L s - Es c, by ring⟩
  have sh (x f g) : QE (Es c + x) f g = QE (Es c) f g - x * ip f g := by unfold QE; /-> ⊢ QQ f g - (Es c + x) * ip f g = QQ f g - Es c * ip f g - x * ip f g -/ ring
  simp only [hx, sh, n] at q qa qb lo u q0 S
  --> q : |QE (Es c) f f - x * 1| ≤ 1e-9;  qa : |QE (Es c) f U - x * ip f U| ≤ 1e-9
  --> qb : |QE (Es c) f V - x * ip f V| ≤ 1e-9;  lo : 0 ≤ QE (Es c) f f - gg c 0 * 1
  --> u : Es c + x ≤ Es c + 0.3;  q0 : 0 ≤ QE (Es c) f f - x * 1
  --> S : ip (f - U) (f - U) = 1 - 2 * ip f U + ip U U
  have K : -1 ≤ gg c 0 ∧ 0 ≤ xh c ∧ xh c ≤ 1 ∧ 1 ≤ gg c 1 := by clear * - h2; interval_cases c <;> norm_num [gg, xh]
  have M {a b : ℝ} (k : ℝ) (u : |a| ≤ k) (v : |b| ≤ 1e-8) : -(k * 1e-8) ≤ a * b ∧ a * b ≤ k * 1e-8 := abs_le.1 (by rw [abs_mul]; /-> a b k : ℝ;  u : |a| ≤ k;  v : |b| ≤ 1e-8  ⊢ |a| * |b| ≤ k * 1e-8 -/ exact mul_le_mul u v (abs_nonneg _) ((abs_nonneg _).trans u))
  have w8 {b : ℝ} (v : |b| ≤ 1e-9) : |b| ≤ 1e-8 := v.trans (by norm_num)
  have q' := abs_le.1 q; have qa' := abs_le.1 qa; have nA' := abs_le.1 nA
  --> q' : -1e-9 ≤ QE (Es c) f f - x * 1 ∧ QE (Es c) f f - x * 1 ≤ 1e-9
  --> qa' : -1e-9 ≤ QE (Es c) f U - x * ip f U ∧ QE (Es c) f U - x * ip f U ≤ 1e-9
  --> nA' : -1e-9 ≤ ip U U - 1 ∧ ip U U - 1 ≤ 1e-9
  have x1 : |x| ≤ 2 := abs_le.2 ⟨by linarith, by linarith⟩
  have xA := M _ x1 (w8 nA)
  --> xA : -(2 * 1e-8) ≤ x * (ip U U - 1) ∧ x * (ip U U - 1) ≤ 2 * 1e-8
  have xu : x ≤ xh c + 5e-6 := by
    obtain ⟨b, hb⟩ : ∃ b, ip f U = b * ip U U := ⟨_, (div_mul_cancel₀ _ (by linarith)).symm⟩
    have m := add_mem a (Submodule.smul_mem _ (-b) A)
    --> m : f + -b • U ∈ Cl (Lc c)
    have g := G 1 (by omega) m 0; have z := ip0 (f + (-b) • U)
    --> z : 0 ≤ ip (f + -b • U) (f + -b • U)
    have g' := mul_le_mul_of_nonneg_right K.2.2.2 z
    --> g' : 1 * ip (f + -b • U) (f + -b • U) ≤ gg c 1 * ip (f + -b • U) (f + -b • U)
    simp only [zero_smul, add_zero, mul_zero, zero_mul, sub_zero, (I.l A).add a (Submodule.smul_mem _ _ A), (I.l A).smul _ A] at g
    --> g : gg c 1 * ip (f + -b • U) (f + -b • U) - gamm c 1 * (ip f U + -b * ip U U) ^ 2 + Kc c 1 * 0 ^ 2 ≤ QE (Es c) (f + -b • U) (f + -b • U)
    simp only [I.line a A, Q.line a A, n, hb] at g z g' qa
    --> g : gg c 1 * (1 + 2 * -b * (b * ip U U) + (-b) ^ 2 * ip U U) - gamm c 1 * (b * ip U U + -b * ip U U) ^ 2 + Kc c 1 * 0 ^ 2 ≤ QE (Es c) f f + 2 * -b * QE (Es c) f U + (-b) ^ 2 * QE (Es c) U U
    --> z : 0 ≤ 1 + 2 * -b * (b * ip U U) + (-b) ^ 2 * ip U U
    --> g' : 1 * (1 + 2 * -b * (b * ip U U) + (-b) ^ 2 * ip U U) ≤ gg c 1 * (1 + 2 * -b * (b * ip U U) + (-b) ^ 2 * ip U U)
    --> qa : |QE (Es c) f U - x * (b * ip U U)| ≤ 1e-9
    have b2 := mul_nonneg (sq_nonneg b) (show 0 ≤ ip U U - 0.5 by linarith)
    --> b2 : 0 ≤ b ^ 2 * (ip U U - 0.5)
    have := M 2 (a := b) (abs_le_of_sq_le_sq (by linarith) two_pos.le) (w8 qa)
    --> this : -(2 * 1e-8) ≤ b * (QE (Es c) f U - x * (b * ip U U)) ∧ b * (QE (Es c) f U - x * (b * ip U U)) ≤ 2 * 1e-8
    by_contra! l
    --> l : xh c + 5e-6 < x  ⊢ False
    linarith [mul_nonneg z (show 0 ≤ 0.3 - x by linarith), mul_nonneg (sq_nonneg b) (show 0 ≤ x * ip U U - QE (Es c) U U - 4e-6 * ip U U by linarith)]
  have x0 : gg c 0 ≤ x + 1e-9 := by linarith
  have R (t) (t0 : t ≠ 0) (t3 : t < 3) : Raw c t (ip (f - U) (f - U)) x (Dip (f - U) (Wv p (src c))) := by
    obtain ⟨z, C⟩ := (FF t t3).resolve_left t0
    --> z : 4 * yy c t ^ 2 * ip V V ≤ Zb c
    --> C : CC c t ≤ Kc c t * yy c t ^ 2 - (la c ^ 2 * QE (Es c) U U - 2 * la c * yy c t * QE (Es c) U V + yy c t ^ 2 * QE (Es c) V V)
    obtain ⟨y0, y1, g0, g1, n1, n2⟩ : yy c t ≠ 0 ∧ |yy c t| ≤ 1 ∧ 0 ≤ gamm c t ∧ gamm c t ≤ 50 ∧ -1 ≤ nu c t ∧ nu c t ≤ 1 := by simp only [yy, gamm, nu]; split_ifs <;> norm_num [abs_le]
    have k := Submodule.smul_mem _ (-la c) A; have m := add_mem a k
    --> k : -la c • U ∈ Cl (Lc c);  m : f + -la c • U ∈ Cl (Lc c)
    have g := G t t3 (add_mem m (Submodule.smul_mem _ (yy c t) B)) (yy c t)
    rw [if_neg t0, show f + (-la c) • U + yy c t • V + yy c t • (((la c - 1) / yy c t) • U - V) = f - U by match_scalars <;> field_simp <;> ring, div_mul_cancel₀ _ y0, Q.line m B, Q.line a A, (Q.l B).add a k, (Q.l B).smul _ A, (I.l A).sub a A] at g
    --> g : gg c t * ip (f - U) (f - U) - gamm c t * (ip f U - ip U U - nu c t) ^ 2 + 2 * yy c t * Dip (f - U) (Wv p (src c)) + Kc c t * yy c t ^ 2 ≤ QE (Es c) f f + 2 * -la c * QE (Es c) f U + (-la c) ^ 2 * QE (Es c) U U + 2 * yy c t * (QE (Es c) f V + -la c * QE (Es c) U V) + yy c t ^ 2 * QE (Es c) V V
    refine ⟨-2 * yy c t * ip (f - U) V, by linarith [mul_le_mul_of_nonneg_left z S0, mul_le_mul_of_nonneg_left (I.cs (fun f _ => ip0 f) e B) (sq_nonneg (yy c t))], ?_⟩
    --> ⊢ gg c t * ip (f - U) (f - U) - gamm c t * (ip (f - U) (f - U) / 2 + nu c t) ^ 2 + 2 * yy c t * Dip (f - U) (Wv p (src c)) + CC c t ≤ 1e-5 + x * (1 - 2 * la c + la c * ip (f - U) (f - U) - -2 * yy c t * ip (f - U) V)
    have l1 : |la c| ≤ 1 := by unfold la; /-> ⊢ |if c = 0 then 0.49595 else 0.3929| ≤ 1 -/ split_ifs <;> norm_num [abs_le]
    have m4 := M _ l1 (w8 qa)
    --> m4 : -(1 * 1e-8) ≤ la c * (QE (Es c) f U - x * ip f U) ∧ la c * (QE (Es c) f U - x * ip f U) ≤ 1 * 1e-8
    have m5 := M (2 * 1) (a := x * la c) (by rw [abs_mul]; gcongr) (w8 nA)
    --> m5 : -(2 * 1 * 1e-8) ≤ x * la c * (ip U U - 1) ∧ x * la c * (ip U U - 1) ≤ 2 * 1 * 1e-8
    have m1 := M _ y1 (w8 qb)
    --> m1 : -(1 * 1e-8) ≤ yy c t * (QE (Es c) f V - x * ip f V) ∧ yy c t * (QE (Es c) f V - x * ip f V) ≤ 1 * 1e-8
    have m2 := M (2 * 1) (a := x * yy c t) (by rw [abs_mul]; gcongr) (w8 nB)
    --> m2 : -(2 * 1 * 1e-8) ≤ x * yy c t * ip U V ∧ x * yy c t * ip U V ≤ 2 * 1 * 1e-8
    have m3 := M (50 * 5) (a := gamm c t * (ip (f - U) (f - U) / 2 + 2 * nu c t - ip f U + ip U U)) (by rw [abs_mul, abs_of_nonneg g0]; gcongr; exact abs_le.2 ⟨by linarith, by linarith⟩) (w8 nA)
    --> m3 : -(50 * 5 * 1e-8) ≤ gamm c t * (ip (f - U) (f - U) / 2 + 2 * nu c t - ip f U + ip U U) * (ip U U - 1) ∧ gamm c t * (ip (f - U) (f - U) / 2 + 2 * nu c t - ip f U + ip U U) * (ip U U - 1) ≤ 50 * 5 * 1e-8
    rw [(I.l B).sub a A]; rw [S] at g m3 ⊢; linarith
  exact ⟨_, x, rfl, S0, by linarith, x0, by linarith, by rw [Q.sub a A, S]; linarith, R 1 (by omega) (by omega), R 2 (by omega) (by omega)⟩
lemma amg {w s Z : ℝ} (h : w ^ 2 ≤ s * Z) (z : 0 < Z) (x k : ℝ) (k0 : 0 < k) : -(x * w) ≤ k * s + Z / (4 * k) * x ^ 2 := by
  rw [← div_le_iff₀ z] at h; grw [← h]; rw [← sub_nonneg]
  --> h : w ^ 2 / Z ≤ s  ⊢ 0 ≤ k * (w ^ 2 / Z) + Z / (4 * k) * x ^ 2 - -(x * w)
  exact le_of_le_of_eq (b := (2 * k * w + Z * x) ^ 2 / (4 * k * Z)) (by positivity) (by field_simp; /-> ⊢ (2 * k * w + Z * x) ^ 2 = k ^ 2 * w ^ 2 * 4 + Z ^ 2 * x ^ 2 - -(k * w * Z * x * 4) -/ ring)
lemma Cx.refs {p} (h : Cx p) : Lim 0 (-1) (WC p 1 9) ∧ Lim 1 1 (WC p 0 9) := by
  obtain ⟨a0, a1, a5, l0, P⟩ := h.F.fLo
  --> a0 : al 0 = 0;  a1 : al 1 = 0;  a5 : al 5 = 0;  l0 : yl 0 = 0
  --> P : ∀ k < 3, al (k + 2) = k + 1 ∧ ro (k + 2) = 2 ∧ yl (k + 1) = 1 ∧ ∀ t < 6, yc0 (k + 1) t = kx t 0 ∧ ∀ j < 3, ye0 (k + 1) t j = if j = k then 1 else 0
  have S (i) (hi : i < 125) (e : al i = 0) : p i = fun y => Yf 0 0 0 * RR 0 (rb 0 (ro i)) ‖y‖ := funext fun y => by
    --> i : ℕ;  hi : i < 125;  e : al i = 0;  y : Space  ⊢ p i y = Yf 0 0 0 * RR 0 (rb 0 (ro i)) ‖y‖
    have := Yhom h.F (a := 0) (by omega) 0 y; simp [l0] at this
    --> this : Yf 0 0 0 = Yf 0 0 y
    rw [h.e i hi, p_RR h.F hi, e, l0, this]
  have T (k : Fin 3) : p (k+2) = fun y => y k * (1 / √(4 * π / dfn 2) * RR 1 (rb 0 2) ‖y‖) := funext fun y => by
    --> k : Fin 3;  y : Space  ⊢ p (↑k + 2) y = y.ofLp k * (1 / √(4 * π / dfn 2) * RR 1 (rb 0 2) ‖y‖)
    obtain ⟨a, b, c, d⟩ := P k k.2
    --> a : al (↑k + 2) = ↑k + 1;  b : ro (↑k + 2) = 2;  c : yl (↑k + 1) = 1
    --> d : ∀ t < 6, yc0 (↑k + 1) t = kx t 0 ∧ ∀ j < 3, ye0 (↑k + 1) t j = if j = ↑k then 1 else 0
    have d1 (t) (h : t < 6) := (d t h).1; have d2 := (d 0 (by omega)).2
    --> d1 : ∀ t < 6, yc0 (↑k + 1) t = kx t 0;  d2 : ∀ j < 3, ye0 (↑k + 1) 0 j = if j = ↑k then 1 else 0
    rw [h.e _ (by omega), p_RR h.F (by omega), a, b, c, Yf0, yn, c, yi]
    --> ⊢ (∑ t ∈ range 6, 1 / √(4 * π / dfn (1 + 1) * ∑ s ∈ range 6, ∑ t ∈ range 6, yc0 (↑k + 1) s * yc0 (↑k + 1) t * d3 (ye0 (↑k + 1) s 0 + ye0 (↑k + 1) t 0) (ye0 (↑k + 1) s 1 + ye0 (↑k + 1) t 1) (ye0 (↑k + 1) s 2 + ye0 (↑k + 1) t 2)) * yc0 (↑k + 1) t * mo (ye0 (↑k + 1) t 0) (ye0 (↑k + 1) t 1) (ye0 (↑k + 1) t 2) y) * RR 1 (rb 0 2) ‖y‖ = …
    simp [sum_range_succ, d1, d2, kx]; /-> ⊢ (√(4 * π / dfn 2 * d3 ((if 0 = ↑k then 1 else 0) + if 0 = ↑k then 1 else 0) ((if 1 = ↑k then 1 else 0) + if 1 = ↑k then 1 else 0) ((if 2 = ↑k then 1 else 0) + if 2 = ↑k then 1 else 0)))⁻¹ * mo (if 0 = ↑k then 1 else 0) (if 1 = ↑k then 1 else 0) (if 2 = ↑k then 1 else 0) y * RR 1 (rb 0 2) ‖y‖ = y.ofLp k * ((√(4 * π / dfn 2))⁻¹ * RR 1 (rb 0 2) ‖y‖) -/ fin_cases k <;> simp [d3, ddf_eq, dd, mo] <;> ring
  obtain ⟨r1, r2⟩ := refs2 (RRc _ _ _) (RRc _ _ _) (RRc _ _ _) (RRc _ _ _) h.b.h1 (S 0 (by omega) a0) (S 1 (by omega) a1) (T 0) (T 1) (T 2) (S 5 (by omega) a5)
  --> r1 : Lim 0 (-1) (As (tn fun i => p (![4, 3, 2, 1, 0, 0] i)))
  --> r2 : Lim 1 1 (As (tn fun i => p (![5, 3, 2, 1, 0, 0] i)))
  have K {L s c} (hc : c < 3) (m : 0 < mc c) {t : Fin 6 → ℕ} (r : Lim L s (As (tn fun i => p (t i)))) (e : ∀ i : Fin 6, Numerics.det (16*c+9+0) 0 i = t i) : Lim L s (WC p c 9) := fun E P => by
    --> L : ℕ;  s : ℝ;  c : ℕ;  hc : c < 3;  m : 0 < mc c;  t : Fin 6 → ℕ
    --> r : Lim L s (As (tn fun i => p (t i)));  e : ∀ (i : Fin 6), det (16 * c + 9 + 0) 0 ↑i = t i;  E : ℝ
    --> P : ∀ g ∈ Sec L s, 0 ≤ QE E g g  ⊢ 0 ≤ QE E (WC p c 9) (WC p c 9)
    obtain ⟨u, v, -⟩ := h.one hc m
    --> u : Wv p (16 * c + 9 + 0) = cf (16 * c + 9 + 0) 0 • Dt p (det (16 * c + 9 + 0) 0)
    --> v : 0 < KK (16 * c + 9 + 0)
    have n := Cln (h.dt (by omega) v).1.2
    --> n : Nice (Dt p (det (16 * c + 9 + 0) 0))
    rw [show WC p c 9 = _ from u, (QEF E).smul n n]; simp only [Dt, e]; /-> ⊢ 0 ≤ cf (16 * c + 9 + 0) 0 * cf (16 * c + 9 + 0) 0 * QE E (As (tn fun t_1 => p (t t_1))) (As (tn fun t_1 => p (t t_1))) -/ exact mul_nonneg (mul_self_nonneg _) (r E P)
  obtain ⟨u, v, -⟩ := h.F.fDl; simp [isd] at u v
  --> u : det 25 0 0 = 4 ∧ det 25 0 1 = 3 ∧ det 25 0 2 = 2 ∧ det 25 0 3 = 1 ∧ det 25 0 4 = 0 ∧ det 25 0 5 = 0
  --> v : det 9 0 0 = 5 ∧ det 9 0 1 = 3 ∧ det 9 0 2 = 2 ∧ det 9 0 3 = 1 ∧ det 9 0 4 = 0 ∧ det 9 0 5 = 0
  exact ⟨K (by omega) (by simp [mc]) r1 fun i => by fin_cases i <;> simp [u], K (by omega) (by simp [mc]) r2 fun i => by fin_cases i <;> simp [v]⟩
lemma Cx.refE {p} (h : Cx p) {c E} (hc : c < 2) (e : Es c + 0.3 ≤ E) : QE E (WC p c 9) (WC p c 9) < 0 := by
  have := (h.F.fFi c hc).2.2.2.1
  --> this : GH c 2 2 < 0.3 * GI c 9 9
  rw [← h.wh (by omega) 2 2 (by omega) (by omega), ← h.wi (by omega) 9 (by omega) 9 (by omega)] at this
  --> this : QE (Es c) (WC p c (7 + 2)) (WC p c (7 + 2)) < 0.3 * ip (WC p c 9) (WC p c 9)
  simp only [QE, Nat.reduceAdd] at this ⊢; /-> this : QQ (WC p c 9) (WC p c 9) - Es c * ip (WC p c 9) (WC p c 9) < 0.3 * ip (WC p c 9) (WC p c 9)  ⊢ QQ (WC p c 9) (WC p c 9) - E * ip (WC p c 9) (WC p c 9) < 0 -/ linarith [mul_le_mul_of_nonneg_right e (ip0 (WC p c 9))]
lemma Near.sign {L s ε f} (h : Near L s ε f) {g} (b : Nice g) : ∃ t : ℝ, t ^ 2 = 1 ∧ Near L s ε (t • f) ∧ 0 ≤ ip (t • f) g := by
  have n := Smn h.1.sm
  --> n : Nice f
  rcases le_total 0 (ip f g) with k | k
  --> k : 0 ≤ ip f g
  · exact ⟨1, by simpa [k]⟩
  --> k : ip f g ≤ 0
  · exact ⟨-1, by simp, ⟨(Sec L s).smul_mem _ h.1, by rw [ipN.smul n n, h.2.1]; simp, by rw [(QEF _).smul n n]; simpa using h.2.2⟩, by rw [(ipN.l b).smul _ n]; /-> ⊢ 0 ≤ -1 * ip f g -/ linarith⟩
end
end FileY
section FileZ
open MeasureTheory Finset Filter Topology Real Numerics
noncomputable section
lemma scal0 {s x D q} (h : Side 0 s x D q) : D + ((0.42331:ℝ) / (2 * (6.19355:ℝ))) * (q + (Es 0 - ((-931.2904:ℝ) - 3 * (6.19355:ℝ) ^ 2)) * s) ≤ (0.239623083:ℝ) ∧ -D + ((0.42331:ℝ) / (2 * (6.19355:ℝ))) * (q + (Es 0 - ((-931.2904:ℝ) - 3 * (6.19355:ℝ) ^ 2)) * s) ≤ (0.225299958:ℝ) := by
  obtain ⟨s0, s2, x0, x1, hq, ⟨u, u1, u2⟩, v, v1, v2⟩ := h
  --> s0 : 0 ≤ s;  s2 : s ≤ 2.01;  x0 : gg 0 0 ≤ x + 1e-9;  x1 : x ≤ xh 0 + 1e-5
  --> hq : q ≤ xh 0 + 1e-5 - x + x * s;  u : ℝ;  u1 : u ^ 2 ≤ s * Zb 0
  --> u2 : gg 0 1 * s - gamm 0 1 * (s / 2 + nu 0 1) ^ 2 + 2 * yy 0 1 * D + CC 0 1 ≤ 1e-5 + x * (1 - 2 * la 0 + la 0 * s - u)
  --> v : ℝ;  v1 : v ^ 2 ≤ s * Zb 0
  --> v2 : gg 0 2 * s - gamm 0 2 * (s / 2 + nu 0 2) ^ 2 + 2 * yy 0 2 * D + CC 0 2 ≤ 1e-5 + x * (1 - 2 * la 0 + la 0 * s - v)
  have z : 0 < Zb 0 := by norm_num [Zb]
  have a := amg u1 z x; have b := amg v1 z x
  --> a : ∀ (k : ℝ), 0 < k → -(x * u) ≤ k * s + Zb 0 / (4 * k) * x ^ 2
  --> b : ∀ (k : ℝ), 0 < k → -(x * v) ≤ k * s + Zb 0 / (4 * k) * x ^ 2
  have xs := mul_le_mul_of_nonneg_right x1 s0
  --> xs : x * s ≤ (xh 0 + 1e-5) * s
  have x2 := mul_nonneg (sub_nonneg.2 x0) (sub_nonneg.2 x1)
  --> x2 : 0 ≤ (x + 1e-9 - gg 0 0) * (xh 0 + 1e-5 - x)
  clear u1 v1 z
  simp only [gg, gamm, nu, la, yy, CC, xh, Zb, Es, Nat.reduceEqDiff, one_ne_zero, zero_ne_one, OfNat.ofNat_ne_zero, OfNat.ofNat_ne_one, if_true, if_false] at *
  --> x0 : -528e-4 ≤ x + 1e-9;  x1 : x ≤ 4718e-5 + 1e-5;  hq : q ≤ 4718e-5 + 1e-5 - x + x * s
  --> u2 : 1.41077 * s - 2.33788 * (s / 2 + -77994e-6) ^ 2 + 2 * (0.10092 * 1) * D + -33269e-6 ≤ 1e-5 + x * (1 - 2 * 0.49595 + 0.49595 * s - u)
  --> v2 : 1.41077 * s - 2.33788 * (s / 2 + 53091e-6) ^ 2 + 2 * (0.10092 * -1) * D + -37101e-6 ≤ 1e-5 + x * (1 - 2 * 0.49595 + 0.49595 * s - v)
  --> a : ∀ (k : ℝ), 0 < k → -(x * u) ≤ k * s + 0.438978 / (4 * k) * x ^ 2
  --> b : ∀ (k : ℝ), 0 < k → -(x * v) ≤ k * s + 0.438978 / (4 * k) * x ^ 2
  --> xs : x * s ≤ (4718e-5 + 1e-5) * s;  x2 : 0 ≤ (x + 1e-9 - -528e-4) * (4718e-5 + 1e-5 - x)
  --> ⊢ D + 0.42331 / (2 * 6.19355) * (q + (-896.35 - (-931.2904 - 3 * 6.19355 ^ 2)) * s) ≤ 0.239623083 ∧ -D + 0.42331 / (2 * 6.19355) * (q + (-896.35 - (-931.2904 - 3 * 6.19355 ^ 2)) * s) ≤ 0.225299958
  have a1 := a (0.0705385:ℝ) (by norm_num); have b1 := b (0.0705385:ℝ) (by norm_num)
  --> a1 : -(x * u) ≤ 705385e-7 * s + 0.438978 / (4 * 705385e-7) * x ^ 2
  --> b1 : -(x * v) ≤ 705385e-7 * s + 0.438978 / (4 * 705385e-7) * x ^ 2
  have a2 := a (0.50910747:ℝ) (by norm_num); have b2 := b (0.20264647:ℝ) (by norm_num)
  --> a2 : -(x * u) ≤ 0.50910747 * s + 0.438978 / (4 * 0.50910747) * x ^ 2
  --> b2 : -(x * v) ≤ 0.20264647 * s + 0.438978 / (4 * 0.20264647) * x ^ 2
  clear a b
  have s3 : s ≤ (0.302126462:ℝ) := by linarith [mul_le_mul_of_nonneg_right s2 s0]
  have s4 : s ≤ (0.043605776:ℝ) := by linarith [mul_le_mul_of_nonneg_right s3 s0]
  constructor <;> linarith [mul_le_mul_of_nonneg_right s4 s0]
lemma scal1 {s x D q} (h : Side 1 s x D q) : D + (1 / (0.42331:ℝ) / (2 * (6.19355:ℝ))) * (q + (Es 1 - ((-931.2904:ℝ) - 3 * (6.19355:ℝ) ^ 2)) * s) ≤ (0.053812626:ℝ) ∧ -D + (1 / (0.42331:ℝ) / (2 * (6.19355:ℝ))) * (q + (Es 1 - ((-931.2904:ℝ) - 3 * (6.19355:ℝ) ^ 2)) * s) ≤ (0.052975471:ℝ) := …  -- left out, as it's much like another proof
lemma bounds (F : Facts) : (1.220042559:ℝ) ^ 2 - 1e-7 ≤ quantity ∧ quantity ≤ (1.791755697:ℝ) ^ 2 + 1e-7 := by
  obtain ⟨p, h⟩ := Cx.ex F
  --> p : ℕ → Space → ℝ;  h : Cx p
  obtain ⟨r1, r0⟩ := h.refs
  --> r1 : Lim 0 (-1) (WC p 1 9);  r0 : Lim 1 1 (WC p 0 9)
  have S0 := Near.of (h.side two_pos (r0.use (h.refE two_pos le_rfl)).1)
  --> S0 : ∀ᶠ (ε : ℝ) in 𝓝[>] 0, ∀ (f : Xn 6 → ℝ), Near 1 1 ε f → f ∈ Cl (Lc 0) → 0 ≤ ip f (WC p 0 7) → ∃ S x, ip (f - WC p 0 7) (f - WC p 0 7) = S ∧ Side 0 S x (Dip (f - WC p 0 7) (Wv p (src 0))) (QE (Es 0) (f - WC p 0 7) (f - WC p 0 7))
  have S1 := Near.of (h.side one_lt_two (r1.use (h.refE one_lt_two le_rfl)).1)
  --> S1 : ∀ᶠ (ε : ℝ) in 𝓝[>] 0, ∀ (f : Xn 6 → ℝ), Near 0 (-1) ε f → f ∈ Cl (Lc 1) → 0 ≤ ip f (WC p 1 7) → ∃ S x, ip (f - WC p 1 7) (f - WC p 1 7) = S ∧ Side 1 S x (Dip (f - WC p 1 7) (Wv p (src 1))) (QE (Es 1) (f - WC p 1 7) (f - WC p 1 7))
  obtain ⟨ε, ⟨T0, T1⟩, e0, e1⟩ := ((S0.and S1).and (Ioo_mem_nhdsGT one_pos)).exists
  --> ε : ℝ
  --> T0 : ∀ (f : Xn 6 → ℝ), Near 1 1 ε f → f ∈ Cl (Lc 0) → 0 ≤ ip f (WC p 0 7) → ∃ S x, ip (f - WC p 0 7) (f - WC p 0 7) = S ∧ Side 0 S x (Dip (f - WC p 0 7) (Wv p (src 0))) (QE (Es 0) (f - WC p 0 7) (f - WC p 0 7))
  --> T1 : ∀ (f : Xn 6 → ℝ), Near 0 (-1) ε f → f ∈ Cl (Lc 1) → 0 ≤ ip f (WC p 1 7) → ∃ S x, ip (f - WC p 1 7) (f - WC p 1 7) = S ∧ Side 1 S x (Dip (f - WC p 1 7) (Wv p (src 1))) (QE (Es 1) (f - WC p 1 7) (f - WC p 1 7))
  --> e0 : 0 < ε;  e1 : ε < 1
  refine finish r1 (h.refE one_lt_two (by norm_num [Es])) r0 (h.refE two_pos (by norm_num [Es])) e0 e1 (by norm_num) (by norm_num) (by norm_num)
    (h.lo (c := 0) (by omega) (by norm_num [Es, gg])) (h.lo (c := 1) (by omega) (by norm_num [Es, gg])) (h.lo (c := 2) (by omega) (by norm_num [Es, gg])) fun ψ φ a b m => ?_
  --> ψ φ : Xn 6 → ℝ;  a : Near 0 (-1) ε ψ;  b : Near 1 1 ε φ;  m : φ ∈ Cl 3
  --> ⊢ 1.220042559 ^ 2 ≤ Dip φ ψ ^ 2 ∧ Dip φ ψ ^ 2 ≤ 1.791755697 ^ 2
  have A : _ ∈ Cl 3 := h.wc (c := 0) (by omega) 7 (by omega); have B : _ ∈ Cl 7 := h.wc (c := 1) (by omega) 7 (by omega)
  --> A : WC p 0 7 ∈ Cl 3;  B : WC p 1 7 ∈ Cl 7
  obtain ⟨s, s1, s2, s3⟩ := a.sign (Cln B); obtain ⟨t, t1, t2, t3⟩ := b.sign (Cln A)
  --> s : ℝ;  s1 : s ^ 2 = 1;  s2 : Near 0 (-1) ε (s • ψ);  s3 : 0 ≤ ip (s • ψ) (WC p 1 7);  t : ℝ
  --> t1 : t ^ 2 = 1;  t2 : Near 1 1 ε (t • φ);  t3 : 0 ≤ ip (t • φ) (WC p 0 7)
  rw [show Dip φ ψ ^ 2 = Dip (t • φ) (s • ψ) ^ 2 by rw [DipF.smul (Cln m) (Cln a.1.cl7)]; /-> ⊢ Dip φ ψ ^ 2 = (t * s * Dip φ ψ) ^ 2 -/ simp [mul_pow, s1, t1]]
  --> ⊢ 1.220042559 ^ 2 ≤ Dip (t • φ) (s • ψ) ^ 2 ∧ Dip (t • φ) (s • ψ) ^ 2 ≤ 1.791755697 ^ 2
  have u := Submodule.smul_mem _ t m; have v := s2.1.cl7
  --> u : t • φ ∈ Cl 3;  v : s • ψ ∈ Cl 7
  generalize t • φ = f at t2 t3 u; generalize s • ψ = g at s2 s3 v
  --> f : Xn 6 → ℝ;  t2 : Near 1 1 ε f;  t3 : 0 ≤ ip f (WC p 0 7);  u : f ∈ Cl 3;  g : Xn 6 → ℝ
  --> s2 : Near 0 (-1) ε g;  s3 : 0 ≤ ip g (WC p 1 7);  v : g ∈ Cl 7
  --> ⊢ 1.220042559 ^ 2 ≤ Dip f g ^ 2 ∧ Dip f g ^ 2 ≤ 1.791755697 ^ 2
  obtain ⟨_, _, rfl, X⟩ := T0 f t2 u t3; obtain ⟨_, _, rfl, Y⟩ := T1 g s2 v s3
  --> X : Side 0 (ip (f - WC p 0 7) (f - WC p 0 7)) w✝¹ (Dip (f - WC p 0 7) (Wv p (src 0))) (QE (Es 0) (f - WC p 0 7) (f - WC p 0 7))
  --> Y : Side 1 (ip (g - WC p 1 7) (g - WC p 1 7)) w✝ (Dip (g - WC p 1 7) (Wv p (src 1))) (QE (Es 1) (g - WC p 1 7) (g - WC p 1 7))
  replace X := scal0 X; replace Y := scal1 Y
  --> X : Dip (f - WC p 0 7) (Wv p (src 0)) + 0.42331 / (2 * 6.19355) * (QE (Es 0) (f - WC p 0 7) (f - WC p 0 7) + (Es 0 - (-931.2904 - 3 * 6.19355 ^ 2)) * ip (f - WC p 0 7) (f - WC p 0 7)) ≤ 0.239623083 ∧ -Dip (f - WC p 0 7) (Wv p (src 0)) + 0.42331 / (2 * 6.19355) * (QE (Es 0) (f - WC p 0 7) (f - WC p 0 7) + (Es 0 - (-931.2904 - 3 * 6.19355 ^ 2)) * ip (f - WC p 0 7) (f - WC p 0 7)) ≤ 0.225299958
  --> Y : Dip (g - WC p 1 7) (Wv p (src 1)) + 1 / 0.42331 / (2 * 6.19355) * (QE (Es 1) (g - WC p 1 7) (g - WC p 1 7) + (Es 1 - (-931.2904 - 3 * 6.19355 ^ 2)) * ip (g - WC p 1 7) (g - WC p 1 7)) ≤ 53812626e-9 ∧ -Dip (g - WC p 1 7) (Wv p (src 1)) + 1 / 0.42331 / (2 * 6.19355) * (QE (Es 1) (g - WC p 1 7) (g - WC p 1 7) + (Es 1 - (-931.2904 - 3 * 6.19355 ^ 2)) * ip (g - WC p 1 7) (g - WC p 1 7)) ≤ 52975471e-9
  have K := boost (E := (-931.2904:ℝ)) (h.lo (c := 0) (by omega) (by norm_num [Es, gg])) (h.lo (c := 1) (by omega) (by norm_num [Es, gg])) (Submodule.smul_mem _ (0.42331:ℝ) (sub_mem u A)) (sub_mem v B)
  --> K : ∀ (k : ℝ), 2 * k * Dip (0.42331 • (f - WC p 0 7)) (g - WC p 1 7) ≤ QE (-931.2904 - 3 * k ^ 2) (0.42331 • (f - WC p 0 7)) (0.42331 • (f - WC p 0 7)) + QE (-931.2904 - 3 * k ^ 2) (g - WC p 1 7) (g - WC p 1 7)
  have n := Cln (sub_mem u A); have n' := Cln (sub_mem v B)
  --> n : Nice (f - WC p 0 7);  n' : Nice (g - WC p 1 7)
  simp only [(QEF _).smul n n, (DipF.l n').smul _ n, DipF.subs (Cln u) (Cln A) (Cln v) (Cln B)] at K
  --> K : ∀ (k : ℝ), 2 * k * (0.42331 * (Dip f g - Dip f (WC p 1 7) - Dip (WC p 0 7) g + Dip (WC p 0 7) (WC p 1 7))) ≤ 0.42331 * 0.42331 * QE (-931.2904 - 3 * k ^ 2) (f - WC p 0 7) (f - WC p 0 7) + …
  rw [show Wv p (src 0) = WC p 1 7 from rfl, (DipF.l (Cln B)).sub (Cln u) (Cln A)] at X
  --> X : Dip f (WC p 1 7) - Dip (WC p 0 7) (WC p 1 7) + … ≤ 0.239623083 ∧ -(Dip f (WC p 1 7) - Dip (WC p 0 7) (WC p 1 7)) + … ≤ 0.225299958
  rw [show Wv p (src 1) = WC p 0 7 from rfl, Dip_anti n' (Cln A), (DipF.r (Cln A)).sub (Cln v) (Cln B)] at Y
  --> Y : -(Dip (WC p 0 7) g - Dip (WC p 0 7) (WC p 1 7)) + … ≤ 53812626e-9 ∧ - -(Dip (WC p 0 7) g - Dip (WC p 0 7) (WC p 1 7)) + … ≤ 52975471e-9
  have Z := F.fAm; rw [show GD 0 7 = Dip (WC p 0 7) (WC p 1 7) from (h.up (by omega) (srcl 0)).2.symm] at Z
  --> Z : 1.499156134 ≤ Dip (WC p 0 7) (WC p 1 7) ∧ Dip (WC p 0 7) (WC p 1 7) ≤ 1.499156154
  have K1 := K (6.19355:ℝ); have K2 := K (-(6.19355:ℝ))
  --> K1 : 2 * 6.19355 * (0.42331 * (Dip f g - Dip f (WC p 1 7) - Dip (WC p 0 7) g + Dip (WC p 0 7) (WC p 1 7))) ≤ 0.42331 * 0.42331 * QE (-931.2904 - 3 * 6.19355 ^ 2) (f - WC p 0 7) (f - WC p 0 7) + QE (-931.2904 - 3 * 6.19355 ^ 2) (g - WC p 1 7) (g - WC p 1 7)
  --> K2 : 2 * -6.19355 * (0.42331 * (Dip f g - Dip f (WC p 1 7) - Dip (WC p 0 7) g + Dip (WC p 0 7) (WC p 1 7))) ≤ 0.42331 * 0.42331 * QE (-931.2904 - 3 * (-6.19355) ^ 2) (f - WC p 0 7) (f - WC p 0 7) + QE (-931.2904 - 3 * (-6.19355) ^ 2) (g - WC p 1 7) (g - WC p 1 7)
  simp only [QE] at K1 K2 X Y
  --> X : … + 0.42331 / (2 * 6.19355) * (QQ (f - WC p 0 7) (f - WC p 0 7) - Es 0 * ip (f - WC p 0 7) (f - WC p 0 7) + …) ≤ 0.239623083 ∧ … + 0.42331 / (2 * 6.19355) * (QQ (f - WC p 0 7) (f - WC p 0 7) - Es 0 * ip (f - WC p 0 7) (f - WC p 0 7) + …) ≤ 0.225299958
  --> Y : … + 1 / 0.42331 / (2 * 6.19355) * (QQ (g - WC p 1 7) (g - WC p 1 7) - Es 1 * ip (g - WC p 1 7) (g - WC p 1 7) + …) ≤ 53812626e-9 ∧ … + 1 / 0.42331 / (2 * 6.19355) * (QQ (g - WC p 1 7) (g - WC p 1 7) - Es 1 * ip (g - WC p 1 7) (g - WC p 1 7) + …) ≤ 52975471e-9
  --> K1 : … ≤ 0.42331 * 0.42331 * (QQ (f - WC p 0 7) (f - WC p 0 7) - (-931.2904 - 3 * 6.19355 ^ 2) * ip (f - WC p 0 7) (f - WC p 0 7)) + (QQ (g - WC p 1 7) (g - WC p 1 7) - (-931.2904 - 3 * 6.19355 ^ 2) * ip (g - WC p 1 7) (g - WC p 1 7))
  --> K2 : … ≤ 0.42331 * 0.42331 * (QQ (f - WC p 0 7) (f - WC p 0 7) - (-931.2904 - 3 * (-6.19355) ^ 2) * ip (f - WC p 0 7) (f - WC p 0 7)) + (QQ (g - WC p 1 7) (g - WC p 1 7) - (-931.2904 - 3 * (-6.19355) ^ 2) * ip (g - WC p 1 7) (g - WC p 1 7))
  have l : (1.220042559:ℝ) ≤ Dip f g := by linarith only [X.2, Y.1, K2, Z.1]
  have r : Dip f g ≤ (1.791755697:ℝ) := by linarith only [X.1, Y.2, K1, Z.2]
  exact ⟨pow_le_pow_left₀ (by norm_num) l 2, pow_le_pow_left₀ (le_trans (by norm_num) l) r 2⟩
theorem main : Facts → Claim (1.488502) ∧ ¬Claim (3.210390) :=
  fun F => ⟨le_trans (by norm_num) (bounds F).1, not_le.2 ((bounds F).2.trans_lt (by norm_num))⟩
end
end FileZ
```
